# Energy of the cluster LiSiNH₃⁻: bounds proved in Lean

## Problem

I want rigorous lower and upper bounds on the ground-state energy of the cluster LiSiNH₃⁻, in hartree. It has 28 electrons, whose total spin is free. The Hamiltonian is the nonrelativistic Coulomb one, with fixed point nuclei, and the energy includes their repulsion. The Lean file below gives their positions in bohr.

## Result

The exact value is between -359.733 and -352.561. The bounds differ by 2% of the size of the lower one.

## The claim in Lean 4

```lean
import Mathlib

open MeasureTheory

abbrev Space := EuclideanSpace ℝ (Fin 3)

/-- `N` quantum particles: their masses, their potential energy, and a condition on their wave function. -/
structure Particles (N : ℕ) where
  mass : Fin N → ℝ
  potential : (Fin N → Space) → ℝ
  Allowed : ((Fin N → Space) → ℝ) → Prop

def Particles.IsState {N : ℕ} (S : Particles N) (ψ : (Fin N → Space) → ℝ) : Prop :=
  ContDiff ℝ (⊤ : ℕ∞) ψ ∧ HasCompactSupport ψ ∧ S.Allowed ψ ∧ ∫ x, ψ x ^ 2 = 1

noncomputable def kinetic {N : ℕ} (mass : Fin N → ℝ) (ψ : (Fin N → Space) → ℝ)
    (x : Fin N → Space) : ℝ :=
  ∑ i, ∑ k, fderiv ℝ ψ x (Pi.single i (EuclideanSpace.single k 1)) ^ 2 / (2 * mass i)

noncomputable def Particles.energy {N : ℕ} (S : Particles N) (ψ : (Fin N → Space) → ℝ) : ℝ :=
  ∫ x, (kinetic S.mass ψ x + S.potential x * ψ x ^ 2)

noncomputable def Particles.groundEnergy {N : ℕ} (S : Particles N) : ℝ :=
  sInf (S.energy '' {ψ | S.IsState ψ})

/-- The Pauli principle for electrons, of which the first `up` have spin up and the rest spin down. -/
def Pauli {N : ℕ} (up : ℕ) (ψ : (Fin N → Space) → ℝ) : Prop :=
  ∀ i j : Fin N, i ≠ j → (i.val < up ↔ j.val < up) → ∀ x, ψ (x ∘ Equiv.swap i j) = -ψ x

/-- The Coulomb energy of electrons at `x`, among nuclei given as (charge, position). -/
noncomputable def coulomb {N : ℕ} (nuclei : List (ℝ × Space)) (x : Fin N → Space) : ℝ :=
  ∑ i, ((∑ j ∈ Finset.Iio i, 1 / ‖x i - x j‖) - (nuclei.map fun n => n.1 / ‖x i - n.2‖).sum)

/-- The Coulomb repulsion of the nuclei, with each pair counted once. -/
noncomputable def nuclearRepulsion : List (ℝ × Space) → ℝ
  | [] => 0
  | n :: rest => (rest.map fun m => n.1 * m.1 / ‖n.2 - m.2‖).sum + nuclearRepulsion rest

/-- `N` electrons, `up` of them with spin up, among fixed nuclei. -/
noncomputable def molecule (N up : ℕ) (nuclei : List (ℝ × Space)) : Particles N where
  mass _ := 1
  potential x := coulomb nuclei x + nuclearRepulsion nuclei
  Allowed := Pauli up

/-- The same particles, with a further condition on their wave function. -/
def Particles.restrict {N : ℕ} (S : Particles N) (P : ((Fin N → Space) → ℝ) → Prop) : Particles N :=
  { S with Allowed := fun ψ => S.Allowed ψ ∧ P ψ }

/-- The same particles, with `V` added to their potential energy. -/
def Particles.perturb {N : ℕ} (S : Particles N) (V : (Fin N → Space) → ℝ) : Particles N :=
  { S with potential := fun x => S.potential x + V x }

/-- The energy levels, by the min-max principle. They are counted from 0, with multiplicity. -/
noncomputable def Particles.level {N : ℕ} (S : Particles N) (k : ℕ) : ℝ :=
  sInf {E | ∃ ψ : Fin (k + 1) → (Fin N → Space) → ℝ, ∀ c : Fin (k + 1) → ℝ, ∑ a, c a ^ 2 = 1 →
    S.IsState (∑ a, c a • ψ a) ∧ S.energy (∑ a, c a • ψ a) ≤ E}

noncomputable def mean {N : ℕ} (f ψ : (Fin N → Space) → ℝ) : ℝ :=
  ∫ x, f x * ψ x ^ 2

/-- The value of `A` in the ground state, or its least value if there are several: the lower limit of
`A ψ` as the energy of `ψ` tends to the lowest. -/
noncomputable def Particles.groundValue {N : ℕ} (S : Particles N) (A : ((Fin N → Space) → ℝ) → ℝ) : ℝ :=
  sSup {a | ∃ ε > 0, ∀ ψ, S.IsState ψ → S.energy ψ ≤ S.groundEnergy + ε → a ≤ A ψ}

noncomputable def nuclei : List (ℝ × Space) :=
  [(3, !₂[0.063, 0.604, -5.491]), (7, !₂[-0.088, 1.358, 2.47]), (14, !₂[-0.016, -1.121, 0.586]),
   (1, !₂[0.306, 3.141, 1.833]), (1, !₂[0.81, 0.063, -2.306]), (1, !₂[-0.466, 1.164, -8.556])]

noncomputable def quantity : ℝ :=
  (molecule 28 14 nuclei).groundEnergy

def Claim (bound : ℝ) : Prop :=
  bound ≤ quantity
```

## Numerical facts

These assertions were checked in ball arithmetic. The proof assumes them, as the proposition `Facts` about exact real numbers, with their definitions in the namespace `Numerics`. A body of `...` stands for an array in the certificate.

```python
def d_nw() -> Nat: ...
nw = d_nw()
def d_nws() -> Nat: ...
nws = d_nws()
def d_nq() -> Nat: ...
nq = d_nq()
def d_nU() -> Nat: ...
nU = d_nU()
def d_n1() -> Nat: ...
n1 = d_n1()
def d_nb() -> Nat: ...
nb = d_nb()
def d_n0() -> Nat: ...
n0 = d_n0()
def d_ns() -> Nat: ...
ns = d_ns()
def d_nx0() -> Nat: ...
nx0 = d_nx0()
def d_nx1() -> Nat: ...
nx1 = d_nx1()
def d_ny0() -> Nat: ...
ny0 = d_ny0()
def d_ny1() -> Nat: ...
ny1 = d_ny1()
def d_nC() -> Nat: ...
nC = d_nC()
def d_nN() -> Nat: ...
nN = d_nN()
def d_nG() -> Nat: ...
nG = d_nG()
def d_nI() -> Nat: ...
nI = d_nI()
def d_mc() -> Nat: ...
mc = d_mc()
def d_Mc() -> Nat: ...
Mc = d_Mc()
def d_nr() -> Nat: ...
nr = d_nr()
def d_nX() -> Nat: ...
nX = d_nX()
def d_nh() -> Nat: ...
nh = d_nh()
def d_nPg() -> Nat: ...
nPg = d_nPg()
def d_nGg() -> Nat: ...
nGg = d_nGg()
def d_dk2() -> Real: ...
dk2 = d_dk2()
def d_deta() -> Real: ...
deta = d_deta()
def d_dth1() -> Real: ...
dth1 = d_dth1()
def d_dth2() -> Real: ...
dth2 = d_dth2()
def d_dth3() -> Real: ...
dth3 = d_dth3()
def d_kap() -> Real: ...
kap = d_kap()
def d_geps() -> Real: ...
geps = d_geps()
def pcode(i0: Nat) -> Nat: ...
def pmask(i0: Nat) -> Nat: ...
def wi(i0: Nat) -> Nat: ...
def wj(i0: Nat) -> Nat: ...
def qA(i0: Nat) -> Nat: ...
def uA(i0: Nat) -> Nat: ...
def ntg(i0: Nat) -> Nat: ...
def nO(i0: Nat) -> Nat: ...
def nOk(i0: Nat) -> Nat: ...
def sA(i0: Nat) -> Nat: ...
def sL(i0: Nat) -> Nat: ...
def sL0(i0: Nat) -> Nat: ...
def bS(i0: Nat) -> Nat: ...
def bA(i0: Nat) -> Nat: ...
def HN(i0: Nat) -> Nat: ...
def ncart(i0: Nat) -> Nat: ...
def xs(i0: Nat) -> Nat: ...
def xp(i0: Nat) -> Nat: ...
def ys(i0: Nat) -> Nat: ...
def kind(i0: Nat) -> Nat: ...
def nxt(i0: Nat) -> Nat: ...
def ta(i0: Nat) -> Nat: ...
def tb(i0: Nat) -> Nat: ...
def nM(i0: Nat) -> Nat: ...
def xa(i0: Nat) -> Nat: ...
def xb(i0: Nat) -> Nat: ...
def da(i0: Nat) -> Nat: ...
def db(i0: Nat) -> Nat: ...
def LA(i0: Nat) -> Nat: ...
def xla(i0: Nat) -> Nat: ...
def xlb(i0: Nat) -> Nat: ...
def wsd(i0: Nat) -> Real: ...
def wX(i0: Nat) -> Real: ...
def qq(i0: Nat) -> Real: ...
def qud(i0: Nat) -> Real: ...
def uc(i0: Nat) -> Real: ...
def ugd(i0: Nat) -> Real: ...
def dl(i0: Nat) -> Real: ...
def o0d(i0: Nat) -> Real: ...
def sEd(i0: Nat) -> Real: ...
def ue(i0: Nat) -> Real: ...
def ndg(i0: Nat) -> Real: ...
def il(i0: Nat) -> Real: ...
def ih(i0: Nat) -> Real: ...
def Uc(i0: Nat) -> Real: ...
def gc(i0: Nat) -> Real: ...
def gad(i0: Nat) -> Real: ...
def pg(i0: Nat) -> Real: ...
def gg0(i0: Nat) -> Real: ...
def hEd(i0: Nat) -> Real: ...
def on(i0: Nat, i1: Nat) -> Nat: ...
def lp(i0: Nat, i1: Nat) -> Nat: ...
def hl(i0: Nat, i1: Nat) -> Nat: ...
def fi(i0: Nat, i1: Nat) -> Nat: ...
def y1(i0: Nat, i1: Nat) -> Nat: ...
def iv(i0: Nat, i1: Nat) -> Nat: ...
def tg(i0: Nat, i1: Nat) -> Real: ...
def ocd(i0: Nat, i1: Nat) -> Real: ...
def obd(i0: Nat, i1: Nat) -> Real: ...
def oe(i0: Nat, i1: Nat) -> Real: ...
def HC(i0: Nat, i1: Nat) -> Real: ...
def UUd(i0: Nat, i1: Nat) -> Real: ...
def Y0d(i0: Nat, i1: Nat) -> Real: ...
def Yd(i0: Nat, i1: Nat) -> Real: ...
def Zd(i0: Nat, i1: Nat) -> Real: ...
def Ed(i0: Nat, i1: Nat) -> Real: ...
def Nd(i0: Nat, i1: Nat) -> Real: ...
def nlo(i0: Nat, i1: Nat) -> Real: ...
def nhi(i0: Nat, i1: Nat) -> Real: ...
def hP(i0: Nat, i1: Nat) -> Real: ...
def hC(i0: Nat, i1: Nat) -> Real: ...
def oix(i0: Nat, i1: Nat, i2: Nat) -> Nat: ...
def Cc(i0: Nat, i1: Nat, i2: Nat) -> Real: ...
def yi(i0: Nat, i1: Nat, i2: Nat, i3: Nat) -> Nat: ...
def jlo(i0: Nat, i1: Nat, i2: Nat, i3: Nat) -> Nat: ...
def jhi(i0: Nat, i1: Nat, i2: Nat, i3: Nat) -> Nat: ...
def CG(i0: Nat, i1: Nat, i2: Nat, i3: Nat) -> Real: ...
def Zs(A: Nat) -> Real:
    return real(3) if A==0 else real(7) if A==1 else real(14) if A==2 else real(1)
def Rx(A: Nat) -> Real:
    return 0.063 if A==0 else -0.088 if A==1 else -0.016 if A==2 else 0.306 if A==3 else 0.81 if A==4 else -0.466
def Ry(A: Nat) -> Real:
    return 0.604 if A==0 else 1.358 if A==1 else -1.121 if A==2 else 3.141 if A==3 else 0.063 if A==4 else 1.164
def Rz(A: Nat) -> Real:
    return -5.491 if A==0 else 2.47 if A==1 else 0.586 if A==2 else 1.833 if A==3 else -2.306 if A==4 else -8.556
@table(6,3)
def Rn(A: Nat, d: Nat) -> Real:
    return Rx(A) if d==0 else Ry(A) if d==1 else Rz(A)
@table(6,6)
def DD(A: Nat, B: Nat) -> Real:
    return (Rn(A,0)-Rn(B,0))**2+(Rn(A,1)-Rn(B,1))**2+(Rn(A,2)-Rn(B,2))**2
enn = sum(Zs(A)*Zs(B)/sqrt(DD(B,A)) for A in range(6) for B in range(A))
@table(3000)
def tri(i: Nat) -> Nat:
    return sum(j+1 for j in range(i))
assert all(ta(tri(i)+j)==i and tb(tri(i)+j)==j for i in range(200) for j in range(i+1)) and n1<=200 and nh<=200 #tri
def mt(r: Nat, k: Nat, a: Real, b: Real, u: Real, s: Real) -> Real:
    return b if r==0 else mt(r-1,k+1,b,u*b+k*s*a,u,s)
def mo(u: Real, s: Real, n: Nat) -> Real:
    return 1 if n==0 else mt(n-1,1,1,u,u,s)
@table(12,12)
def ch(n: Nat, k: Nat) -> Real:
    return choose(n,k)
def pre(a: Real, b: Real, g: Real, x: Real, y: Real, z: Real) -> Real:
    return sqrt(pi/(a+b+g))**3*exp(-(a*b*x+g*(a*y+b*z))/(a+b+g))
def J1a(u: Real, s: Real, v: Real, i: Nat, j: Nat) -> Real:
    return sum(ch(j,r)*v**(j-r)*mo(u,s,i+r) for r in range(j+1))
def J1(a: Real, A: Real, b: Real, B: Real, g: Real, C: Real, i: Nat, j: Nat) -> Real:
    return J1a((b*(B-A)+g*(C-A))/(a+b+g),1/(2*(a+b+g)),A-B,i,j)
# The smooth part of the repulsion, and pointwise inequalities
@table(nws)
def ws(i: Nat) -> Real:
    return max(wsd(i),1e-30)
@table(nq)
def qu(i: Nat) -> Real:
    return abs(qud(i))
@table(nU)
def ug(k: Nat) -> Real:
    return max(ugd(k),1e-30)
def wc(k: Nat, u: Real) -> Real:
    return wX(k)*(1/sqrt(ws(wi(k))+ws(wj(k))+u)**3)
def wg(k: Nat, u: Real) -> Real:
    return 1/(ws(wi(k))+ws(wj(k))+u)
def Wk(u: Real, t: Real) -> Real:
    return sum(wc(k,u)*exp(-wg(k,u)*t) for k in range(nw))
assert all(wi(k)<nws and wj(k)<nws for k in range(nw)) and psd(nws,lambda i,j: sum((wX(k) if wj(k)==j else 0) if wi(k)==i else 0 for k in range(nw))) #w
Jq = sum(qq(i)*qq(j)*Wk(qu(i)+qu(j),DD(qA(i),qA(j))) for i in range(nq) for j in range(nq))
@table(4)
def o0(w: Nat) -> Real:
    return max(o0d(w),1e-30)
def Om(w: Nat, t: Real) -> Real:
    return o0(w)+sum(abs(ocd(w,i))*(1-exp(-abs(obd(w,i))*t))**on(w,i) for i in range(nO(w)))
@table(4,40)
def ow(w: Nat, k: Nat) -> Real:
    return (o0(w) if 0==k else 0)+sum(abs(ocd(w,i))*choose(on(w,i),r)*(-1)**r if oix(w,i,r)==k else 0 for i in range(nO(w)) for r in range(on(w,i)+1))
assert all(0<nOk(w) and oe(w,0)==0 and all(0<=oe(w,k) for k in range(nOk(w))) and all(oix(w,i,r)<nOk(w) and oe(w,oix(w,i,r))==r*abs(obd(w,i)) for i in range(nO(w)) for r in range(on(w,i)+1)) for w in range(4)) #om
assert pg(0)==0 and all(0<=pg(i) for i in range(nPg+1)) and sum(1/Om(B,pg(nPg)**2) for B in range(3))<=1 and all(sum(1/Om(B,max(pg(i),sqrt(DD(A,B))-pg(i+1))**2) for B in range(3))<=1 for A in range(3) for i in range(nPg)) #part
def rn(A: Nat) -> Nat:
    return nw if A==6 else nU+nq*nw
@table(7,nU+nq*nw)
def rc(A: Nat, k: Nat) -> Real:
    return -wc(k%nw,0) if A==6 else (uc(k) if uA(k)==A else 0) if k<nU else (qq((k-nU)//nw)*wc((k-nU)%nw,qu((k-nU)//nw)) if qA((k-nU)//nw)==A else 0)
@table(7,nU+nq*nw)
def rg(A: Nat, k: Nat) -> Real:
    return wg(k%nw,0) if A==6 else ug(k) if k<nU else wg((k-nU)%nw,qu((k-nU)//nw))
def ral(A: Nat) -> Real:
    return 1 if A==6 else -Zs(A)
def low(A: Nat, m: Real, t: Real) -> Real:
    return sum(rc(A,k)*exp(-rg(A,k)*t) if rc(A,k)<0 else rc(A,k)*exp(-rg(A,k)*m)*(1-rg(A,k)*(t-m)) if 0<rc(A,k) else 0 for k in range(rn(A)))+(ral(A)*(1/sqrt(t)) if ral(A)<0 else ral(A)*((3-t/m)/(2*sqrt(m))))+abs(dl(A))*((2-t/m)/m)
def rabs(A: Nat, t: Real) -> Real:
    return sum(abs(rc(A,k))*exp(-rg(A,k)*t) for k in range(rn(A)))
def need(A: Nat, t: Real) -> Real:
    return (1/Om(3,t) if A==6 else 0)-0.00001
assert all(uA(k)<6 for k in range(nU)) and all(qA(i)<6 for i in range(nq)) #idx
assert dl(6)==0 #dl
assert all(0<=uc(n1+t) for t in range(nU-n1)) #u2
assert all(0<tg(A,i) for A in range(7) for i in range(ntg(A)+1)) and all(need(A,tg(A,i))<=low(A,(tg(A,i)+tg(A,i+1))/2,tg(A,i+j)) for A in range(7) for i in range(ntg(A)) for j in range(2)) #rad
assert all(need(A,tg(A,ntg(A)))+rabs(A,tg(A,ntg(A)))+abs(ral(A))*(1/sqrt(tg(A,ntg(A))))<=0 and 0<=ral(A)+abs(dl(A))*(1/sqrt(tg(A,0))) and need(A,0)+rabs(A,0)<=(ral(A)+abs(dl(A))*(1/sqrt(tg(A,0))))*(1/sqrt(tg(A,0))) for A in range(7)) #ends
# Cells
tau = 1-8*sum(abs(dl(A)) for A in range(6))
kp = kap-tau*dk2
k1 = kp-deta
assert 0<dk2 and 0<deta and 0<dth1 and 0<dth2 and 0<dth3 and 0<=geps and dth1+dth2+dth3<=tau and n1<=nU and mc<=Mc and n0<=nb #par
@table(nU)
def u2c(k: Nat) -> Real:
    return uc(k) if k<n1 else 2*uc(k)
@table(nN,6)
def dmin(i: Nat, A: Nat) -> Real:
    return sum(max(0,max(nlo(i,d)-Rn(A,d),Rn(A,d)-nhi(i,d)))**2 for d in range(3))
@table(nN,6)
def dmax(i: Nat, A: Nat) -> Real:
    return sum(max(nhi(i,d)-Rn(A,d),Rn(A,d)-nlo(i,d))**2 for d in range(3))
def ub(i: Nat) -> Real:
    return sum(u2c(k)*exp(-ug(k)*(dmax(i,uA(k)) if u2c(k)<0 else dmin(i,uA(k)))) for k in range(nU))
assert all((i+1<nN and i<nxt(i) and nxt(i)<nN and nlo(nxt(i),kind(i))<=nhi(i+1,kind(i)) and all(nlo(i+1,d)<=nlo(i,d) and nhi(i,d)<=nhi(nxt(i),d) and (d==kind(i) or nhi(i,d)<=nhi(i+1,d) and nlo(nxt(i),d)<=nlo(i,d)) for d in range(3))) if kind(i)<3 else ub(i)<=k1 if kind(i)==3 else (nxt(i)<nC and ub(i)<=k1+Uc(nxt(i)) and all(il(iv(nxt(i),d))<=nlo(i,d) and nhi(i,d)<=ih(iv(nxt(i),d)) for d in range(3))) for i in range(nN)) #tree
assert 0<nN and all(nlo(0,d)+370<=Rn(A,d) and Rn(A,d)+370<=nhi(0,d) for A in range(6) for d in range(3)) and sum(abs(u2c(k))*exp(-ug(k)*136900) for k in range(nU))<=k1 #root
assert all(0<Uc(c) and all(il(iv(c,d))<ih(iv(c,d)) and sqrt(2*Uc(c)/dth1)*(ih(iv(c,d))-il(iv(c,d)))<pi for d in range(3)) for c in range(nC)) #cell
def sep(c: Nat, e: Nat, d: Nat) -> Nat:
    return 1 if ih(iv(c,d))<=il(iv(e,d)) or ih(iv(e,d))<=il(iv(c,d)) else 0
assert all(c==e or sep(c,e,0)==1 or sep(c,e,1)==1 or sep(c,e,2)==1 for c in range(nC) for e in range(nC)) #dj
assert all(0<gad(j) and 0<=gc(j) for j in range(nG)) and gg0(0)==0 and 1<=2*gg0(nGg)*geps and all(1<=(2*gg0(i)+dk2)*(geps+sum(gc(j)*exp(-gg0(i+1)/gad(j)) for j in range(nG))) for i in range(nGg)) #gr
# One-electron integrals
@table(ns)
def sE(e: Nat) -> Real:
    return max(sEd(e),1e-30)
@table(ns,ns,3,7,7)
def I0(e: Nat, f: Nat, d: Nat, i: Nat, j: Nat) -> Real:
    return J1(sE(e),Rn(sA(e),d),sE(f),Rn(sA(f),d),0,Rn(0,d),i,j)
def Pr(e: Nat, f: Nat, g: Real, A: Nat) -> Real:
    return pre(sE(e),sE(f),g,DD(sA(e),sA(f)),DD(sA(e),A),DD(sA(f),A))
@table(ns,ns)
def P0(e: Nat, f: Nat) -> Real:
    return Pr(e,f,0,0)
def ov(e: Nat, i: Nat, j: Nat, k: Nat, f: Nat, l: Nat, m: Nat, n: Nat) -> Real:
    return P0(e,f)*I0(e,f,0,i,l)*I0(e,f,1,j,m)*I0(e,f,2,k,n)
def ovT(e: Nat, i: Nat, j: Nat, k: Nat, f: Nat, l: Nat, m: Nat, n: Nat) -> Real:
    return sE(f)*(2*(l+m+n)+3)*ov(e,i,j,k,f,l,m,n)-2*sE(f)*sE(f)*(ov(e,i,j,k,f,l+2,m,n)+ov(e,i,j,k,f,l,m+2,n)+ov(e,i,j,k,f,l,m,n+2))-((0 if l<2 else l*(l-1)*ov(e,i,j,k,f,l-1-1,m,n))+(0 if m<2 else m*(m-1)*ov(e,i,j,k,f,l,m-1-1,n))+(0 if n<2 else n*(n-1)*ov(e,i,j,k,f,l,m,n-1-1)))/2
def ovTT(e: Nat, i: Nat, j: Nat, k: Nat, f: Nat, l: Nat, m: Nat, n: Nat) -> Real:
    return sE(f)*(2*(l+m+n)+3)*ovT(f,l,m,n,e,i,j,k)-2*sE(f)*sE(f)*(ovT(f,l+2,m,n,e,i,j,k)+ovT(f,l,m+2,n,e,i,j,k)+ovT(f,l,m,n+2,e,i,j,k))-((0 if l<2 else l*(l-1)*ovT(f,l-1-1,m,n,e,i,j,k))+(0 if m<2 else m*(m-1)*ovT(f,l,m-1-1,n,e,i,j,k))+(0 if n<2 else n*(n-1)*ovT(f,l,m,n-1-1,e,i,j,k)))/2
@table(nb,nb)
def Sm(a: Nat, b: Nat) -> Real:
    return sum(HC(bA(a),t)*sum(HC(bA(b),w)*ov(bS(a),lp(hl(bA(a),t),0),lp(hl(bA(a),t),1),lp(hl(bA(a),t),2),bS(b),lp(hl(bA(b),w),0),lp(hl(bA(b),w),1),lp(hl(bA(b),w),2)) for w in range(HN(bA(b)))) for t in range(HN(bA(a))))
@table(nb,nb)
def Tm(a: Nat, b: Nat) -> Real:
    return sum(HC(bA(a),t)*sum(HC(bA(b),w)*ovT(bS(a),lp(hl(bA(a),t),0),lp(hl(bA(a),t),1),lp(hl(bA(a),t),2),bS(b),lp(hl(bA(b),w),0),lp(hl(bA(b),w),1),lp(hl(bA(b),w),2)) for w in range(HN(bA(b)))) for t in range(HN(bA(a))))
@table(nb,nb)
def T2l(a: Nat, b: Nat) -> Real:
    return 0 if a<b else sum(HC(bA(a),t)*sum(HC(bA(b),w)*ovTT(bS(a),lp(hl(bA(a),t),0),lp(hl(bA(a),t),1),lp(hl(bA(a),t),2),bS(b),lp(hl(bA(b),w),0),lp(hl(bA(b),w),1),lp(hl(bA(b),w),2)) for w in range(HN(bA(b)))) for t in range(HN(bA(a))))
@table(nb,nb)
def Am(a: Nat, b: Nat) -> Real:
    return Tm(a,b)+dk2*Sm(a,b)
@table(nb,nb)
def AAm(a: Nat, b: Nat) -> Real:
    return (T2l(b,a) if a<b else T2l(a,b))+dk2*(Tm(a,b)+Am(a,b))
@table(ns,ns,nU)
def Pk(e: Nat, f: Nat, t: Nat) -> Real:
    return uc(t)*Pr(e,f,ug(t),uA(t))
def Ik(e: Nat, i: Nat, f: Nat, j: Nat, d: Nat, t: Nat) -> Real:
    return J1(sE(e),Rn(sA(e),d),sE(f),Rn(sA(f),d),ug(t),Rn(uA(t),d),i,j)
def udir(o: Nat, c: Nat, e: Nat, i: Nat, j: Nat, k: Nat, f: Nat, l: Nat, m: Nat, n: Nat) -> Real:
    return sum(Pk(e,f,o+t)*Ik(e,i,f,l,0,o+t)*Ik(e,j,f,m,1,o+t)*Ik(e,k,f,n,2,o+t) for t in range(c))
def okc(e: Nat, i: Nat, j: Nat, k: Nat) -> Nat:
    return 1 if ys(yi(e,i,j,k))==e and xs(y1(yi(e,i,j,k),0))==e and xs(y1(yi(e,i,j,k),1))==e and xs(y1(yi(e,i,j,k),2))==e and xp(y1(yi(e,i,j,k),0))==i and xp(y1(yi(e,i,j,k),1))==j and xp(y1(yi(e,i,j,k),2))==k else 0
@table(nx0,nx1,3,n1)
def I1(x: Nat, y: Nat, d: Nat, t: Nat) -> Real:
    return Ik(xs(x),xp(x),xs(y),xp(y),d,t)
@table(nx0,nx0,3,nU-n1)
def I2(x: Nat, y: Nat, d: Nat, t: Nat) -> Real:
    return Ik(xs(x),xp(x),xs(y),xp(y),d,n1+t)
@table(ny0,ny1)
def C1(x: Nat, y: Nat) -> Real:
    return sum(Pk(ys(x),ys(y),t)*I1(y1(x,0),y1(y,0),0,t)*I1(y1(x,1),y1(y,1),1,t)*I1(y1(x,2),y1(y,2),2,t) for t in range(n1))
@table(ny0,ny0)
def C2(x: Nat, y: Nat) -> Real:
    return sum(Pk(ys(x),ys(y),n1+t)*I2(y1(x,0),y1(y,0),0,t)*I2(y1(x,1),y1(y,1),1,t)*I2(y1(x,2),y1(y,2),2,t) for t in range(nU-n1))
def ou(e: Nat, i: Nat, j: Nat, k: Nat, f: Nat, l: Nat, m: Nat, n: Nat) -> Real:
    return C1(yi(e,i,j,k),yi(f,l,m,n)) if okc(e,i,j,k)==1 and okc(f,l,m,n)==1 else udir(0,n1,e,i,j,k,f,l,m,n)
def ou2(e: Nat, i: Nat, j: Nat, k: Nat, f: Nat, l: Nat, m: Nat, n: Nat) -> Real:
    return C2(yi(e,i,j,k),yi(f,l,m,n)) if okc(e,i,j,k)==1 and okc(f,l,m,n)==1 else udir(n1,nU-n1,e,i,j,k,f,l,m,n)
def ouT(e: Nat, i: Nat, j: Nat, k: Nat, f: Nat, l: Nat, m: Nat, n: Nat) -> Real:
    return sE(f)*(2*(l+m+n)+3)*ou(e,i,j,k,f,l,m,n)-2*sE(f)*sE(f)*(ou(e,i,j,k,f,l+2,m,n)+ou(e,i,j,k,f,l,m+2,n)+ou(e,i,j,k,f,l,m,n+2))-((0 if l<2 else l*(l-1)*ou(e,i,j,k,f,l-1-1,m,n))+(0 if m<2 else m*(m-1)*ou(e,i,j,k,f,l,m-1-1,n))+(0 if n<2 else n*(n-1)*ou(e,i,j,k,f,l,m,n-1-1)))/2
@table(n0,nb)
def U1m(a: Nat, b: Nat) -> Real:
    return sum(HC(bA(a),t)*sum(HC(bA(b),w)*ou(bS(a),lp(hl(bA(a),t),0),lp(hl(bA(a),t),1),lp(hl(bA(a),t),2),bS(b),lp(hl(bA(b),w),0),lp(hl(bA(b),w),1),lp(hl(bA(b),w),2)) for w in range(HN(bA(b)))) for t in range(HN(bA(a))))
@table(n0,n0)
def U2m(a: Nat, b: Nat) -> Real:
    return sum(HC(bA(a),t)*sum(HC(bA(b),w)*ou2(bS(a),lp(hl(bA(a),t),0),lp(hl(bA(a),t),1),lp(hl(bA(a),t),2),bS(b),lp(hl(bA(b),w),0),lp(hl(bA(b),w),1),lp(hl(bA(b),w),2)) for w in range(HN(bA(b)))) for t in range(HN(bA(a))))
@table(n0,nb)
def UAm(a: Nat, b: Nat) -> Real:
    return sum(HC(bA(a),t)*sum(HC(bA(b),w)*ouT(bS(a),lp(hl(bA(a),t),0),lp(hl(bA(a),t),1),lp(hl(bA(a),t),2),bS(b),lp(hl(bA(b),w),0),lp(hl(bA(b),w),1),lp(hl(bA(b),w),2)) for w in range(HN(bA(b)))) for t in range(HN(bA(a))))+dk2*U1m(a,b)
np = tri(n1)
@table(np)
def qg(t: Nat) -> Real:
    return ug(ta(t))+ug(tb(t))
@table(np)
def qc(t: Nat) -> Real:
    return (real(1) if ta(t)==tb(t) else real(2))*uc(ta(t))*uc(tb(t))*exp(-(ug(ta(t))*ug(tb(t))/qg(t))*DD(uA(ta(t)),uA(tb(t))))
@table(np,3)
def qC(t: Nat, d: Nat) -> Real:
    return (ug(ta(t))*Rn(uA(ta(t)),d)+ug(tb(t))*Rn(uA(tb(t)),d))/qg(t)
@table(6,np)
def qD(A: Nat, t: Nat) -> Real:
    return (Rn(A,0)-qC(t,0))**2+(Rn(A,1)-qC(t,1))**2+(Rn(A,2)-qC(t,2))**2
@table(6,3,np)
def qV(A: Nat, d: Nat, t: Nat) -> Real:
    return qg(t)*(qC(t,d)-Rn(A,d))
@table(n0,n0)
def UUm(a: Nat, b: Nat) -> Real:
    return UUd(max(a,b),min(a,b))
def uubad(e: Nat, f: Nat) -> Nat:
    @table(np)
    def pp(t: Nat) -> Real:
        return qc(t)*pre(sE(e),sE(f),qg(t),DD(sA(e),sA(f)),qD(sA(e),t),qD(sA(f),t))
    @table(np)
    def pw(t: Nat) -> Real:
        return sE(e)+sE(f)+qg(t)
    @table(np)
    def ps(t: Nat) -> Real:
        return 1/(2*pw(t))
    @table(3)
    def pb(d: Nat) -> Real:
        return sE(f)*(Rn(sA(f),d)-Rn(sA(e),d))
    @table(3,np)
    def pu(d: Nat, t: Nat) -> Real:
        return (pb(d)+qV(sA(e),d,t))/pw(t)
    @table(3,sL0(e)+sL0(f)-1,np)
    def pm(d: Nat, n: Nat, t: Nat) -> Real:
        return mo(pu(d,t),ps(t),n)
    @table(3,5,5)
    def pc(d: Nat, j: Nat, r: Nat) -> Real:
        return ch(j,r)*(Rn(sA(e),d)-Rn(sA(f),d))**(j-r)
    @table(3,sL0(e),sL0(f),np)
    def pj(d: Nat, i: Nat, j: Nat, t: Nat) -> Real:
        return sum(pc(d,j,r)*pm(d,i+r,t) for r in range(j+1))
    @table(sL0(e),sL0(f),np)
    def px(i: Nat, j: Nat, t: Nat) -> Real:
        return pp(t)*pj(0,i,j,t)
    def cc(i: Nat, j: Nat, k: Nat, l: Nat, m: Nat, n: Nat) -> Real:
        return sum(px(i,l,t)*pj(1,j,m,t)*pj(2,k,n,t) for t in range(np))
    @table(ncart(sL0(e)),ncart(sL0(f)))
    def ct(x: Nat, y: Nat) -> Real:
        return cc(lp(x,0),lp(x,1),lp(x,2),lp(y,0),lp(y,1),lp(y,2))
    return sum(0 if abs(sum(HC(a,t)*sum(HC(b,w)*ct(hl(a,t),hl(b,w)) for w in range(HN(b))) for t in range(HN(a)))-UUm(fi(e,a),fi(f,b)))<=ue(fi(e,a))*ue(fi(f,b)) else 1 for a in range(sL0(e)**2) for b in range(sL0(f)**2))
assert all(fi(bS(a),bA(a))==a and bS(a)<ns and bA(a)<sL0(bS(a))**2 for a in range(n0)) #fi
assert all(z//ns<z%ns or sL0(z//ns)==0 or sL0(z%ns)==0 or uubad(z//ns,z%ns)==0 for z in range(ns*ns)) #uu
@table(mc,nb)
def AY0(a: Nat, n: Nat) -> Real:
    return sum(Y0d(a,m)*Am(n,m) for m in range(n0))
@table(mc,mc)
def YAY(a: Nat, b: Nat) -> Real:
    return sum(Y0d(a,n)*AY0(b,n) for n in range(n0))
assert psd(mc,lambda a,b: (real(1) if a==b else 0)-YAY(a,b)) #yay
def im(a: Real, x: Real, n: Nat) -> Real:
    return sqrt(pi)/(2*sqrt(a))*erf(sqrt(a)*x) if n==0 else ((n-1)*im(a,x,n-1-1)-x**(n-1)*exp(-a*x**2))/(2*a)
def e2(a: Real, x: Real) -> Real:
    return x*im(a,x,0)-im(a,x,1)
@table(nI,nI,nG)
def BB(x: Nat, y: Nat, j: Nat) -> Real:
    return (e2(gad(j),ih(y)-il(x))-e2(gad(j),il(y)-il(x)))-(e2(gad(j),ih(y)-ih(x))-e2(gad(j),il(y)-ih(x)))
@table(nI,3,ns,5)
def IM(x: Nat, d: Nat, e: Nat, i: Nat) -> Real:
    return im(sE(e),ih(x)-Rn(sA(e),d),i)-im(sE(e),il(x)-Rn(sA(e),d),i)
@table(nC,n0)
def Fc(c: Nat, n: Nat) -> Real:
    return sum(HC(bA(n),t)*(IM(iv(c,0),0,bS(n),lp(hl(bA(n),t),0))*IM(iv(c,1),1,bS(n),lp(hl(bA(n),t),1))*IM(iv(c,2),2,bS(n),lp(hl(bA(n),t),2))) for t in range(HN(bA(n))))
@table(nC,mc)
def Ft(c: Nat, a: Nat) -> Real:
    return sum(Y0d(a,n)*Fc(c,n) for n in range(n0))
def vol(c: Nat) -> Real:
    return (ih(iv(c,0))-il(iv(c,0)))*(ih(iv(c,1))-il(iv(c,1)))*(ih(iv(c,2))-il(iv(c,2)))
@table(nG)
def gw(j: Nat) -> Real:
    return gc(j)*sqrt(gad(j)/pi)**3
assert psd(nC,lambda c,e: ((dth2/Uc(c)-geps)*vol(c) if c==e else 0)+(0 if c<e else (real(1) if c==e else real(2))*sum(Ft(c,a)*Ft(e,a) for a in range(mc)))-sum(gw(j)*(BB(iv(c,0),iv(e,0),j)*BB(iv(c,1),iv(e,1),j)*BB(iv(c,2),iv(e,2),j)) for j in range(nG))) #green
# Angular factors
@table(9,9,9)
def cA(i: Nat, j: Nat, k: Nat) -> Real:
    return choose(j,k)*mo(0,1,j-k)*mo(0,1,i+k)
@table(9,9,9,9,9,9,9)
def Mon(i: Nat, j: Nat, l: Nat, p: Nat, q: Nat, r: Nat, k: Nat) -> Real:
    return sum(cA(i,p,x)*cA(j,q,y)*cA(l,r,z) if x+y+z==k else 0 for x in range(p+1) for y in range(q+1) for z in range(r+1))
def HP(a: Nat, t: Nat, d: Nat) -> Nat:
    return lp(hl(a,t),d)
assert all(LA(a)<5 and all(HP(a,t,0)+HP(a,t,1)+HP(a,t,2)==LA(a) for t in range(HN(a))) for a in range(25)) #hp
@table(25,25,25,25,9)
def Ang(a: Nat, b: Nat, c: Nat, d: Nat, k: Nat) -> Real:
    return sum(HC(a,t)*sum(HC(b,u)*sum(HC(c,v)*sum(HC(d,w)*Mon(HP(a,t,0)+HP(c,v,0),HP(a,t,1)+HP(c,v,1),HP(a,t,2)+HP(c,v,2),HP(b,u,0)+HP(d,w,0),HP(b,u,1)+HP(d,w,1),HP(b,u,2)+HP(d,w,2),k) for w in range(HN(d))) for v in range(HN(c))) for u in range(HN(b))) for t in range(HN(a)))
@table(25,25,nX,9)
def AC1(a: Nat, b: Nat, y: Nat, k: Nat) -> Real:
    return sum(Cc(y,m,n)*Ang(a,b,xa(y)+m,xb(y)+n,k) for m in range(da(y)) for n in range(db(y)))
@table(nX,nX,9)
def AC(x: Nat, y: Nat, k: Nat) -> Real:
    return sum(Cc(x,m,n)*AC1(xa(x)+m,xb(x)+n,y,k) for m in range(da(x)) for n in range(db(x)))
def okk(n: Nat, m: Nat, k: Nat) -> Nat:
    return 1 if (n+k)%2==0 and (m+k)%2==0 and k<=m else 0
assert all(all(xa(x)+m<25 and LA(xa(x)+m)==xla(x) for m in range(da(x))) and all(xb(x)+m<25 and LA(xb(x)+m)==xlb(x) for m in range(db(x))) for x in range(nX)) #xx
assert all(okk(xla(x)+xla(y),xlb(x)+xlb(y),k)==1 or AC(x,y,k)==0 for x in range(nX) for y in range(nX) for k in range(9)) #ac
@table(25,25,25,25,16)
def TT(a: Nat, b: Nat, c: Nat, d: Nat, j: Nat) -> Real:
    return sum(CG(j,m,a,b)*CG(j,m,c,d) for m in range(nM(j)))
assert all(jlo(a,b,c,d)<=j and j<jhi(a,b,c,d) or TT(a,b,c,d,j)==0 for a in range(25) for b in range(25) for c in range(25) for d in range(25) for j in range(16)) #tt
assert all(jhi(a,b,c,d)==0 or 0<pmask(pcode(a)+pcode(b)+pcode(c)+pcode(d)) for a in range(25) for b in range(25) for c in range(25) for d in range(25)) #pm

# The two-electron certificate at nucleus 0
def d_M_0() -> Nat: ...
M_0 = d_M_0()
def d_nsh_0() -> Nat: ...
nsh_0 = d_nsh_0()
def d_ne_0() -> Nat: ...
ne_0 = d_ne_0()
def d_nj_0() -> Nat: ...
nj_0 = d_nj_0()
def d_k0_0() -> Real: ...
k0_0 = d_k0_0()
def shd_0(i0: Nat) -> Nat: ...
def and_0(i0: Nat) -> Nat: ...
def pe_0(i0: Nat) -> Nat: ...
def sz_0(i0: Nat) -> Nat: ...
def sl_0(i0: Nat) -> Nat: ...
def so_0(i0: Nat) -> Nat: ...
def Z_0(i0: Nat) -> Real: ...
def zo_0(i0: Nat, i1: Nat) -> Nat: ...
def pa_0(i0: Nat, i1: Nat) -> Nat: ...
def pb_0(i0: Nat, i1: Nat) -> Nat: ...
def cf_0(i0: Nat, i1: Nat) -> Real: ...
def kk_0(i0: Nat, i1: Nat) -> Real: ...
def ixd_0(i0: Nat, i1: Nat, i2: Nat) -> Nat: ...
def cx_0(i0: Nat, i1: Nat, i2: Nat) -> Nat: ...
@table(M_0)
def an_0(p: Nat) -> Nat:
    return and_0(p)%25
@table(M_0,M_0,nj_0)
def ix_0(p: Nat, q: Nat, j: Nat) -> Nat:
    return ixd_0(j,shd_0(p),shd_0(q))%sz_0(j)
def Zm_0(w: Nat, j: Nat, a: Nat, b: Nat) -> Real:
    return Z_0(zo_0(w,j)+tri(max(a,b))+min(a,b))
def ex_0(w: Nat, p: Nat, q: Nat, r: Nat, s: Nat) -> Real:
    o = min(jlo(an_0(p),an_0(q),an_0(r),an_0(s)),nj_0)
    return sum(Zm_0(w,o+t,ix_0(p,q,o+t),ix_0(r,s,o+t))*TT(an_0(p),an_0(q),an_0(r),an_0(s),o+t) for t in range(min(jhi(an_0(p),an_0(q),an_0(r),an_0(s)),nj_0)-o))
@table(M_0,n0)
def Uo_0(p: Nat, n: Nat) -> Real:
    return sum(cf_0(shd_0(p),e) if fi(pe_0(e),an_0(p))==n else 0 for e in range(ne_0))
assert nj_0<=16 and ne_0<=200 and all(0<sz_0(j) for j in range(nj_0)) and all(cf_0(shd_0(p),e)==0 or sA(pe_0(e))==0 and fi(pe_0(e),an_0(p))<n0 and bS(fi(pe_0(e),an_0(p)))==pe_0(e) and bA(fi(pe_0(e),an_0(p)))==an_0(p) for p in range(M_0) for e in range(ne_0)) #orb_0
@table(M_0,n0)
def US_0(p: Nat, n: Nat) -> Real:
    return sum(Uo_0(p,m)*Sm(n,m) for m in range(n0))
@table(M_0,M_0)
def S_0(p: Nat, q: Nat) -> Real:
    return sum(Uo_0(p,n)*US_0(q,n) for n in range(n0))
assert all(S_0(p,p)<=2 for p in range(M_0)) #nrm_0
@table(M_0)
def pc_0(p: Nat) -> Nat:
    return pcode(an_0(p))
assert all(kk_0(p,q)==0 or all(kk_0(r,s)==0 or 0<pmask(pc_0(p)+pc_0(q)+pc_0(r)+pc_0(s)) for r in range(M_0) for s in range(M_0)) for p in range(M_0) for q in range(M_0)) #km_0
@table(M_0,M_0)
def ob_0(p: Nat, q: Nat) -> Real:
    return 2*k0_0*kk_0(p,q)+sum(0 if pmask(pc_0(p)+pc_0(q)+pc_0(r)+pc_0(s))==0 else S_0(r,s)*(ex_0(0,r,p,s,q)+kk_0(r,p)*kk_0(s,q)+3*ex_0(1,r,p,s,q)-2*(ex_0(2,q,r,p,s)+ex_0(2,r,q,s,p))+ex_0(2,s,p,q,r)+ex_0(2,q,r,s,p)) for r in range(M_0) for s in range(M_0))
def tw_0(p: Nat, q: Nat, r: Nat, s: Nat) -> Real:
    return ex_0(0,r,p,q,s)+kk_0(r,p)*kk_0(q,s)-2*ex_0(1,s,p,q,r)-ex_0(1,r,p,q,s)+ex_0(2,s,r,q,p)-ex_0(3,p,q,r,s)/2
zb_0 = show(k0_0*k0_0+sum(0 if pmask(pc_0(p)+pc_0(q)+pc_0(r)+pc_0(s))==0 else ex_0(2,p,q,r,s)*(4*S_0(q,s)*S_0(p,r)-2*S_0(s,p)*S_0(q,r))+8*abs(tw_0(p,q,r,s)+tw_0(q,p,s,r)) for p in range(M_0) for q in range(M_0) for r in range(M_0) for s in range(M_0)))
@table(n0,M_0)
def oU_0(b: Nat, p: Nat) -> Real:
    return sum(ob_0(p,q)*Uo_0(q,b) for q in range(M_0))
def Oa_0(a: Nat, b: Nat) -> Real:
    return sum(Uo_0(p,a)*oU_0(b,p) for p in range(M_0))
assert all(cx_0(j,m,i)<nX and sl_0(pa_0(j,i))==xla(cx_0(j,m,i)) and sl_0(pb_0(j,i))==xlb(cx_0(j,m,i)) and so_0(pa_0(j,i))+da(cx_0(j,m,i))<=M_0 and so_0(pb_0(j,i))+db(cx_0(j,m,i))<=M_0 and all(shd_0(so_0(pa_0(j,i))+t)==pa_0(j,i) and an_0(so_0(pa_0(j,i))+t)==xa(cx_0(j,m,i))+t for t in range(da(cx_0(j,m,i)))) and all(shd_0(so_0(pb_0(j,i))+t)==pb_0(j,i) and an_0(so_0(pb_0(j,i))+t)==xb(cx_0(j,m,i))+t for t in range(db(cx_0(j,m,i)))) and all((CG(j,m,an_0(p),an_0(q)) if ix_0(p,q,j)==i else 0)==((Cc(cx_0(j,m,i),p-so_0(pa_0(j,i)),q-so_0(pb_0(j,i))) if so_0(pb_0(j,i))<=q and q<so_0(pb_0(j,i))+db(cx_0(j,m,i)) else 0) if so_0(pa_0(j,i))<=p and p<so_0(pa_0(j,i))+da(cx_0(j,m,i)) else 0) for p in range(M_0) for q in range(M_0)) for j in range(nj_0) for m in range(nM(j)) for i in range(sz_0(j))) #cpl_0
@table(tri(ne_0))
def es_0(x: Nat) -> Real:
    return sE(pe_0(ta(x)))+sE(pe_0(tb(x)))
def pQ_0(y: Nat, t: Nat, u: Nat) -> Real:
    return es_0(y)+oe(3,t)+oe(0,u)/4
def pP_0(x: Nat, y: Nat, t: Nat, u: Nat) -> Real:
    return es_0(x)+oe(3,t)+oe(0,u)/4-(oe(3,t)-oe(0,u)/4)**2/pQ_0(y,t,u)
@table(tri(ne_0),tri(ne_0),nOk(3),nOk(0))
def s1_0(x: Nat, y: Nat, t: Nat, u: Nat) -> Real:
    return sqrt(1/(2*pP_0(x,y,t,u)))
@table(tri(ne_0),nOk(3),nOk(0))
def s2_0(y: Nat, t: Nat, u: Nat) -> Real:
    return sqrt(1/(2*pQ_0(y,t,u)))
@table(tri(ne_0),tri(ne_0),nOk(3),nOk(0))
def s3_0(x: Nat, y: Nat, t: Nat, u: Nat) -> Real:
    return (oe(3,t)-oe(0,u)/4)/pQ_0(y,t,u)*s1_0(x,y,t,u)/s2_0(y,t,u)
@table(tri(ne_0),tri(ne_0),nOk(3),nOk(0))
def s0_0(x: Nat, y: Nat, t: Nat, u: Nat) -> Real:
    return (sqrt(pi/pQ_0(y,t,u))*sqrt(pi/pP_0(x,y,t,u)))**3
@table(9,9,9,tri(ne_0),tri(ne_0))
def Ra_0(n: Nat, m: Nat, k: Nat, x: Nat, y: Nat) -> Real:
    return sum(ow(3,t)*sum(ow(0,u)*(s0_0(x,y,t,u)*s1_0(x,y,t,u)**n*s2_0(y,t,u)**m*s3_0(x,y,t,u)**k) for u in range(nOk(0))) for t in range(nOk(3))) if okk(n,m,k)==1 else 0
@table(9,9,nsh_0,nsh_0,tri(ne_0))
def Rb_0(n: Nat, k: Nat, b: Nat, d: Nat, x: Nat) -> Real:
    return sum(cf_0(b,e)*sum(cf_0(d,f)*Ra_0(n,sl_0(b)+sl_0(d),k,x,tri(max(e,f))+min(e,f)) for f in range(ne_0)) for e in range(ne_0)) if okk(n,sl_0(b)+sl_0(d),k)==1 else 0
@table(nsh_0,nsh_0,nsh_0,nsh_0,9)
def Rc_0(a: Nat, b: Nat, c: Nat, d: Nat, k: Nat) -> Real:
    return sum(cf_0(a,e)*sum(cf_0(c,f)*Rb_0(sl_0(a)+sl_0(c),k,b,d,tri(max(e,f))+min(e,f)) for f in range(ne_0)) for e in range(ne_0)) if okk(sl_0(a)+sl_0(c),sl_0(b)+sl_0(d),k)==1 else 0
def Bx_0(a: Nat, b: Nat, x: Nat, c: Nat, d: Nat, y: Nat) -> Real:
    return sum(AC(x,y,k)*Rc_0(a,b,c,d,k) for k in range(9))
def B_0(j: Nat, m: Nat, i: Nat, k: Nat, n: Nat, l: Nat) -> Real:
    return Bx_0(pa_0(j,i),pb_0(j,i),cx_0(j,m,i),pa_0(k,l),pb_0(k,l),cx_0(k,n,l))
def d_smax_0() -> Nat: ...
smax_0 = d_smax_0()
@table(nj_0,smax_0,smax_0)
def Bd_0(j: Nat, a: Nat, b: Nat) -> Real:
    return B_0(j,0,a,j,0,b) if a<sz_0(j) and b<sz_0(j) else 0
assert show(sum((B_0(j,m,i,k,n,l)-(Bd_0(j,i,l) if j==k and m==n else 0))**2 for j in range(nj_0) for m in range(nM(j)) for i in range(sz_0(j)) for k in range(nj_0) for n in range(nM(k)) for l in range(sz_0(k))))<=0.000002**2 #frob_0
@table(nj_0,smax_0,smax_0)
def Be_0(j: Nat, a: Nat, b: Nat) -> Real:
    return Bd_0(j,a,b)+(0.000002 if a==b else 0)
@table(nj_0,smax_0,smax_0)
def BX_0(j: Nat, b: Nat, i: Nat) -> Real:
    return sum(Be_0(j,i,k)*Zm_0(4,j,b,k) for k in range(sz_0(j)))
assert all(psd(sz_0(j),lambda a,b: Zm_0(4,j,a,b)+Zm_0(4,j,a,b)-sum(Zm_0(4,j,a,i)*BX_0(j,b,i) for i in range(sz_0(j)))-Zm_0(3,j,a,b)) for j in range(nj_0)) #baz_0
assert all(psd(sz_0(j),lambda a,b: Zm_0(w,j,a,b)) for w in range(3) for j in range(nj_0)) #z_0

# Left out here: 220 repetitive lines, which define d_M_1, d_nsh_1, d_ne_1, d_nj_1, d_k0_1, shd_1, and_1, pe_1, sz_1, sl_1, so_1, Z_1 and more.

# The one-electron inequality
@table(n0,n0)
def Nm(a: Nat, b: Nat) -> Real:
    return sum(Nd(r,a)*Nd(r,b) for r in range(nr))+(ndg(a)**2 if a==b else 0)
@table(n0,n0)
def O1(a: Nat, b: Nat) -> Real:
    return -(Oa_0(a,b)+Oa_1(a,b)+Oa_2(a,b))+Nm(a,b)
@table(n0,n0)
def Os(a: Nat, b: Nat) -> Real:
    return (O1(a,b)+O1(b,a))/2
def Ee(a: Nat, n: Nat) -> Real:
    return 0 if a<mc else Ed(a-mc,n)
assert psd(n0,lambda a,b: Os(a,b)+sum(Ed(r,a)*Ed(r,b) for r in range(Mc-mc))) #oe
@table(mc,n0)
def SY(a: Nat, n: Nat) -> Real:
    return sum(Y0d(a,m)*Sm(n,m) for m in range(n0))
@table(mc,n0)
def OY(a: Nat, n: Nat) -> Real:
    return sum(Os(n,m)*SY(a,m) for m in range(n0))
@table(n0,n0)
def Km(a: Nat, b: Nat) -> Real:
    return tau*Am(a,b)+kp*Sm(a,b)-U1m(a,b)-2*U2m(a,b)
@table(mc,n0)
def KY(a: Nat, n: Nat) -> Real:
    return sum(Y0d(a,m)*Km(n,m) for m in range(n0))
@table(Mc,n0)
def Vv(a: Nat, n: Nat) -> Real:
    return kp*Y0d(a,n)+OY(a,n) if a<mc else -Ed(a-mc,n)
@table(Mc,nb)
def Ww(a: Nat, n: Nat) -> Real:
    return Yd(a,n)-(sum(Zd(a,b)*Y0d(b,n) for b in range(mc)) if n<n0 else 0)
@table(Mc,nb)
def AW(a: Nat, n: Nat) -> Real:
    return sum(Ww(a,m)*Am(n,m) for m in range(nb))
@table(Mc,n0)
def R1(a: Nat, n: Nat) -> Real:
    return sum(Vv(a,m)*Sm(n,m) for m in range(n0))+2*sum(Yd(a,m)*Am(n,m) for m in range(nb))
@table(Mc,nb)
def R3(a: Nat, n: Nat) -> Real:
    return sum(Yd(a,m)*AAm(n,m) for m in range(nb))
@table(mc,n0)
def UY(a: Nat, n: Nat) -> Real:
    return sum(Y0d(a,m)*U1m(n,m) for m in range(n0))
@table(nb,n0)
def UAt(n: Nat, m: Nat) -> Real:
    return UAm(m,n)
@table(mc,nb)
def UAY(a: Nat, n: Nat) -> Real:
    return sum(Y0d(a,m)*UAt(n,m) for m in range(n0))
@table(n0,n0)
def UUp(a: Nat, b: Nat) -> Real:
    return UUm(a,b)+(n0*ue(a)**2 if a==b else 0)
@table(mc,n0)
def UUY(a: Nat, n: Nat) -> Real:
    return sum(UUp(n,m)*Y0d(a,m) for m in range(n0))
def M1(a: Nat, b: Nat) -> Real:
    return sum(Y0d(a,n)*KY(b,n) for n in range(n0))+sum(SY(a,n)*OY(b,n) for n in range(n0))-sum(Y0d(a,n)*UUY(b,n) for n in range(n0))/deta
def M2(a: Nat, b: Nat) -> Real:
    return sum(Vv(b,n)*UY(a,n) for n in range(n0))+sum(Yd(b,n)*UAY(a,n) for n in range(nb))
def M3(a: Nat, b: Nat) -> Real:
    return (sum(Vv(a,n)*R1(b,n) for n in range(n0))+sum(Yd(a,n)*R3(b,n) for n in range(nb)))/deta+sum(Ww(a,n)*AW(b,n) for n in range(nb))/dth3
assert psd(Mc,lambda a,b: ((M1(a,b) if b<mc else 0) if a<mc else 0)+(M2(a,b) if a<mc else 0)/(deta/2)+((0 if a<mc else real(1)) if a==b else 0)-M3(a,b)) #fin
trN = show(sum(Nm(a,b)*Sm(a,b) for a in range(n0) for b in range(n0)))
assert -359.733<=show(enn-Jq/2-14*Wk(0,0)-0.00378-28*(kap+0.00006)-2*trN-zb_0-zb_1-zb_2) #low
# The upper bound: a Slater determinant
@table(nh)
def hE(a: Nat) -> Real:
    return max(hEd(a),1e-30)
def hD(a: Nat, b: Nat) -> Real:
    return (hP(a,0)-hP(b,0))**2+(hP(a,1)-hP(b,1))**2+(hP(a,2)-hP(b,2))**2
def hov(e: Nat, f: Nat, l: Nat, m: Nat, n: Nat) -> Real:
    return pre(hE(e),hE(f),0,hD(e,f),hD(e,f),hD(f,f))*J1(hE(e),hP(e,0),hE(f),hP(f,0),0,hP(f,0),0,l)*J1(hE(e),hP(e,1),hE(f),hP(f,1),0,hP(f,1),0,m)*J1(hE(e),hP(e,2),hE(f),hP(f,2),0,hP(f,2),0,n)
def hovT(e: Nat, f: Nat, l: Nat, m: Nat, n: Nat) -> Real:
    return hE(f)*(2*(l+m+n)+3)*hov(e,f,l,m,n)-2*hE(f)*hE(f)*(hov(e,f,l+2,m,n)+hov(e,f,l,m+2,n)+hov(e,f,l,m,n+2))-((0 if l<2 else l*(l-1)*hov(e,f,l-1-1,m,n))+(0 if m<2 else m*(m-1)*hov(e,f,l,m-1-1,n))+(0 if n<2 else n*(n-1)*hov(e,f,l,m,n-1-1)))/2
@table(nh,nh)
def hS(a: Nat, b: Nat) -> Real:
    return hov(a,b,0,0,0)
@table(14,14)
def hS2(i: Nat, j: Nat) -> Real:
    return sum(hC(i,a)*sum(hC(j,b)*hS(a,b) for b in range(nh)) for a in range(nh))
@table(15,14,14)
def GS(k: Nat, i: Nat, p: Nat) -> Real:
    return (real(1) if i==p else 0) if k==0 else GS(k-1,i,p) if i==k-1 else GS(k-1,i,p)-sum(GS(k-1,i,a)*sum(GS(k-1,k-1,b)*hS2(a,b) for b in range(14)) for a in range(14))/sum(GS(k-1,k-1,a)*sum(GS(k-1,k-1,b)*hS2(a,b) for b in range(14)) for a in range(14))*GS(k-1,k-1,p)
@table(15,14)
def GN(k: Nat, i: Nat) -> Real:
    return sum(GS(k,i,a)*sum(GS(k,i,b)*hS2(a,b) for b in range(14)) for a in range(14))
assert all(0<GN(k,i) for k in range(15) for i in range(14)) #gs
@table(14,nh)
def hO(i: Nat, a: Nat) -> Real:
    return 1/sqrt(GN(14,i))*sum(GS(14,i,p)*hC(p,a) for p in range(14))
@table(nh,nh)
def Dm(a: Nat, b: Nat) -> Real:
    return sum(hO(i,a)*hO(i,b) for i in range(14))
@table(nh,nh)
def hp(a: Nat, b: Nat) -> Real:
    return hE(a)+hE(b)
@table(nh,nh)
def hK(a: Nat, b: Nat) -> Real:
    return exp(-(hE(a)*hE(b)/hp(a,b))*hD(a,b))*sqrt(pi/hp(a,b))**3
@table(nh,nh,3)
def hQ(a: Nat, b: Nat, d: Nat) -> Real:
    return (hE(a)*hP(a,d)+hE(b)*hP(b,d))/hp(a,b)
def cou(a: Real, r: Real) -> Real:
    return 2/sqrt(pi)*sqrt(a)*boys(0,a*r) if r<1e-24 else erf(sqrt(a*r))/sqrt(r)
def hV(a: Nat, b: Nat, A: Nat) -> Real:
    return hK(a,b)*cou(hp(a,b),(hQ(a,b,0)-Rn(A,0))**2+(hQ(a,b,1)-Rn(A,1))**2+(hQ(a,b,2)-Rn(A,2))**2)
def hG(a: Nat, b: Nat, c: Nat, d: Nat) -> Real:
    return hK(a,b)*hK(c,d)*cou(hp(a,b)*hp(c,d)/(hp(a,b)+hp(c,d)),(hQ(a,b,0)-hQ(c,d,0))**2+(hQ(a,b,1)-hQ(c,d,1))**2+(hQ(a,b,2)-hQ(c,d,2))**2)
def hF(a: Nat, b: Nat, c: Nat, d: Nat) -> Real:
    return (4*Dm(a,b)*Dm(c,d)-Dm(a,d)*Dm(b,c)-Dm(a,c)*Dm(b,d))*hG(a,b,c,d)
assert show(enn+2*sum(Dm(a,b)*(hovT(a,b,0,0,0)-sum(Zs(A)*hV(a,b,A) for A in range(6))) for a in range(nh) for b in range(nh))+sum((real(1) if x==y else real(2))*((real(1) if ta(x)==tb(x) else real(2))*((real(1) if ta(y)==tb(y) else real(2))*hF(ta(x),tb(x),ta(y),tb(y)))) for x in range(tri(nh)) for y in range(x+1))/2)<-352.561 #up
```

The certificate's arrays, by value or by size: ta: 20100; tb: 20100; d_nw = 59; d_nws = 38; d_nq = 24; d_nU = 142; d_n1 = 86; d_nb = 1398; d_n0 = 816; d_ns = 137; wi: 59; wj: 59; qA = [0, 0, 0, 0, 1, 1, 1, 1, 1, 2, 2, 2, 2, 2, 2, 3, 3, 3, 4, 4, 4, 5, 5, 5]; uA: 142; wsd: 38; wX: 59; qq: 24; qud: 24; uc: 142; ugd: 142; dl = [5e-07, 4e-07, 6e-07, 2e-07, 2e-07, 2e-07, 0.0]; d_dk2 = 0.01; d_deta = 0.125; d_dth1 = 0.33; d_dth3 = 0.1; d_dth2 = 0.5699831989999999; d_kap = 0.2; sA: 137; sL0: 137; sL: 137; bS: 1398; bA: 1398; HN = [1, 1, 1, 1, 1, 1, 3, 1, 2, 2, 1, 3, 3, 3, 2, 2, 2, 2, 3, 3, 6, 3, 4, 2, 3]; HC: 25 × 6; sEd: 137; LA = [0, 1, 1, 1, 2, 2, 2, 2, 2, 3, 3, 3, 3, 3, 3, 3, 4, 4, 4, 4, 4, 4, 4, 4, 4]; o0d = [1.00307021, 1.0054987336078385, 1.0008274317575476, 0.005796010307595781]; nO = [1, 1, 1, 11]; nOk = [5, 6, 6, 13]; oe: 4 × 13; ocd: 4 × 11; obd: 4 × 11; on: 4 × 11; oix: 4 × 11 × 8; pg: 99840; d_nPg = 99839; tg: 7 × 19890; ntg = [1307, 2106, 2836, 1031, 1107, 1014, 19889]; d_nC = 2889; d_nI = 485; il: 485; ih: 485; iv: 2889 × 3; Uc: 2889; d_nN = 81567; nlo: 81567 × 3; nhi: 81567 × 3; kind: 81567; nxt: 81567; gg0: 12001; d_nGg = 12000; gad: 22; gc: 22; d_geps = 5.310323191490397e-11; d_nG = 22; d_nx0 = 258; d_nx1 = 662; d_ny0 = 1010; d_ny1 = 5271; xs: 662; xp: 662; ys: 5271; y1: 5271 × 3; yi: 137 × 7 × 7 × 7; fi: 137 × 25; lp: 84 × 3; ncart = [0, 1, 4, 10, 20, 35, 56, 84]; hl: 25 × 6; Y0d: 326 × 816; Yd: 488 × 1398; ….

The calls to `show` printed:

```text
[4.456907275324205690220200 +/- 4.79e-25]
[3.236566686280710442006747e-25 +/- 4.52e-32]
[38.29878647513215570215118 +/- 3.58e-24]
[7.569540957343117630653571e-17 +/- 3.46e-24]
[229.4750188257388490440506 +/- 3.83e-23]
[6.931834315030379519828751e-16 +/- 7.19e-23]
[1.389966695562081342317283 +/- 1.69e-25]
[-359.7311238867814675451290 +/- 1.51e-23]
[-352.5616758866957908801607 +/- 1.23e-19]
```

## Proof

Comments that start with `-->` or `/->` are Lean's own output: what is new in the first goal and its hypotheses before the next tactic, apart from very long entries. In them, … is a subterm that hasn't changed since that goal or hypothesis was last shown.

```lean
set_option maxHeartbeats 1000000
noncomputable section
open MeasureTheory Finset Real
open scoped SchwartzMap LineDeriv
namespace Q
section bil
variable {V : Type*} [AddCommGroup V] [Module ℝ V]
structure PB (B : V →ₗ[ℝ] V →ₗ[ℝ] ℝ) : Prop where
  sy : ∀ x y, B x y = B y x
  nn : ∀ x, 0 ≤ B x x
variable {B : V →ₗ[ℝ] V →ₗ[ℝ] ℝ}
lemma PB.am (h : PB B) (x y : V) {t : ℝ} (ht : 0 < t) : |2 * B x y| ≤ B x x / t + t * B y y := by
  have a := h.nn (x + t • y)
  --> a : 0 ≤ (B (x + t • y)) (x + t • y)
  have b := h.nn (x - t • y)
  --> b : 0 ≤ (B (x - t • y)) (x - t • y)
  simp only [map_add, map_sub, map_smul, LinearMap.add_apply, LinearMap.sub_apply, LinearMap.smul_apply, smul_eq_mul, h.sy y x] at a b
  --> a : 0 ≤ (B x) x + t * (B x) y + t * ((B x) y + t * (B y) y)
  --> b : 0 ≤ (B x) x - t * (B x) y - t * ((B x) y - t * (B y) y)
  rw [← sub_le_iff_le_add, le_div_iff₀ ht]
  --> ⊢ (|2 * (B x) y| - t * (B y) y) * t ≤ (B x) x
  rcases abs_cases (2 * B x y) with c | c <;> rw [c.1] <;> linarith
def lc (n : ℕ) (c : ℕ → ℝ) (f : ℕ → V) : V := ∑ i ∈ range n, c i • f i
lemma lcl (n c f) (y : V) : B (lc n c f) y = ∑ i ∈ range n, c i * B (f i) y := by simp [lc]
lemma lcr (n c f) (y : V) : B y (lc n c f) = ∑ i ∈ range n, c i * B y (f i) := by simp [lc]
lemma lcmap (L : V →ₗ[ℝ] V) (n c f) : L (lc n c f) = lc n c fun i => L (f i) := by simp [lc]
def qf (n : ℕ) (M : ℕ → ℕ → ℝ) (x : ℕ → ℝ) := ∑ i ∈ range n, ∑ j ∈ range n, x i * M i j * x j
lemma lcq (n c f g) : B (lc n c f) (lc n c g) = qf n (fun i j => B (f i) (g j)) c := by
  rw [lcl]; simp only [lcr, qf, mul_sum]; congr! 2; /-> a✝¹ : x✝¹ ∈ range n;  a✝ : x✝ ∈ range n  ⊢ c x✝¹ * (c x✝ * (B (f x✝¹)) (g x✝)) = c x✝¹ * (B (f x✝¹)) (g x✝) * c x✝ -/ ring
lemma qf_add (n M N x) : qf n (fun i j => M i j + N i j) x = qf n M x + qf n N x := by simp [qf, mul_add, add_mul, sum_add_distrib]
lemma qf_sub (n M N x) : qf n (fun i j => M i j - N i j) x = qf n M x - qf n N x := by simp [qf, mul_sub, sub_mul]
lemma qf_div (n M t x) : qf n (fun i j => M i j / t) x = qf n M x / t := by simp only [qf, sum_div]; congr! 2; ring
lemma qf_diag (n) (d x : ℕ → ℝ) : qf n (fun i j => if i = j then d i else 0) x = ∑ i ∈ range n, d i * x i ^ 2 := by
  refine sum_congr rfl fun i hi => ?_
  simp [mem_range.1 hi]; ring
lemma PB.proj (h : PB B) (f : ℕ → V) (n : ℕ) (x : V) : ∃ c, ∀ i < n, B (f i) (x - lc n c f) = 0 := by
  induction n generalizing x with
  --> ⊢ ∃ c, ∀ i < 0, (B (f i)) (x - lc 0 c f) = 0
  | zero => simp
  | succ n ih =>
    --> ih : ∀ (x : V), ∃ c, ∀ i < n, (B (f i)) (x - lc n c f) = 0
    --> ⊢ ∃ c, ∀ i < n + 1, (B (f i)) (x - lc (n + 1) c f) = 0
    obtain ⟨c, hc⟩ := ih x
    --> c : ℕ → ℝ;  hc : ∀ i < n, (B (f i)) (x - lc n c f) = 0
    obtain ⟨d, hd⟩ := ih (f n)
    --> d : ℕ → ℝ;  hd : ∀ i < n, (B (f i)) (f n - lc n d f) = 0
    set u := x - lc n c f with hu
    set v := f n - lc n d f with hv
    have k : B v u - B v u / B v v * B v v = 0 := by
      by_cases z : B v v = 0
      --> z : (B v) v = 0
      · have := LinearMap.BilinForm.apply_mul_apply_le_of_forall_zero_le B h.nn v u
        --> this : (B v) u * (B u) v ≤ (B v) v * (B u) u
        rw [z, h.sy u v] at this; rw [z]; /-> this : (B v) u * (B v) u ≤ 0 * (B u) u  ⊢ (B v) u - (B v) u / 0 * 0 = 0 -/ nlinarith
      --> z : ¬(B v) v = 0
      · field_simp; /-> ⊢ (B v) u * (1 - 1) = 0 -/ ring
    generalize B v u / B v v = t at k
    --> t : ℝ;  k : (B v) u - t * (B v) v = 0
    refine ⟨fun i => if i < n then c i - t * d i else t, ?_⟩
    --> ⊢ ∀ i < n + 1, (B (f i)) (x - lc (n + 1) (fun i => if i < n then c i - t * d i else t) f) = 0
    have e : x - lc (n+1) (fun i => if i < n then c i - t * d i else t) f = u - t • v := by
      rw [lc, sum_range_succ, sum_congr rfl (g := fun i => c i • f i - t • d i • f i) (fun i hi => by simp [mem_range.1 hi, sub_smul, mul_smul])]
      --> ⊢ x - (∑ i ∈ range n, (c i • f i - t • d i • f i) + (if n < n then c n - t * d n else t) • f n) = u - t • v
      simp only [hu, hv, lc, sum_sub_distrib, ← smul_sum, lt_irrefl, if_false]; /-> ⊢ x - (∑ x ∈ range n, c x • f x - t • ∑ x ∈ range n, d x • f x + t • f n) = x - ∑ x ∈ range n, c x • f x - t • (f n - ∑ x ∈ range n, d x • f x) -/ module
    have o : ∀ i < n, B (f i) (u - t • v) = 0 := fun i hi => by rw [map_sub, map_smul, hc i hi, hd i hi]; /-> i : ℕ;  hi : i < n  ⊢ 0 - t • 0 = 0 -/ simp
    rw [e]; intro i hi
    --> i : ℕ;  hi : i < n + 1  ⊢ (B (f i)) (u - t • v) = 0
    rcases Nat.lt_succ_iff_lt_or_eq.1 hi with hi | rfl
    --> hi : i < n
    · exact o i hi
    --> ih : ∀ (x : V), ∃ c, ∀ i_1 < i, (B (f i_1)) (x - lc i c f) = 0;  hc : ∀ i_1 < i, (B (f i_1)) u = 0
    --> hu : u = x - lc i c f;  hd : ∀ i_1 < i, (B (f i_1)) v = 0;  hv : v = f i - lc i d f
    --> e : x - lc (i + 1) (fun i_1 => if i_1 < i then c i_1 - t * d i_1 else t) f = u - t • v
    --> o : ∀ i_1 < i, (B (f i_1)) (u - t • v) = 0;  hi : i < i + 1
    · rw [show f i = v + lc i d f by simp [hv], map_add, LinearMap.add_apply, lcl, sum_eq_zero fun j hj => by rw [o j (mem_range.1 hj), mul_zero], map_sub, map_smul]
      --> ⊢ (B v) u - t • (B v) v + 0 = 0
      simpa using k
end bil

abbrev SS := 𝓢(Space, ℝ)
lemma sbd (f : SS) : ∃ C, ∀ x, ‖f x‖ ≤ C := ⟨_, f.norm_le_seminorm ℝ⟩
lemma imul {f : Space → ℝ} (h : Integrable f) (g : SS) : Integrable fun x => f x * g x :=
  h.mul_bdd g.continuous.aestronglyMeasurable (.of_forall (g.norm_le_seminorm ℝ))
lemma i2 (f g : SS) : Integrable fun x => f x * g x := imul f.integrable g
def ip : SS →ₗ[ℝ] SS →ₗ[ℝ] ℝ := LinearMap.mk₂ ℝ (fun f g => ∫ x, f x * g x)
  (fun f g h => by simp [add_mul, integral_add (i2 _ _) (i2 _ _)])
  (fun c f g => by simp [mul_assoc, integral_const_mul])
  (fun f g h => by simp [mul_add, integral_add (i2 _ _) (i2 _ _)])
  (fun c f g => by simp [mul_left_comm _ c, integral_const_mul])
lemma ip_eq (f g : SS) : ip f g = ∫ x, f x * g x := rfl
lemma ipB : PB ip := ⟨fun f g => by simp [ip_eq, mul_comm], fun f => integral_nonneg fun x => mul_self_nonneg _⟩
def ee (k : Fin 3) : Space := EuclideanSpace.single k 1
def D (k : Fin 3) : SS →ₗ[ℝ] SS := (LineDeriv.lineDerivOpCLM ℝ SS (ee k)).toLinearMap
lemma D_eq (k f x) : D k f x = fderiv ℝ f x (ee k) := rfl
lemma ipD (k f g) : ip f (D k g) = - ip (D k f) g := SchwartzMap.integral_mul_lineDerivOp_right_eq_neg_left f g _
def T : SS →ₗ[ℝ] SS := (-1/2 : ℝ) • ∑ k, D k ∘ₗ D k
lemma ipT (f g) : ip f (T g) = (∑ k, ip (D k f) (D k g)) / 2 := by
  simp [T, ipD _ f]; /-> ⊢ -(-1 / 2 * ∑ x, (ip ((D x) f)) ((D x) g)) = (∑ k, (ip ((D k) f)) ((D k) g)) / 2 -/ ring
lemma Tsy (f g) : ip f (T g) = ip g (T f) := by simp only [ipT, ipB.sy (D _ f)]
lemma Tnn (f) : 0 ≤ ip f (T f) := by rw [ipT]; /-> ⊢ 0 ≤ (∑ k, (ip ((D k) f)) ((D k) f)) / 2 -/ exact div_nonneg (sum_nonneg fun _ _ => ipB.nn _) two_pos.le
lemma Dline (k) (f : SS) (x : Space) (t : ℝ) : HasDerivAt (fun t : ℝ => f (x + t • ee k)) (D k f (x + t • ee k)) t := by
  have := f.differentiableAt.hasFDerivAt.comp_hasDerivAt t (((hasDerivAt_id t).smul_const (ee k)).const_add x)
  simpa [D_eq, Function.comp_def] using this
def d2 (x y : Space) : ℝ := (x 0 - y 0)^2 + (x 1 - y 1)^2 + (x 2 - y 2)^2
lemma d2_eq (x y) : d2 x y = ‖x - y‖^2 := by simp [EuclideanSpace.norm_sq_eq, Fin.sum_univ_three, d2]
lemma d2_nn (x y) : 0 ≤ d2 x y := by unfold d2; positivity
lemma d2_sy (x y) : d2 x y = d2 y x := by unfold d2; ring
lemma d2_sqrt (x y) : √(d2 x y) = ‖x - y‖ := by simp [d2_eq]
@[fun_prop] lemma d2_c {X} [TopologicalSpace X] {f g : X → Space} (hf : Continuous f) (hg : Continuous g) : Continuous fun x => d2 (f x) (g x) := by simp only [d2_eq]; fun_prop
@[fun_prop] lemma tco (k : Fin 3) : Function.HasTemperateGrowth fun x : Space => x k := (EuclideanSpace.proj k : Space →L[ℝ] ℝ).hasTemperateGrowth
lemma exG {a : ℝ} (ha : 0 < a) (A : Space) : ∃ f : SS, ∀ x, f x = exp (-a * d2 x A) := by
  have t : Function.HasTemperateGrowth fun x : Space => -a * d2 x A := by unfold d2; /-> ⊢ Function.HasTemperateGrowth fun x => -a * ((x.ofLp 0 - A.ofLp 0) ^ 2 + (x.ofLp 1 - A.ofLp 1) ^ 2 + (x.ofLp 2 - A.ofLp 2) ^ 2) -/ fun_prop
  refine ⟨⟨exp ∘ fun x => -a * d2 x A, contDiff_exp.comp t.1, fun k n => ?_⟩, fun _ => rfl⟩
  --> k n : ℕ  ⊢ ∃ C, ∀ (x : Space), ‖x‖ ^ k * ‖iteratedFDeriv ℝ n (rexp ∘ fun x => -a * d2 x A) x‖ ≤ C
  obtain ⟨m, C, hC, h⟩ := t.norm_iteratedFDeriv_le_uniform n
  --> m : ℕ;  C : ℝ;  hC : 0 ≤ C
  --> h : ∀ N ≤ n, ∀ (x : Space), ‖iteratedFDeriv ℝ N (fun x => -a * d2 x A) x‖ ≤ C * (1 + ‖x‖) ^ m
  set K : ℝ := k + n * m with hK
  refine ⟨n.factorial * (C+1)^n * exp (K * ‖A‖ + K^2/(4*a)), fun x => ?_⟩
  --> x : Space  ⊢ … ≤ ↑n.factorial * (C + 1) ^ n * rexp (K * ‖A‖ + K ^ 2 / (4 * a))
  have e : 1 + ‖x‖ ≤ exp ‖x‖ := by linarith [add_one_le_exp ‖x‖]
  have o : 1 ≤ (C+1) * exp ‖x‖ ^ m := one_le_mul_of_one_le_of_one_le (by linarith) (one_le_pow₀ (by simp))
  have := norm_iteratedFDeriv_comp_le contDiff_exp t.1 (n := n) (by exact_mod_cast le_top) x (C := exp (-a * d2 x A)) (D := (C+1) * exp ‖x‖ ^ m)
    (fun i _ => by simp [norm_iteratedFDeriv_eq_norm_iteratedDeriv, iteratedDeriv_eq_iterate, Real.iter_deriv_exp])
    (fun i h1 h2 => (h i h2 x).trans (le_trans (by gcongr; linarith) (le_self_pow₀ o (by omega))))
  --> this : ‖iteratedFDeriv ℝ n (rexp ∘ fun x => -a * d2 x A) x‖ ≤ ↑n.factorial * rexp (-a * d2 x A) * ((C + 1) * rexp ‖x‖ ^ m) ^ n
  calc _ ≤ exp ‖x‖ ^ k * (n.factorial * exp (-a * d2 x A) * ((C+1) * exp ‖x‖ ^ m)^n) := by gcongr; /-> ⊢ ‖x‖ ≤ rexp ‖x‖ -/ linarith
    _ = n.factorial * (C+1)^n * exp (k * ‖x‖ + n * (m * ‖x‖) + -a * d2 x A) := by simp only [exp_add, exp_nat_mul, mul_pow]; /-> ⊢ rexp ‖x‖ ^ k * (↑n.factorial * rexp (-a * d2 x A) * ((C + 1) ^ n * (rexp ‖x‖ ^ m) ^ n)) = ↑n.factorial * (C + 1) ^ n * (rexp ‖x‖ ^ k * (rexp ‖x‖ ^ m) ^ n * rexp (-a * d2 x A)) -/ ring
    _ ≤ _ := by
      gcongr _ * exp ?_
      --> ⊢ ↑k * ‖x‖ + ↑n * (↑m * ‖x‖) + -a * d2 x A ≤ K * ‖A‖ + K ^ 2 / (4 * a)
      have k0 : 0 ≤ K := by positivity
      have := mul_le_mul_of_nonneg_left (norm_sub_norm_le x A) k0
      --> this : K * (‖x‖ - ‖A‖) ≤ K * ‖x - A‖
      have : K * ‖x-A‖ - a * d2 x A ≤ K^2/(4*a) := by rw [le_div_iff₀ (by positivity), d2_eq]; /-> ⊢ (K * ‖x - A‖ - a * ‖x - A‖ ^ 2) * (4 * a) ≤ K ^ 2 -/ nlinarith [sq_nonneg (K - 2*a*‖x-A‖)]
      have : K * ‖x‖ = k * ‖x‖ + n * (m * ‖x‖) := by rw [hK]; /-> ⊢ (↑k + ↑n * ↑m) * ‖x‖ = ↑k * ‖x‖ + ↑n * (↑m * ‖x‖) -/ ring
      linarith
open Classical in
def mk (f : Space → ℝ) : SS := if h : ∃ g : SS, ∀ x, g x = f x then h.choose else 0
lemma mk_eq {f : Space → ℝ} (h : ∃ g : SS, ∀ x, g x = f x) (x) : mk f x = f x := by rw [mk, dif_pos h]; /-> ⊢ h.choose x = f x -/ exact h.choose_spec x
def ga (a : ℝ) (A : Space) : SS := mk fun x => exp (-a * d2 x A)
lemma ga_eq {a : ℝ} (h : 0 < a) (A x) : ga a A x = exp (-a * d2 x A) := mk_eq (exG h A) x
def g1 (a A : ℝ) (i : ℕ) (x : ℝ) := (x - A)^i * exp (-a * (x - A)^2)
def prim (a : ℝ) (A : Space) (i j k : ℕ) : SS := mk fun x => g1 a (A 0) i (x 0) * g1 a (A 1) j (x 1) * g1 a (A 2) k (x 2)
lemma prim_eq {a : ℝ} (h : 0 < a) (A i j k x) : prim a A i j k x = g1 a (A 0) i (x 0) * g1 a (A 1) j (x 1) * g1 a (A 2) k (x 2) := by
  refine mk_eq ⟨SchwartzMap.smulLeftCLM ℝ (fun x : Space => (x 0 - A 0)^i * (x 1 - A 1)^j * (x 2 - A 2)^k) (ga a A), fun x => ?_⟩ x
  --> ⊢ ((SchwartzMap.smulLeftCLM ℝ fun x => (x.ofLp 0 - A.ofLp 0) ^ i * (x.ofLp 1 - A.ofLp 1) ^ j * (x.ofLp 2 - A.ofLp 2) ^ k) (ga a A)) x = …
  rw [SchwartzMap.smulLeftCLM_apply_apply (by fun_prop), ga_eq h]
  --> ⊢ (… * (x.ofLp 2 - A.ofLp 2) ^ k) • rexp (-a * d2 x A) = …
  simp only [d2, g1, mul_add, exp_add, smul_eq_mul]; /-> ⊢ … * (x.ofLp 2 - A.ofLp 2) ^ k * (rexp (-a * (x.ofLp 0 - A.ofLp 0) ^ 2) * rexp (-a * (x.ofLp 1 - A.ofLp 1) ^ 2) * rexp (-a * (x.ofLp 2 - A.ofLp 2) ^ 2)) = (x.ofLp 0 - A.ofLp 0) ^ i * rexp (-a * (x.ofLp 0 - A.ofLp 0) ^ 2) * ((x.ofLp 1 - A.ofLp 1) ^ j * rexp (-a * (x.ofLp 1 - A.ofLp 1) ^ 2)) * ((x.ofLp 2 - A.ofLp 2) ^ k * rexp (-a * (x.ofLp 2 - A.ofLp 2) ^ 2)) -/ ring
def ml (u : SS) : SS →ₗ[ℝ] SS := (SchwartzMap.smulLeftCLM ℝ (u : Space → ℝ)).toLinearMap
lemma ml_eq (u f x) : ml u f x = u x * f x := SchwartzMap.smulLeftCLM_apply_apply u.hasTemperateGrowth f x
lemma ml_sy (u f g) : ip f (ml u g) = ip g (ml u f) := by simp only [ip_eq, ml_eq]; congr! 2; /-> x✝ : Space  ⊢ f x✝ * (u x✝ * g x✝) = g x✝ * (u x✝ * f x✝) -/ ring
lemma g1_d (a A i x) : HasDerivAt (g1 a A i) (i * g1 a A (i-1) x - 2 * a * g1 a A (i+1) x) x := by
  have h := (hasDerivAt_id' x).sub_const A
  refine ((h.fun_pow i).fun_mul ((h.fun_pow 2).const_mul (-a)).exp).congr_deriv ?_
  simp [g1]; ring
lemma primD {a : ℝ} (h : 0 < a) (A i j k) :
    D 0 (prim a A i j k) = (i:ℝ) • prim a A (i-1) j k - (2*a) • prim a A (i+1) j k ∧
    D 1 (prim a A i j k) = (j:ℝ) • prim a A i (j-1) k - (2*a) • prim a A i (j+1) k ∧
    D 2 (prim a A i j k) = (k:ℝ) • prim a A i j (k-1) - (2*a) • prim a A i j (k+1) := by
  have e (d x) := Dline d (prim a A i j k) x 0
  --> e : ∀ (d : Fin 3) (x : Space), HasDerivAt (fun t => (prim a A i j k) (x + t • ee d)) (((D d) (prim a A i j k)) (x + 0 • ee d)) 0
  have g (A i) (x v : ℝ) := (g1_d a A i _).comp (0:ℝ) (((hasDerivAt_id' (0:ℝ)).mul_const v).const_add x)
  --> g : ∀ (A : ℝ) (i : ℕ) (x v : ℝ), HasDerivAt (g1 a A i ∘ fun x_1 => x + x_1 * v) ((↑i * g1 a A (i - 1) (x + 0 * v) - 2 * a * g1 a A (i + 1) (x + 0 * v)) * (1 * v)) 0
  simp only [prim_eq h, zero_smul, add_zero] at e
  --> e : ∀ (d : Fin 3) (x : Space), HasDerivAt (fun t => g1 a (A.ofLp 0) i ((x + t • ee d).ofLp 0) * g1 a (A.ofLp 1) j ((x + t • ee d).ofLp 1) * g1 a (A.ofLp 2) k ((x + t • ee d).ofLp 2)) (((D d) (prim a A i j k)) x) 0
  have r (d) (x : Space) := (e d x).unique (((g (A 0) i (x 0) (ee d 0)).mul (g (A 1) j (x 1) (ee d 1))).mul (g (A 2) k (x 2) (ee d 2)))
  refine ⟨?_, ?_, ?_⟩ <;> ext x <;> rw [r] <;> simp [ee, prim_eq h] <;> ring
def lap (a : ℝ) (F : ℕ → ℕ → ℕ → ℝ) (i j k : ℕ) : ℝ :=
  a * ((2*(i+j+k)+3 : ℕ):ℝ) * F i j k - 2*a*a*(F (i+2) j k + F i (j+2) k + F i j (k+2))
   - (((i*(i-1):ℕ):ℝ) * F (i-1-1) j k + ((j*(j-1):ℕ):ℝ) * F i (j-1-1) k + ((k*(k-1):ℕ):ℝ) * F i j (k-1-1))/2
lemma primT {a : ℝ} (h : 0 < a) (A i j k f) : ip f (T (prim a A i j k)) = lap a (fun i j k => ip f (prim a A i j k)) i j k := by
  have z (i : ℕ) (F : ℕ → ℝ) : i * F (i-1+1) = i * F i := by cases i <;> simp
  simp only [T, LinearMap.smul_apply, Fin.sum_univ_three, LinearMap.add_apply, LinearMap.comp_apply, primD h, map_sub, map_smul, map_add, smul_eq_mul, lap, Nat.add_sub_cancel]
  push_cast
  linear_combination a * z i (fun i => ip f (prim a A i j k)) + a * z j (fun j => ip f (prim a A i j k)) + a * z k (fun k => ip f (prim a A i j k))
lemma int3 (f g h : ℝ → ℝ) : ∫ x : Space, f (x 0) * g (x 1) * h (x 2) = (∫ x, f x) * (∫ x, g x) * ∫ x, h x := …  -- left out, as it's much like another proof
def mo (u s : ℝ) : ℕ → ℝ
  | 0 => 1
  | n+1 => u * mo u s n + n * s * mo u s (n-1)
lemma moI {p : ℝ} (hp : 0 < p) (A P : ℝ) (n : ℕ) : Integrable fun x : ℝ => (x-A)^n * exp (-p * (x-P)^2) := by
  have h (k : ℕ) : Integrable fun x : ℝ => (x-P)^k * exp (-p * (x-P)^2) := by
    simpa using (integrable_rpow_mul_exp_neg_mul_sq hp (s := k) (by linarith [k.cast_nonneg (α := ℝ)])).comp_sub_right P
  refine (integrable_finset_sum (range (n+1)) fun k _ => (h k).mul_const ((P-A)^(n-k) * n.choose k)).congr (.of_forall fun x => ?_)
  --> x : ℝ
  --> ⊢ (fun a => ∑ i ∈ range (n + 1), (a - P) ^ i * rexp (-p * (a - P) ^ 2) * ((P - A) ^ (n - i) * ↑(n.choose i))) x = … x
  simp only; rw [show x - A = (x-P) + (P-A) by ring, add_pow, sum_mul]; congr! 1; /-> a✝ : x✝ ∈ range (n + 1)  ⊢ (x - P) ^ x✝ * rexp (-p * (x - P) ^ 2) * ((P - A) ^ (n - x✝) * ↑(n.choose x✝)) = (x - P) ^ x✝ * (P - A) ^ (n - x✝) * ↑(n.choose x✝) * rexp (-p * (x - P) ^ 2) -/ ring
lemma moE {p : ℝ} (hp : 0 < p) (A P : ℝ) (n : ℕ) : ∫ x : ℝ, (x-A)^n * exp (-p * (x-P)^2) = √(π/p) * mo (P-A) (1/(2*p)) n := …  -- left out, as it's proved elsewhere
def J1 (a A b B g C : ℝ) (i j : ℕ) : ℝ := ∑ r ∈ range (j+1), (j.choose r * (A-B)^(j-r)) * mo ((b*(B-A)+g*(C-A))/(a+b+g)) (1/(2*(a+b+g))) (i+r)
lemma J1E {a b g : ℝ} (hp : 0 < a+b+g) (A B C i j) : ∫ x, g1 a A i x * g1 b B j x * exp (-g*(x-C)^2) =
    √(π/(a+b+g)) * exp (-(a*b*(A-B)^2+g*(a*(A-C)^2+b*(B-C)^2))/(a+b+g)) * J1 a A b B g C i j := by
  set u := (b*(B-A)+g*(C-A))/(a+b+g) with hu
  set K := exp (-(a*b*(A-B)^2+g*(a*(A-C)^2+b*(B-C)^2))/(a+b+g)) with hK
  --> ⊢ ∫ (x : ℝ), g1 a A i x * g1 b B j x * rexp (-g * (x - C) ^ 2) = √(π / (a + b + g)) * K * J1 a A b B g C i j
  have e (x) : g1 a A i x * g1 b B j x * exp (-g*(x-C)^2) = ∑ r ∈ range (j+1), (K * (j.choose r * (A-B)^(j-r))) * ((x-A)^(i+r) * exp (-(a+b+g)*(x-(u+A))^2)) := by
    have : exp (-a*(x-A)^2) * exp (-b*(x-B)^2) * exp (-g*(x-C)^2) = K * exp (-(a+b+g)*(x-(u+A))^2) := by
      simp only [hK, hu, ← exp_add]; congr 1; field_simp; /-> ⊢ (-(a * (x - A) ^ 2) + -(b * (x - B) ^ 2) + -(g * (x - C) ^ 2)) * (a + b + g) = -(a * b * (A - B) ^ 2 + g * (a * (A - C) ^ 2 + b * (B - C) ^ 2)) + -(x * (a + b + g) - (b * (B - A) + g * (C - A) + A * (a + b + g))) ^ 2 -/ ring
    rw [g1, g1, show (x-B)^j = ((x-A)+(A-B))^j by simp, add_pow]
    --> ⊢ (x - A) ^ i * rexp (-a * (x - A) ^ 2) * ((∑ m ∈ range (j + 1), (x - A) ^ m * (A - B) ^ (j - m) * ↑(j.choose m)) * rexp (-b * (x - B) ^ 2)) * rexp (-g * (x - C) ^ 2) = …
    simp only [sum_mul, mul_sum]; congr! 1 with r
    --> r : ℕ;  a✝ : r ∈ range (j + 1)
    --> ⊢ … * ((x - A) ^ r * (A - B) ^ (j - r) * ↑(j.choose r) * rexp (-b * (x - B) ^ 2)) * rexp (-g * (x - C) ^ 2) = …
    linear_combination (j.choose r * (A-B)^(j-r) * (x-A)^i * (x-A)^r) * this
  simp only [e]; rw [integral_finset_sum _ fun _ _ => (moI hp _ _ _).const_mul _, J1, mul_sum]
  --> ⊢ ∑ i_1 ∈ range (j + 1), ∫ (a_1 : ℝ), K * (↑(j.choose i_1) * (A - B) ^ (j - i_1)) * ((a_1 - A) ^ (i + i_1) * rexp (-(a + b + g) * (a_1 - (u + A)) ^ 2)) = ∑ i_1 ∈ range (j + 1), √(π / (a + b + g)) * K * (↑(j.choose i_1) * (A - B) ^ (j - i_1) * mo ((b * (B - A) + g * (C - A)) / (a + b + g)) (1 / (2 * (a + b + g))) (i + i_1))
  congr! 1; rw [integral_const_mul, moE hp, add_sub_cancel_right, ← hu]; /-> a✝ : x✝ ∈ range (j + 1)  ⊢ K * (↑(j.choose x✝) * (A - B) ^ (j - x✝)) * (√(π / (a + b + g)) * mo u (1 / (2 * (a + b + g))) (i + x✝)) = √(π / (a + b + g)) * K * (↑(j.choose x✝) * (A - B) ^ (j - x✝) * mo u (1 / (2 * (a + b + g))) (i + x✝)) -/ ring
def pre (a b g x y z : ℝ) := √(π/(a+b+g))^3 * exp (-(a*b*x+g*(a*y+b*z))/(a+b+g))
def J3 (a : ℝ) (A : Space) (b : ℝ) (B : Space) (g : ℝ) (C : Space) (i j k l m n : ℕ) := pre a b g (d2 A B) (d2 A C) (d2 B C) *
  J1 a (A 0) b (B 0) g (C 0) i l * J1 a (A 1) b (B 1) g (C 1) j m * J1 a (A 2) b (B 2) g (C 2) k n
lemma J3E {a b g : ℝ} (ha : 0 < a) (hb : 0 < b) (hg : 0 ≤ g) (A B C i j k l m n) :
    ∫ x, prim a A i j k x * (exp (-g * d2 x C) * prim b B l m n x) = J3 a A b B g C i j k l m n := by
  have := int3 (fun x => g1 a (A 0) i x * g1 b (B 0) l x * exp (-g*(x-C 0)^2)) (fun x => g1 a (A 1) j x * g1 b (B 1) m x * exp (-g*(x-C 1)^2)) (fun x => g1 a (A 2) k x * g1 b (B 2) n x * exp (-g*(x-C 2)^2))
  simp only [J1E (show 0 < a+b+g by positivity)] at this
  refine Eq.trans ?_ (this.trans ?_)
  --> ⊢ … = ∫ (x : Space), g1 a (A.ofLp 0) i (x.ofLp 0) * g1 b (B.ofLp 0) l (x.ofLp 0) * rexp (-g * (x.ofLp 0 - C.ofLp 0) ^ 2) * (g1 a (A.ofLp 1) j (x.ofLp 1) * g1 b (B.ofLp 1) m (x.ofLp 1) * rexp (-g * (x.ofLp 1 - C.ofLp 1) ^ 2)) * (g1 a (A.ofLp 2) k (x.ofLp 2) * g1 b (B.ofLp 2) n (x.ofLp 2) * rexp (-g * (x.ofLp 2 - C.ofLp 2) ^ 2))
  · congr! 2; simp only [prim_eq ha, prim_eq hb, d2, mul_add, exp_add]; ring
  · rw [J3, pre, show -(a*b*d2 A B+g*(a*d2 A C+b*d2 B C))/(a+b+g) = ∑ d, -(a*b*(A d-B d)^2+g*(a*(A d-C d)^2+b*(B d-C d)^2))/(a+b+g) by simp only [d2, Fin.sum_univ_three]; ring]
    simp only [Fin.sum_univ_three, exp_add]; ring
def cen (a : ℝ) (A : Space) (b : ℝ) (B : Space) : Space := WithLp.toLp 2 fun d => (a * A d + b * B d)/(a+b)
lemma gprod {a b : ℝ} (h : 0 < a+b) (A B x) : exp (-a * d2 x A) * exp (-b * d2 x B) = exp (-(a*b/(a+b)) * d2 A B) * exp (-(a+b) * d2 x (cen a A b B)) := by
  simp only [← exp_add, d2, cen]; congr 1; field_simp; ring
lemma gint {a : ℝ} (h : 0 < a) (A) : ∫ x, exp (-a * d2 x A) = √(π/a)^3 := by
  have e (P) := moE h 0 P 0
  --> e : ∀ (P : ℝ), ∫ (x : ℝ), (x - 0) ^ 0 * rexp (-a * (x - P) ^ 2) = √(π / a) * mo (P - 0) (1 / (2 * a)) 0
  simp only [mo, pow_zero, one_mul, mul_one] at e
  --> e : ∀ (P : ℝ), ∫ (x : ℝ), rexp (-a * (x - P) ^ 2) = √(π / a)
  simp only [d2, mul_add, exp_add]
  --> ⊢ ∫ (x : Space), rexp (-a * (x.ofLp 0 - A.ofLp 0) ^ 2) * rexp (-a * (x.ofLp 1 - A.ofLp 1) ^ 2) * rexp (-a * (x.ofLp 2 - A.ofLp 2) ^ 2) = √(π / a) ^ 3
  rw [int3 (fun x => exp (-a*(x-A 0)^2)) (fun x => exp (-a*(x-A 1)^2)) (fun x => exp (-a*(x-A 2)^2)), e, e, e]; /-> ⊢ √(π / a) * √(π / a) * √(π / a) = √(π / a) ^ 3 -/ ring
lemma gI {a : ℝ} (h : 0 < a) (A) : Integrable fun x => exp (-a * d2 x A) := by simpa only [← ga_eq h] using (ga a A).integrable
lemma gint2 {a b : ℝ} (h : 0 < a+b) (A B) : ∫ x, exp (-a * d2 x A) * exp (-b * d2 x B) = exp (-(a*b/(a+b)) * d2 A B) * √(π/(a+b))^3 := by
  simp only [gprod h, integral_const_mul, gint h]
/-- integrable, with a given integral -/
def HI {X} [MeasureSpace X] (f : X → ℝ) (v : ℝ) : Prop := Integrable f ∧ ∫ x, f x = v
section
variable {X : Type*} [MeasureSpace X] {f g : X → ℝ} {u v : ℝ}
lemma hi (h : Integrable f) : HI f (∫ x, f x) := ⟨h, rfl⟩
lemma HI.add (h : HI f u) (k : HI g v) : HI (fun x => f x + g x) (u+v) := ⟨h.1.add k.1, by rw [integral_add h.1 k.1, h.2, k.2]⟩
lemma HI.sub (h : HI f u) (k : HI g v) : HI (fun x => f x - g x) (u-v) := ⟨h.1.sub k.1, by rw [integral_sub h.1 k.1, h.2, k.2]⟩
lemma HI.mul (h : HI f u) (c : ℝ) : HI (fun x => c * f x) (c*u) := ⟨h.1.const_mul c, by rw [integral_const_mul, h.2]⟩
lemma HI.sum {ι} (s : Finset ι) {f : ι → X → ℝ} {u : ι → ℝ} (h : ∀ i ∈ s, HI (f i) (u i)) : HI (fun x => ∑ i ∈ s, f i x) (∑ i ∈ s, u i) := …  -- left out, as it's much like another proof
lemma HI.cg (h : HI f u) (e : ∀ x, f x = g x) (k : u = v) : HI g v := by rwa [← funext e, ← k]
lemma HI.le (h : HI f u) (k : HI g v) (e : ∀ x, f x ≤ g x) : u ≤ v := h.2 ▸ k.2 ▸ integral_mono h.1 k.1 e
lemma HI.lea (h : HI f u) (k : HI g v) (e : ∀ᵐ x, f x ≤ g x) : u ≤ v := h.2 ▸ k.2 ▸ integral_mono_ae h.1 k.1 e
end
lemma hip (f g : SS) : HI (fun x => f x * g x) (ip f g) := hi (i2 f g)
end Q
end
noncomputable section
open MeasureTheory Finset Real
namespace Q
section meas
variable {X : Type} [MeasureSpace X] [SigmaFinite (volume : Measure X)] {n : ℕ}
lemma consE (p : X × (Fin n → X)) : (MeasurableEquiv.piFinSuccAbove (fun _ => X) 0).symm p = (Fin.cons p.1 p.2 : Fin (n+1) → X) := by
  simp [MeasurableEquiv.piFinSuccAbove, Fin.consEquiv]
lemma consM : Measurable fun p : X × (Fin n → X) => (Fin.cons p.1 p.2 : Fin (n+1) → X) := by
  simp only [← consE]; exact MeasurableEquiv.measurable _
lemma consI (f : (Fin (n+1) → X) → ℝ) : Integrable (fun p : X × (Fin n → X) => f (Fin.cons p.1 p.2)) (volume.prod volume) ↔ Integrable f := by
  simp only [← consE]
  --> ⊢ Integrable (fun p => f ((MeasurableEquiv.piFinSuccAbove (fun x => X) 0).symm p)) (volume.prod volume) ↔ Integrable f volume
  exact (volume_preserving_piFinSuccAbove (fun _ => X) 0).symm.integrable_comp_emb (MeasurableEquiv.measurableEmbedding _)
lemma consP (f : (Fin (n+1) → X) → ℝ) : ∫ p : X × (Fin n → X), f (Fin.cons p.1 p.2) ∂(volume.prod volume) = ∫ x, f x := by
  simp only [← consE]
  --> ⊢ ∫ (p : X × (Fin n → X)), f ((MeasurableEquiv.piFinSuccAbove (fun x => X) 0).symm p) ∂volume.prod volume = ∫ (x : Fin (n + 1) → X), f x
  exact (volume_preserving_piFinSuccAbove (fun _ => X) 0).symm.integral_comp' f
lemma HI.cons {f : (Fin (n+1) → X) → ℝ} {u} (h : HI f u) : HI (fun y => ∫ x, f (Fin.cons x y)) u :=
  ⟨((consI f).2 h.1).integral_prod_right, by rw [← h.2, ← consP f, integral_prod_symm _ ((consI f).2 h.1)]⟩
lemma permE (p : Equiv.Perm (Fin n)) (x : Fin n → X) : (MeasurableEquiv.piCongrLeft (fun _ => X) p).symm x = x ∘ p := rfl
lemma permP (p : Equiv.Perm (Fin n)) (f : (Fin n → X) → ℝ) : ∫ x : Fin n → X, f (x ∘ p) = ∫ x, f x :=
  (volume_measurePreserving_piCongrLeft (fun _ => X) p).symm.integral_comp' f
lemma HI.perm {f : (Fin n → X) → ℝ} {u} (h : HI f u) (p : Equiv.Perm (Fin n)) : HI (fun x : Fin n → X => f (x ∘ p)) u :=
  ⟨((volume_measurePreserving_piCongrLeft (fun _ => X) p).symm.integrable_comp_emb (MeasurableEquiv.measurableEmbedding _)).2 h.1, (permP p f).trans h.2⟩
end meas
instance boolMS : MeasureSpace Bool := ⟨Measure.count⟩
instance : IsFiniteMeasure (volume : Measure Bool) := inferInstanceAs (IsFiniteMeasure Measure.count)
abbrev Z := Bool × Space
def bw (z : Z) : ℝ := ((1 + ‖z.2‖)^2)⁻¹
lemma bwp (z) : 0 < bw z := by unfold bw; /-> ⊢ 0 < ((1 + ‖z.2‖) ^ 2)⁻¹ -/ positivity
lemma bwI : Integrable fun z => bw z * bw z := by
  have := (integrable_one_add_norm (E := Space) (μ := volume) (r := 4) (by simp; norm_num)).comp_snd (volume : Measure Bool)
  --> this : Integrable (fun x => (1 + ‖x.2‖) ^ (-4)) (volume.prod volume)
  refine this.congr (.of_forall fun z => ?_)
  --> z : Bool × Space  ⊢ (fun x => (1 + ‖x.2‖) ^ (-4)) z = (fun z => bw z * bw z) z
  simp only [bw]; rw [rpow_neg (by positivity), ← mul_inv, ← pow_add]; /-> ⊢ ((1 + ‖z.2‖) ^ 4)⁻¹ = ((1 + ‖z.2‖) ^ (2 + 2))⁻¹ -/ norm_cast
variable {n : ℕ}
def sg (p : Equiv.Perm (Fin n)) : ℝ := ((Equiv.Perm.sign p : ℤ) : ℝ)
lemma sg_mul (p q : Equiv.Perm (Fin n)) : sg (p*q) = sg p * sg q := by simp [sg]
lemma sg_sq (p : Equiv.Perm (Fin n)) : sg p * sg p = 1 := by rcases Int.units_eq_one_or (Equiv.Perm.sign p) with h | h <;> simp [sg, h]
lemma sg_sw (i j : Fin n) : sg (Equiv.swap i j) = if i = j then 1 else -1 := by by_cases h : i = j <;> simp [sg, h]
def AS (f : (Fin n → Z) → ℝ) := ∀ (p : Equiv.Perm (Fin n)) z, f (z ∘ p) = sg p * f z
def Gd (n) : Submodule ℝ ((Fin n → Z) → ℝ) where
  carrier := {f | Measurable f ∧ ∃ C, ∀ z, |f z| ≤ C * ∏ i, bw (z i)}
  zero_mem' := ⟨measurable_const, 0, by simp⟩
  add_mem' := fun ⟨a, C, c⟩ ⟨b, D, d⟩ => ⟨a.add b, C+D, fun z => (abs_add_le _ _).trans (by linarith [c z, d z])⟩
  smul_mem' := fun t f ⟨a, C, c⟩ => ⟨a.const_mul t, |t| * C, fun z => by simp only [Pi.smul_apply, smul_eq_mul, abs_mul, mul_assoc]; gcongr; /-> ⊢ |f z| ≤ C * ∏ i, bw (z i) -/ exact c z⟩
def FV (n) : Submodule ℝ ((Fin n → Z) → ℝ) where
  carrier := {f | f ∈ Gd n ∧ AS f}
  zero_mem' := ⟨zero_mem _, by simp [AS]⟩
  add_mem' := fun a b => ⟨add_mem a.1 b.1, fun p z => by simp [a.2 p z, b.2 p z, mul_add]⟩
  smul_mem' := fun t f a => ⟨Submodule.smul_mem _ t a.1, fun p z => by simp [a.2 p z, mul_left_comm]⟩
lemma GdI {f g} (hf : f ∈ Gd n) (hg : g ∈ Gd n) : Integrable fun z => f z * g z := by
  obtain ⟨a, C, c⟩ := hf; obtain ⟨b, D, d⟩ := hg
  --> a : Measurable f;  C : ℝ;  c : ∀ (z : Fin n → Z), |f z| ≤ C * ∏ i, bw (z i);  b : Measurable g;  D : ℝ
  --> d : ∀ (z : Fin n → Z), |g z| ≤ D * ∏ i, bw (z i)
  refine ((Integrable.fintype_prod fun _ : Fin n => bwI).const_mul (C*D)).mono' (a.mul b).aestronglyMeasurable (.of_forall fun z => ?_)
  --> z : Fin n → Z  ⊢ ‖f z * g z‖ ≤ C * D * ∏ i, bw (z i) * bw (z i)
  rw [norm_mul, prod_mul_distrib]
  --> ⊢ ‖f z‖ * ‖g z‖ ≤ C * D * ((∏ x, bw (z x)) * ∏ x, bw (z x))
  exact (mul_le_mul (c z) (d z) (abs_nonneg _) ((abs_nonneg _).trans (c z))).trans (le_of_eq (by ring))
structure Orb where
  f : Z → ℝ
  m : Measurable f
  b : ∃ C, ∀ z, |f z| ≤ C * bw z
lemma Orb.bd (u : Orb) : ∃ K, ∀ (g : Z → ℝ) C, Measurable g → (∀ z, |g z| ≤ C * bw z) → Integrable (fun z => u.f z * g z) ∧ |∫ z, u.f z * g z| ≤ K * C := by
  obtain ⟨D, d⟩ := u.b
  --> D : ℝ;  d : ∀ (z : Z), |u.f z| ≤ D * bw z
  refine ⟨D * ∫ z, bw z * bw z, fun g C m c => ?_⟩
  --> g : Z → ℝ;  C : ℝ;  m : Measurable g;  c : ∀ (z : Z), |g z| ≤ C * bw z
  --> ⊢ Integrable (fun z => u.f z * g z) volume ∧ |∫ (z : Z), u.f z * g z| ≤ (D * ∫ (z : Z), bw z * bw z) * C
  have : ∀ᵐ z : Z, ‖u.f z * g z‖ ≤ D * C * (bw z * bw z) := Filter.Eventually.of_forall fun z => by
    --> z : Z  ⊢ ‖u.f z * g z‖ ≤ D * C * (bw z * bw z)
    rw [norm_mul]; /-> ⊢ ‖u.f z‖ * ‖g z‖ ≤ D * C * (bw z * bw z) -/ exact (mul_le_mul (d z) (c z) (abs_nonneg _) ((abs_nonneg _).trans (d z))).trans (le_of_eq (by ring))
  exact ⟨(bwI.const_mul _).mono' (u.m.mul m).aestronglyMeasurable this, (norm_integral_le_of_norm_le (bwI.const_mul _) this).trans (le_of_eq (by rw [integral_const_mul]; /-> ⊢ D * C * ∫ (a : Z), bw a * bw a = (D * ∫ (z : Z), bw z * bw z) * C -/ ring))⟩
def an0 (u : Orb) (f : (Fin (n+1) → Z) → ℝ) (y : Fin n → Z) := ∫ z, u.f z * f (Fin.cons z y)
lemma anG (u : Orb) {f} (hf : f ∈ Gd (n+1)) : (∀ y, Integrable fun z => u.f z * f (Fin.cons z y)) ∧ an0 u f ∈ Gd n := by
  obtain ⟨a, C, c⟩ := hf; obtain ⟨K, k⟩ := u.bd
  --> a : Measurable f;  C : ℝ;  c : ∀ (z : Fin (n + 1) → Z), |f z| ≤ C * ∏ i, bw (z i);  K : ℝ
  --> k : ∀ (g : Z → ℝ) (C : ℝ), Measurable g → (∀ (z : Z), |g z| ≤ C * bw z) → Integrable (fun z => u.f z * g z) volume ∧ |∫ (z : Z), u.f z * g z| ≤ K * C
  have (y : Fin n → Z) := k (fun z => f (Fin.cons z y)) (C * ∏ i, bw (y i)) (a.comp (consM.comp measurable_prodMk_right)) fun z => (c _).trans (le_of_eq (by simp [Fin.prod_univ_succ]; /-> y : Fin n → Z;  z : Z  ⊢ C * (bw z * ∏ x, bw (y x)) = (C * ∏ x, bw (y x)) * bw z -/ ring))
  --> this : ∀ (y : Fin n → Z), Integrable (fun z => u.f z * f (Fin.cons z y)) volume ∧ |∫ (z : Z), u.f z * f (Fin.cons z y)| ≤ K * (C * ∏ i, bw (y i))
  exact ⟨fun y => (this y).1, (((u.m.comp measurable_fst).mul (a.comp consM)).stronglyMeasurable.integral_prod_left').measurable, K*C, fun y => by rw [mul_assoc]; /-> y : Fin n → Z  ⊢ |an0 u f y| ≤ K * (C * ∏ i, bw (y i)) -/ exact (this y).2⟩
lemma anA (u : Orb) {f : (Fin (n+1) → Z) → ℝ} (h : AS f) : AS (an0 u f) := fun p y => by
  --> ⊢ an0 u f (y ∘ ⇑p) = sg p * an0 u f y
  simp only [an0, ← integral_const_mul]; congr 1; funext z
  --> z : Z  ⊢ u.f z * f (Fin.cons z (y ∘ ⇑p)) = sg p * (u.f z * f (Fin.cons z y))
  have : (Fin.cons z (y ∘ p) : Fin (n+1) → Z) = Fin.cons z y ∘ Equiv.Perm.decomposeFin.symm (0, p) := by
    funext i; /-> i : Fin (n + 1)  ⊢ Fin.cons z (y ∘ ⇑p) i = (Fin.cons z y ∘ ⇑(Equiv.Perm.decomposeFin.symm (0, p))) i -/ cases i using Fin.cases <;> simp
  rw [this, h]; simp [sg]; /-> ⊢ u.f z * (↑↑(Equiv.Perm.sign p) * f (Fin.cons z y)) = ↑↑(Equiv.Perm.sign p) * (u.f z * f (Fin.cons z y)) -/ ring
def an (u : Orb) : FV (n+1) →ₗ[ℝ] FV n where
  toFun f := ⟨an0 u f.1, (anG u f.2.1).2, anA u f.2.2⟩
  map_add' f g := by ext y; /-> y : Fin n → Z  ⊢ ↑⟨an0 u ↑(f + g), ⋯⟩ y = ↑(⟨an0 u ↑f, ⋯⟩ + ⟨an0 u ↑g, ⋯⟩) y -/ simp [an0, mul_add, integral_add ((anG u f.2.1).1 y) ((anG u g.2.1).1 y)]
  map_smul' c f := by ext y; /-> y : Fin n → Z  ⊢ ↑⟨an0 u ↑(c • f), ⋯⟩ y = ↑((RingHom.id ℝ) c • ⟨an0 u ↑f, ⋯⟩) y -/ simp [an0, mul_left_comm _ c, integral_const_mul]
def tn (u : Orb) (f : (Fin n → Z) → ℝ) (z : Fin (n+1) → Z) := u.f (z 0) * f fun i => z i.succ
def cr0 (u : Orb) (f : (Fin n → Z) → ℝ) (z : Fin (n+1) → Z) := ∑ i, sg (Equiv.swap 0 i) * tn u f (z ∘ Equiv.swap 0 i)
lemma tnG (u : Orb) {f} (hf : f ∈ Gd n) (p : Equiv.Perm (Fin (n+1))) : (fun z => tn u f (z ∘ p)) ∈ Gd (n+1) := by
  obtain ⟨a, C, c⟩ := hf; obtain ⟨D, d⟩ := u.b; have := u.m
  --> a : Measurable f;  C : ℝ;  c : ∀ (z : Fin n → Z), |f z| ≤ C * ∏ i, bw (z i);  D : ℝ
  --> d : ∀ (z : Z), |u.f z| ≤ D * bw z;  this : Measurable u.f
  refine ⟨by simp only [tn, Function.comp]; fun_prop, D*C, fun z => ?_⟩
  --> z : Fin (n + 1) → Z  ⊢ |(fun z => tn u f (z ∘ ⇑p)) z| ≤ D * C * ∏ i, bw (z i)
  simp only [tn]
  --> ⊢ |u.f ((z ∘ ⇑p) 0) * f fun i => (z ∘ ⇑p) i.succ| ≤ D * C * ∏ i, bw (z i)
  rw [abs_mul, ← Equiv.prod_comp p, Fin.prod_univ_succ]
  --> ⊢ |u.f ((z ∘ ⇑p) 0)| * |f fun i => (z ∘ ⇑p) i.succ| ≤ D * C * (bw (z (p 0)) * ∏ i, bw (z (p i.succ)))
  exact (mul_le_mul (d _) (c _) (abs_nonneg _) ((abs_nonneg _).trans (d _))).trans (le_of_eq (by simp; /-> ⊢ D * bw (z (p 0)) * (C * ∏ x, bw (z (p x.succ))) = D * C * (bw (z (p 0)) * ∏ i, bw (z (p i.succ))) -/ ring))
lemma altA (F : (Fin n → Z) → ℝ) : AS fun z => ∑ p : Equiv.Perm (Fin n), sg p * F (z ∘ p) := fun q z => by
  --> ⊢ (fun z => ∑ p, sg p * F (z ∘ ⇑p)) (z ∘ ⇑q) = sg q * (fun z => ∑ p, sg p * F (z ∘ ⇑p)) z
  simp only; rw [← Equiv.sum_comp (Equiv.mulLeft q) (fun p => sg p * F (z ∘ p)), mul_sum]
  --> ⊢ ∑ p, sg p * F ((z ∘ ⇑q) ∘ ⇑p) = ∑ i, sg q * (sg ((Equiv.mulLeft q) i) * F (z ∘ ⇑((Equiv.mulLeft q) i)))
  congr! 1; /-> a✝ : x✝ ∈ univ  ⊢ sg x✝ * F ((z ∘ ⇑q) ∘ ⇑x✝) = sg q * (sg ((Equiv.mulLeft q) x✝) * F (z ∘ ⇑((Equiv.mulLeft q) x✝))) -/ simp [sg_mul, ← mul_assoc, sg_sq, Function.comp_assoc]
lemma crA (u : Orb) {f : (Fin n → Z) → ℝ} (h : AS f) : AS (cr0 u f) := by
  have e (z : Fin (n+1) → Z) : ∑ p : Equiv.Perm (Fin (n+1)), sg p * tn u f (z ∘ p) = Fintype.card (Equiv.Perm (Fin n)) * cr0 u f z := by
    rw [← Equiv.sum_comp Equiv.Perm.decomposeFin.symm, Fintype.sum_prod_type, cr0, mul_sum]
    --> ⊢ ∑ x, ∑ y, sg (Equiv.Perm.decomposeFin.symm (x, y)) * tn u f (z ∘ ⇑(Equiv.Perm.decomposeFin.symm (x, y))) = ∑ i, … * (sg (Equiv.swap 0 i) * tn u f (z ∘ ⇑(Equiv.swap 0 i)))
    congr! 1 with i
    --> i : Fin n.succ;  a✝ : i ∈ univ
    --> ⊢ ∑ y, sg (Equiv.Perm.decomposeFin.symm (i, y)) * tn u f (z ∘ ⇑(Equiv.Perm.decomposeFin.symm (i, y))) = …
    rw [← nsmul_eq_mul, ← card_univ, ← sum_const]; congr! 1 with p
    --> p : Equiv.Perm (Fin n);  a✝ : p ∈ univ
    --> ⊢ sg (Equiv.Perm.decomposeFin.symm (i, p)) * tn u f (z ∘ ⇑(Equiv.Perm.decomposeFin.symm (i, p))) = sg (Equiv.swap 0 i) * tn u f (z ∘ ⇑(Equiv.swap 0 i))
    have := h p fun j => z (Equiv.swap 0 i j.succ)
    --> this : f ((fun j => z ((Equiv.swap 0 i) j.succ)) ∘ ⇑p) = sg p * f fun j => z ((Equiv.swap 0 i) j.succ)
    have s : sg (Equiv.Perm.decomposeFin.symm (i, p)) = sg (Equiv.swap 0 i) * sg p := by
      by_cases k : i = 0 <;> simp [sg, k, eq_comm (a := (0 : Fin (n+1)))]
    simp only [Function.comp_def] at this
    --> this : (f fun x => z ((Equiv.swap 0 i) (p x).succ)) = sg p * f fun j => z ((Equiv.swap 0 i) j.succ)
    simp [tn, this, s]
    --> ⊢ sg (Equiv.swap 0 i) * sg p * (u.f (z i) * (sg p * f fun j => z ((Equiv.swap 0 i) j.succ))) = sg (Equiv.swap 0 i) * (u.f (z i) * f fun i_1 => z ((Equiv.swap 0 i) i_1.succ))
    linear_combination (sg (Equiv.swap 0 i) * u.f (z i) * f fun j => z (Equiv.swap 0 i j.succ)) * sg_sq p
  intro q z
  --> q : Equiv.Perm (Fin (n + 1));  z : Fin (n + 1) → Z  ⊢ cr0 u f (z ∘ ⇑q) = sg q * cr0 u f z
  have := altA (tn u f) q z
  --> this : (fun z => ∑ p, sg p * tn u f (z ∘ ⇑p)) (z ∘ ⇑q) = sg q * (fun z => ∑ p, sg p * tn u f (z ∘ ⇑p)) z
  simp only [e] at this
  --> this : ↑(Fintype.card (Equiv.Perm (Fin n))) * cr0 u f (z ∘ ⇑q) = sg q * (↑(Fintype.card (Equiv.Perm (Fin n))) * cr0 u f z)
  exact mul_left_cancel₀ (Nat.cast_ne_zero.2 Fintype.card_ne_zero) (this.trans (mul_left_comm _ _ _))
def cr (u : Orb) (f : FV n) : FV (n+1) := ⟨cr0 u f.1, by
  --> ⊢ cr0 u ↑f ∈ Gd (n + 1)
  convert Submodule.sum_mem (Gd (n+1)) (t := univ) fun i _ => Submodule.smul_mem _ (sg (Equiv.swap 0 i)) (tnG u f.2.1 (Equiv.swap 0 i)) using 1
  --> ⊢ cr0 u ↑f = ∑ i, sg (Equiv.swap 0 i) • fun z => tn u (↑f) (z ∘ ⇑(Equiv.swap 0 i))
  funext z; simp [cr0], crA u f.2.2⟩
def fp : FV n →ₗ[ℝ] FV n →ₗ[ℝ] ℝ := LinearMap.mk₂ ℝ (fun f g => (∫ x, f.1 x * g.1 x) / n.factorial)
  (fun f g h => by simp [add_mul, integral_add (GdI f.2.1 h.2.1) (GdI g.2.1 h.2.1), add_div])
  (fun c f g => by simp [mul_assoc, integral_const_mul, mul_div_assoc])
  (fun f g h => by simp [mul_add, integral_add (GdI f.2.1 g.2.1) (GdI f.2.1 h.2.1), add_div])
  (fun c f g => by simp [mul_left_comm _ c, integral_const_mul, mul_div_assoc])
lemma fp_eq (f g : FV n) : fp f g = (∫ x, f.1 x * g.1 x) / n.factorial := rfl
lemma fpB : PB (fp (n := n)) := ⟨fun f g => by simp [fp_eq, mul_comm], fun f => div_nonneg (integral_nonneg fun x => mul_self_nonneg _) (by positivity)⟩
lemma adj (u) (f : FV n) (g) : fp (cr u f) g = fp f (an u g) := by
  have h : HI (fun z => tn u f.1 z * g.1 z) _ := hi (GdI (tnG u f.2.1 1) g.2.1)
  --> h : HI (fun z => tn u (↑f) z * ↑g z) (∫ (x : Fin (n + 1) → Z), tn u (↑f) x * ↑g x)
  have a := (HI.sum univ fun (i : Fin (n+1)) _ => h.perm (Equiv.swap 0 i)).cg (g := fun z => (cr u f).1 z * g.1 z) (fun z => by
    --> z : Fin (n + 1) → Z
    --> ⊢ ∑ i, tn u (↑f) (z ∘ ⇑(Equiv.swap 0 i)) * ↑g (z ∘ ⇑(Equiv.swap 0 i)) = ↑(cr u f) z * ↑g z
    simp only [cr, cr0, sum_mul, g.2.2 _ z]; congr! 1; ring) rfl
  --> a : HI (fun z => ↑(cr u f) z * ↑g z) (∑ i, ∫ (x : Fin (n + 1) → Z), tn u (↑f) x * ↑g x)
  have b := h.cons.cg (g := fun y => f.1 y * (an u g).1 y) (fun y => by
    --> y : Fin n → Z  ⊢ ∫ (x : Z), tn u (↑f) (Fin.cons x y) * ↑g (Fin.cons x y) = ↑f y * ↑((an u) g) y
    show _ = _ * ∫ z, _
    --> ⊢ ∫ (x : Z), tn u (↑f) (Fin.cons x y) * ↑g (Fin.cons x y) = ↑f y * ∫ (z : Z), u.f z * ↑g (Fin.cons z y)
    rw [← integral_const_mul]; congr! 2; simp [tn]; ring) rfl
  --> b : HI (fun y => ↑f y * ↑((an u) g) y) (∫ (x : Fin (n + 1) → Z), tn u (↑f) x * ↑g x)
  rw [fp_eq, fp_eq, a.2, b.2]; simp [Nat.factorial_succ]; /-> ⊢ ((↑n + 1) * ∫ (x : Fin (n + 1) → Z), tn u (↑f) x * ↑g x) / ((↑n + 1) * ↑n.factorial) = (∫ (x : Fin (n + 1) → Z), tn u (↑f) x * ↑g x) / ↑n.factorial -/ field_simp
def oo (u v : Orb) := ∫ z, u.f z * v.f z
lemma car (u v) (f : FV (n+1)) : an v (cr u f) = oo v u • f - cr u (an v f) := by
  ext y
  --> y : Fin (n + 1) → Z  ⊢ ↑((an v) (cr u f)) y = ↑(oo v u • f - cr u ((an v) f)) y
  obtain ⟨K, k⟩ := v.bd; obtain ⟨C, c⟩ := u.b
  --> K : ℝ
  --> k : ∀ (g : Z → ℝ) (C : ℝ), Measurable g → (∀ (z : Z), |g z| ≤ C * bw z) → Integrable (fun z => v.f z * g z) volume ∧ |∫ (z : Z), v.f z * g z| ≤ K * C
  --> C : ℝ;  c : ∀ (z : Z), |u.f z| ≤ C * bw z
  have a := ((hi (k _ C u.m c).1).mul (f.1 y)).sub (HI.sum univ fun (j : Fin (n+1)) _ => ((hi ((anG v f.2.1).1 fun i => y (Equiv.swap 0 j i.succ))).mul (u.f (y (Equiv.swap 0 j 0)))).mul (sg (Equiv.swap 0 j)))
  --> a : HI (fun x => ↑f y * (v.f x * u.f x) - ∑ i, sg (Equiv.swap 0 i) * (u.f (y ((Equiv.swap 0 i) 0)) * (v.f x * ↑f (Fin.cons x fun i_1 => y ((Equiv.swap 0 i) i_1.succ))))) ((↑f y * ∫ (x : Z), v.f x * u.f x) - ∑ i, sg (Equiv.swap 0 i) * (u.f (y ((Equiv.swap 0 i) 0)) * ∫ (x : Z), v.f x * ↑f (Fin.cons x fun i_1 => y ((Equiv.swap 0 i) i_1.succ))))
  refine (a.cg (fun z => ?_) (by rw [mul_comm (f.1 y)]; rfl)).2
  --> z : Z
  --> ⊢ ↑f y * (v.f z * u.f z) - ∑ i, sg (Equiv.swap 0 i) * (u.f (y ((Equiv.swap 0 i) 0)) * (v.f z * ↑f (Fin.cons z fun i_1 => y ((Equiv.swap 0 i) i_1.succ)))) = v.f z * ↑(cr u f) (Fin.cons z y)
  rw [show (cr u f).1 = cr0 u f.1 from rfl, cr0]
  --> ⊢ … = v.f z * ∑ i, sg (Equiv.swap 0 i) * tn u (↑f) (Fin.cons z y ∘ ⇑(Equiv.swap 0 i))
  conv_rhs => rw [Fin.sum_univ_succ, mul_add, mul_sum]
  --> ⊢ … = v.f z * (sg (Equiv.swap 0 0) * tn u (↑f) (Fin.cons z y ∘ ⇑(Equiv.swap 0 0))) + ∑ i, v.f z * (sg (Equiv.swap 0 i.succ) * tn u (↑f) (Fin.cons z y ∘ ⇑(Equiv.swap 0 i.succ)))
  rw [sub_eq_add_neg, ← sum_neg_distrib]; congr 1
  --> ⊢ ↑f y * (v.f z * u.f z) = v.f z * (sg (Equiv.swap 0 0) * tn u (↑f) (Fin.cons z y ∘ ⇑(Equiv.swap 0 0)))
  · simp [tn, sg]; /-> ⊢ ↑f y * (v.f z * u.f z) = v.f z * (u.f z * ↑f fun i => y i) -/ ring
  --> ⊢ ∑ x, -(sg (Equiv.swap 0 x) * (u.f (y ((Equiv.swap 0 x) 0)) * (v.f z * ↑f (Fin.cons z fun i => y ((Equiv.swap 0 x) i.succ))))) = …
  congr! 1 with j
  --> j : Fin (n + 1);  a✝ : j ∈ univ
  --> ⊢ -(sg (Equiv.swap 0 j) * (u.f (y ((Equiv.swap 0 j) 0)) * (v.f z * ↑f (Fin.cons z fun i => y ((Equiv.swap 0 j) i.succ))))) = v.f z * (sg (Equiv.swap 0 j.succ) * tn u (↑f) (Fin.cons z y ∘ ⇑(Equiv.swap 0 j.succ)))
  have : (fun i : Fin (n+1) => (Fin.cons z y : Fin (n+2) → Z) (Equiv.swap 0 j.succ i.succ)) = (Fin.cons z (fun i => y (Equiv.swap 0 j i.succ)) : Fin (n+1) → Z) ∘ Equiv.swap 0 j := by
    funext i
    --> i : Fin (n + 1)  ⊢ … = (… ∘ ⇑(Equiv.swap 0 j)) i
    obtain ⟨i, rfl⟩ := (Equiv.swap 0 j).surjective i
    --> ⊢ Fin.cons z y ((Equiv.swap 0 j.succ) ((Equiv.swap 0 j) i).succ) = … ((Equiv.swap 0 j) i)
    cases i using Fin.cases with
    --> ⊢ Fin.cons z y ((Equiv.swap 0 j.succ) ((Equiv.swap 0 j) 0).succ) = … ((Equiv.swap 0 j) 0)
    | zero => simp
    | succ i =>
      --> i : Fin n
      --> ⊢ Fin.cons z y ((Equiv.swap 0 j.succ) ((Equiv.swap 0 j) i.succ).succ) = … ((Equiv.swap 0 j) i.succ)
      rw [Equiv.swap_apply_of_ne_of_ne (Fin.succ_ne_zero _) (by simp [Equiv.swap_apply_eq_iff])]; /-> ⊢ Fin.cons z y ((Equiv.swap 0 j) i.succ).succ = … -/ simp
  simp only [tn, Function.comp_apply]
  --> ⊢ … = v.f z * (sg (Equiv.swap 0 j.succ) * (u.f (Fin.cons z y ((Equiv.swap 0 j.succ) 0)) * ↑f fun i => Fin.cons z y ((Equiv.swap 0 j.succ) i.succ)))
  rw [this, f.2.2, sg_sw 0 j.succ, if_neg (Fin.succ_ne_zero _).symm]; simp; /-> ⊢ sg (Equiv.swap 0 j) * (u.f (y j) * …) = v.f z * (u.f (y j) * (sg (Equiv.swap 0 j) * ↑f (Fin.cons z fun i => y ((Equiv.swap 0 j) i.succ)))) -/ ring
lemma anan (u v) (f : FV (n+2)) : ∀ g, fp g (an u (an v f) + an v (an u f)) = 0 := by
  have k (u v) (g : FV n) : HI (fun z => tn v (tn u g.1) z * f.1 z) (∫ y, g.1 y * (an u (an v f)).1 y) := by
    have h : HI (fun z => tn v (tn u g.1) z * f.1 z) _ := hi (GdI (tnG v (tnG u g.2.1 1) 1) f.2.1)
    --> h : HI (fun z => tn v (tn u ↑g) z * ↑f z) (∫ (x : Fin (n + 1 + 1) → Z), tn v (tn u ↑g) x * ↑f x)
    refine h.cg (fun _ => rfl) (h.cons.cons.cg (fun y => ?_) rfl).2.symm
    --> y : Fin n → Z
    --> ⊢ ∫ (x : Z) (x_1 : Z), tn v (tn u ↑g) (Fin.cons x_1 (Fin.cons x y)) * ↑f (Fin.cons x_1 (Fin.cons x y)) = ↑g y * ↑((an u) ((an v) f)) y
    show _ = _ * ∫ z, _ * ∫ w, _
    --> ⊢ … = ↑g y * ∫ (z : Z), u.f z * ∫ (w : Z), v.f w * ↑f (Fin.cons w (Fin.cons z y))
    simp only [← integral_const_mul]; congr! 4; simp [tn]; /-> x✝¹ x✝ : Z  ⊢ v.f x✝ * (u.f x✝¹ * ↑g fun i => y i) * ↑f (Fin.cons x✝ (Fin.cons x✝¹ y)) = ↑g y * (u.f x✝¹ * (v.f x✝ * ↑f (Fin.cons x✝ (Fin.cons x✝¹ y)))) -/ ring
  have z (g : FV n) : fp g (an u (an v f) + an v (an u f)) = 0 := by
    have := ((((k u v g).perm (Equiv.swap 0 1)).add (k v u g)).cg (g := fun _ => 0) (fun z => by
      --> z : Fin (n + 1 + 1) → Z
      --> ⊢ tn v (tn u ↑g) (z ∘ ⇑(Equiv.swap 0 1)) * ↑f (z ∘ ⇑(Equiv.swap 0 1)) + tn u (tn v ↑g) z * ↑f z = 0
      have (i : Fin n) : Equiv.swap (0 : Fin (n+2)) 1 i.succ.succ = i.succ.succ := Equiv.swap_apply_of_ne_of_ne (Fin.succ_ne_zero _) (Fin.succ_succ_ne_one _)
      rw [f.2.2]; simp [tn, sg, this]; ring) rfl).2
    --> this : ∫ (x : Fin (n + 1 + 1) → Z), (fun x => 0) x = (∫ (y : Fin n → Z), ↑g y * ↑((an u) ((an v) f)) y) + ∫ (y : Fin n → Z), ↑g y * ↑((an v) ((an u) f)) y
    rw [map_add, fp_eq, fp_eq, ← add_div, ← this]; /-> ⊢ (∫ (x : Fin (n + 1 + 1) → Z), (fun x => 0) x) / ↑n.factorial = 0 -/ simp
  exact z
lemma crcr (u v) (f g : FV (n+1)) : fp (cr u f) (cr v g) = oo u v * fp f g - fp (an v f) (an u g) := by
  rw [adj, car, map_sub, map_smul, fpB.sy f (cr _ _), adj, fpB.sy (an u g)]; /-> ⊢ oo u v • (fp f) g - (fp ((an v) f)) ((an u) g) = oo u v * (fp f) g - (fp ((an v) f)) ((an u) g) -/ rfl
lemma anle (u) (f : FV (n+1)) : fp (an u f) (an u f) ≤ oo u u * fp f f := by linarith [crcr u u f f, fpB.nn (cr u f)]
def so (u : SS) (s : Bool) : Orb where
  f z := if z.1 = s then u z.2 else 0
  m := Measurable.ite (measurable_fst (measurableSet_singleton s)) (u.continuous.measurable.comp measurable_snd) measurable_const
  b := by
    --> ⊢ ∃ C, ∀ (z : Z), |if z.1 = s then u z.2 else 0| ≤ C * bw z
    obtain ⟨C, h⟩ : ∃ C, ∀ x, (1 + ‖x‖)^2 * ‖iteratedFDeriv ℝ 0 u x‖ ≤ C := ⟨_, SchwartzMap.one_add_le_sup_seminorm_apply (𝕜 := ℝ) (m := (2,0)) le_rfl le_rfl u⟩
    refine ⟨C, fun z => le_trans (b := |u z.2|) (by split_ifs <;> simp) ?_⟩
    --> z : Z  ⊢ |u z.2| ≤ C * bw z
    rw [bw, le_mul_inv_iff₀ (by positivity), mul_comm]; /-> ⊢ (1 + ‖z.2‖) ^ 2 * |u z.2| ≤ C -/ simpa using h z.2
lemma so_int (u s) (g : Z → ℝ) : ∫ z, (so u s).f z * g z = ∫ x, u x * g (s, x) := by
  have := integral_prod_mul (μ := volume) (ν := volume) (fun t : Bool => if t = s then (1:ℝ) else 0) (fun x => u x * g (s, x))
  --> this : ∫ (z : Bool × Space), (if z.1 = s then 1 else 0) * (u z.2 * g (s, z.2)) ∂volume.prod volume = (∫ (x : Bool), if x = s then 1 else 0) * ∫ (y : Space), u y * g (s, y)
  have e : ∫ t : Bool, (if t = s then (1:ℝ) else 0) = 1 := by
    show ∫ t, _ ∂Measure.count = _
    --> ⊢ ∫ (t : Bool), if t = s then 1 else 0 ∂Measure.count = 1
    rw [integral_count]; /-> ⊢ (∑ a, if a = s then 1 else 0) = 1 -/ simp
  rw [e, one_mul] at this; rw [← this]
  --> this : … = ∫ (y : Space), u y * g (s, y)
  --> ⊢ ∫ (z : Z), (so u s).f z * g z = ∫ (z : Bool × Space), (if z.1 = s then 1 else 0) * (u z.2 * g (s, z.2)) ∂volume.prod volume
  congr 1; ext ⟨t, x⟩; /-> t : Bool;  x : Space  ⊢ (so u s).f (t, x) * g (t, x) = (if (t, x).1 = s then 1 else 0) * (u (t, x).2 * g (s, (t, x).2)) -/ by_cases h : t = s <;> simp [so, h]
lemma oo_so (u v s t) : oo (so u s) (so v t) = if s = t then ip u v else 0 := by
  rw [oo, so_int]; /-> ⊢ ∫ (x : Space), u x * (so v t).f (s, x) = if s = t then (ip u) v else 0 -/ by_cases h : s = t <;> simp [so, h, ip_eq]
def gam (f : FV (n+1)) (u v : SS) := ∑ s, fp (an (so u s) f) (an (so v s) f)
def Gam (f : FV (n+2)) (p q r s : SS) := ∑ a, ∑ b, fp (an (so q b) (an (so p a) f)) (an (so s b) (an (so r a) f))
lemma an_so (u s) (f : FV (n+1)) (y) : (an (so u s) f).1 y = ∫ x, u x * f.1 (Fin.cons (s,x) y) := so_int u s _
lemma an_lc (m c u s) (f : FV (n+1)) : an (so (lc m c u) s) f = lc m c fun i => an (so (u i) s) f := by
  ext y
  --> y : Fin n → Z  ⊢ ↑((an (so (lc m c u) s)) f) y = ↑(lc m c fun i => (an (so (u i) s)) f) y
  refine ((HI.sum (range m) fun i _ => (hi ((anG (so (u i) s) f.2.1).1 y)).mul (c i)).cg (fun z => ?_) ?_).2
  --> z : Z
  --> ⊢ ∑ i ∈ range m, c i * ((so (u i) s).f z * ↑f (Fin.cons z y)) = (so (lc m c u) s).f z * ↑f (Fin.cons z y)
  · by_cases h : z.1 = s <;> simp [so, h, lc, sum_mul, mul_assoc]
  --> ⊢ ∑ i ∈ range m, c i * ∫ (x : Z), (so (u i) s).f x * ↑f (Fin.cons x y) = …
  · simp [lc]; /-> ⊢ … = ∑ x ∈ range m, c x * ↑((an (so (u x) s)) f) y -/ rfl
lemma gam_lc (m c) (u : ℕ → SS) (f : FV (n+1)) : qf m (fun i j => gam f (u i) (u j)) c ≤ 2 * qf m (fun i j => ip (u i) (u j)) c * fp f f := by
  have h (s) := anle (so (lc m c u) s) f
  --> h : ∀ (s : Bool), (fp ((an (so (lc m c u) s)) f)) ((an (so (lc m c u) s)) f) ≤ oo (so (lc m c u) s) (so (lc m c u) s) * (fp f) f
  simp only [an_lc, oo_so, lcq, if_true] at h
  --> h : ∀ (s : Bool), qf m (fun i j => (fp ((an (so (u i) s)) f)) ((an (so (u j) s)) f)) c ≤ qf m (fun i j => (ip (u i)) (u j)) c * (fp f) f
  simp only [gam, Fintype.sum_bool, qf_add]; /-> ⊢ qf m (fun i j => (fp ((an (so (u i) true)) f)) ((an (so (u j) true)) f)) c + qf m (fun i j => (fp ((an (so (u i) false)) f)) ((an (so (u j) false)) f)) c ≤ … -/ linarith [h true, h false]
lemma gam_lc2 (m c d u) (f : FV (n+1)) : gam f (lc m c u) (lc m d u) = ∑ i ∈ range m, ∑ j ∈ range m, c i * (d j * gam f (u i) (u j)) := by
  simp only [gam, an_lc, lcl]; /-> ⊢ ∑ x, ∑ i ∈ range m, c i * (fp ((an (so (u i) x)) f)) (lc m d fun i => (an (so (u i) x)) f) = ∑ i ∈ range m, ∑ j ∈ range m, c i * (d j * ∑ s, (fp ((an (so (u i) s)) f)) ((an (so (u j) s)) f)) -/ simp only [lcr, Fintype.sum_bool, mul_sum, mul_add, sum_add_distrib]

def PK {ι} (K : ι → ι → ℝ) := (Matrix.of K).PosSemidef
lemma PB.pk {V ι} [AddCommGroup V] [Module ℝ V] {B : V →ₗ[ℝ] V →ₗ[ℝ] ℝ} (h : PB B) (v : ι → V) : PK fun i j => B (v i) (v j) := by
  refine ⟨by ext i j; simp [h.sy (v i)], fun x => ?_⟩
  --> x : ι →₀ ℝ
  --> ⊢ 0 ≤ x.sum fun i xi => x.sum fun j xj => star xi * Matrix.of (fun i j => (B (v i)) (v j)) i j * xj
  refine (h.nn (∑ i ∈ x.support, x i • v i)).trans (le_of_eq ?_)
  --> ⊢ (B (∑ i ∈ x.support, x i • v i)) (∑ i ∈ x.support, x i • v i) = …
  simp [Finsupp.sum, mul_sum]; congr! 2; rw [h.sy]; /-> x✝¹ : ι;  a✝¹ : x✝¹ ∈ x.support;  x✝ : ι;  a✝ : x✝ ∈ x.support  ⊢ x x✝¹ * (x x✝ * (B (v x✝¹)) (v x✝)) = x x✝¹ * (B (v x✝¹)) (v x✝) * x x✝ -/ ring
lemma PK.add {ι} {K L : ι → ι → ℝ} (h : PK K) (k : PK L) : PK fun i j => K i j + L i j := Matrix.PosSemidef.add h k
lemma PK.mul {ι} {K L : ι → ι → ℝ} (h : PK K) (k : PK L) : PK fun i j => K i j * L i j := Matrix.PosSemidef.hadamard h k
lemma PK.cg {ι} {K L : ι → ι → ℝ} (h : PK K) (k : ∀ i j, K i j = L i j) : PK L := by rwa [← funext₂ k]
lemma PK.one {ι} (v : ι → ℝ) : PK fun i j => v i * v j := PB.pk (B := LinearMap.mul ℝ ℝ) ⟨mul_comm, mul_self_nonneg⟩ v
lemma PK.sum {ι κ} (s : Finset κ) {K : κ → ι → ι → ℝ} (h : ∀ k ∈ s, PK (K k)) : PK fun i j => ∑ k ∈ s, K k i j := by
  unfold PK; convert Matrix.posSemidef_sum s h; ext i j; /-> i j : ι  ⊢ Matrix.of (fun i j => ∑ k ∈ s, K k i j) i j = (∑ i ∈ s, Matrix.of (K i)) i j -/ simp [Matrix.sum_apply]
lemma PK.nn {ι} {K : ι → ι → ℝ} (h : PK K) (s : Finset ι) : 0 ≤ ∑ i ∈ s, ∑ j ∈ s, K i j := by
  have := (Matrix.PosSemidef.submatrix h (fun i : s => i.1)).dotProduct_mulVec_nonneg 1
  --> this : 0 ≤ star 1 ⬝ᵥ ((Matrix.of K).submatrix (fun i => ↑i) fun i => ↑i).mulVec 1
  simp only [← sum_coe_sort s]
  --> ⊢ 0 ≤ ∑ i, ∑ i_1, K ↑i ↑i_1
  simpa [dotProduct, Matrix.mulVec] using this
lemma PK.of {ι} {m M} (h : ∀ x, 0 ≤ qf m M x) (s : ∀ i j, M i j = M j i) (f : ι → ℕ) (hf : ∀ i, f i < m) : PK fun i j => M (f i) (f j) := by
  have : (Matrix.of fun i j : Fin m => M i j).PosSemidef := .of_dotProduct_mulVec_nonneg (by ext i j; simp [s i]) fun x => by
    --> x : Fin m → ℝ  ⊢ 0 ≤ star x ⬝ᵥ (Matrix.of fun i j => M ↑i ↑j).mulVec x
    simpa [qf, sum_range, dotProduct, Matrix.mulVec, mul_sum, mul_assoc] using h fun i => if h : i < m then x ⟨i,h⟩ else 0
  exact this.submatrix fun i => (⟨f i, hf i⟩ : Fin m)
abbrev T4 := ℕ → ℕ → ℕ → ℕ → ℝ
def P4 (F : T4) := PK fun i j : ℕ × ℕ => F i.1 i.2 j.1 j.2
def S4 (M : ℕ) (F : T4) := ∑ p ∈ range M, ∑ q ∈ range M, ∑ r ∈ range M, ∑ s ∈ range M, F p q r s
lemma P4.nn {F G} (h : P4 F) (k : P4 G) (M) : 0 ≤ S4 M fun p q r s => F p q r s * G p q r s := by
  simpa only [sum_product, S4] using (PK.mul h k).nn (range M ×ˢ range M)
lemma s12 (M) (F : T4) : S4 M F = S4 M fun p q r s => F q p r s := sum_comm
lemma s23 (M) (F : T4) : S4 M F = S4 M fun p q r s => F p r q s := sum_congr rfl fun _ _ => sum_comm
lemma s34 (M) (F : T4) : S4 M F = S4 M fun p q r s => F p q s r := sum_congr rfl fun _ _ => sum_congr rfl fun _ _ => sum_comm
lemma S4_add (M) (F G : T4) : S4 M F + S4 M G = S4 M fun p q r s => F p q r s + G p q r s := by simp only [S4, sum_add_distrib]
lemma EE (f : FV (n+2)) (p q r s) : fp (cr p (an q f)) (cr r (an s f)) = oo p r * fp (an q f) (an s f) - fp (an r (an q f)) (an p (an s f)) := crcr ..
lemma GamX (f : FV (n+2)) (p q r s) : Gam f p q r s = -∑ a, ∑ b, fp (an (so q b) (an (so p a) f)) (an (so r a) (an (so s b) f)) := by
  simp only [Gam, ← sum_neg_distrib]; congr! 2
  --> x✝¹ : Bool;  a✝¹ : x✝¹ ∈ univ;  x✝ : Bool;  a✝ : x✝ ∈ univ
  --> ⊢ (fp ((an (so q x✝)) ((an (so p x✝¹)) f))) ((an (so s x✝)) ((an (so r x✝¹)) f)) = -(fp ((an (so q x✝)) ((an (so p x✝¹)) f))) ((an (so r x✝¹)) ((an (so s x✝)) f))
  rw [eq_neg_iff_add_eq_zero, ← map_add, anan]
lemma GamS (f : FV (n+2)) (p q r s) : Gam f q p s r = Gam f p q r s := by
  rw [GamX, Gam, sum_comm]; simp only [← sum_neg_distrib]; congr! 2
  --> x✝¹ : Bool;  a✝¹ : x✝¹ ∈ univ;  x✝ : Bool;  a✝ : x✝ ∈ univ
  --> ⊢ -(fp ((an (so p x✝¹)) ((an (so q x✝)) f))) ((an (so s x✝)) ((an (so r x✝¹)) f)) = (fp ((an (so q x✝)) ((an (so p x✝¹)) f))) ((an (so s x✝)) ((an (so r x✝¹)) f))
  rw [neg_eq_iff_add_eq_zero, ← LinearMap.add_apply, ← map_add, fpB.sy, anan]
lemma G1e (f : FV (n+2)) (p q r s) : fp (∑ a, cr (so p a) (an (so q a) f)) (∑ a, cr (so r a) (an (so s a) f)) = ip p r * gam f q s + Gam f q r p s := by
  simp [EE, oo_so, GamX, gam]; ring
lemma G3p (f : FV (n+2)) (u : ℕ → SS) : P4 fun p q r s => 3 * ip (u p) (u r) * gam f (u q) (u s) - 2 * Gam f (u q) (u r) (u s) (u p) - Gam f (u q) (u r) (u p) (u s) := by
  let E (a b) (i : ℕ × ℕ) := cr (so (u i.1) a) (an (so (u i.2) b) f)
  have h := (fpB.pk (E true false)).add (fpB.pk (E false true))
  --> h : PK fun i j => (fp (E true false i)) (E true false j) + (fp (E false true i)) (E false true j)
  refine ((h.add h).add (fpB.pk fun i => E true true i - E false false i)).cg fun ⟨p,q⟩ ⟨r,s⟩ => ?_
  --> x✝¹ x✝ : ℕ × ℕ;  p q r s : ℕ
  --> ⊢ (fp (E true false (p, q))) (E true false (r, s)) + (fp (E false true (p, q))) (E false true (r, s)) + ((fp (E true false (p, q))) (E true false (r, s)) + (fp (E false true (p, q))) (E false true (r, s))) + (fp (E true true (p, q) - E false false (p, q))) (E true true (r, s) - E false false (r, s)) = (fun p q r s => …) (p, q).1 (p, q).2 (r, s).1 (r, s).2
  simp only [GamX f _ _ (u p) (u s)]; simp [E, EE, oo_so, Gam, gam]; ring
lemma QQ (f : FV (n+2)) (p q r s) : fp (cr q (cr p f)) (cr s (cr r f)) = (oo q s * oo p r - oo s p * oo q r) * fp f f - oo q s * fp (an r f) (an p f) - oo p r * fp (an s f) (an q f)
    + oo s p * fp (an q f) (an r f) + oo q r * fp (an s f) (an p f) + fp (an r (an s f)) (an p (an q f)) := by
  rw [crcr, crcr, car, car]
  --> ⊢ oo q s * (oo p r * (fp f) f - (fp ((an r) f)) ((an p) f)) - (fp (oo s p • f - cr p ((an s) f))) (oo q r • f - cr r ((an q) f)) = …
  simp only [map_sub, map_smul, LinearMap.sub_apply, LinearMap.smul_apply, smul_eq_mul, crcr]
  --> ⊢ … - (oo q r * (oo s p * (fp f) f - (fp (cr p ((an s) f))) f) - (oo s p * (fp f) (cr r ((an q) f)) - (oo p r * (fp ((an s) f)) ((an q) f) - …))) = (oo q s * oo p r - oo s p * oo q r) * (fp f) f - oo q s * (fp ((an r) f)) ((an p) f) - oo p r * (fp ((an s) f)) ((an q) f) + oo s p * (fp ((an q) f)) ((an r) f) + oo q r * (fp ((an s) f)) ((an p) f) + (fp ((an r) ((an s) f))) ((an p) ((an q) f))
  rw [fpB.sy f (cr _ _), adj, adj]; /-> ⊢ … - (oo q r * (oo s p * (fp f) f - (fp ((an s) f)) ((an p) f)) - (oo s p * (fp ((an q) f)) ((an r) f) - …)) = … -/ ring
lemma Qp (f : FV (n+2)) (u : ℕ → SS) : P4 fun p q r s => Gam f (u s) (u r) (u q) (u p) + (4 * ip (u q) (u s) * ip (u p) (u r) - 2 * ip (u s) (u p) * ip (u q) (u r)) * fp f f
    - 2 * ip (u q) (u s) * gam f (u r) (u p) - 2 * ip (u p) (u r) * gam f (u s) (u q) + ip (u s) (u p) * gam f (u q) (u r) + ip (u q) (u r) * gam f (u s) (u p) := by
  refine (PK.sum univ fun a _ => PK.sum univ fun b _ => fpB.pk fun i : ℕ × ℕ => cr (so (u i.2) b) (cr (so (u i.1) a) f)).cg fun ⟨p,q⟩ ⟨r,s⟩ => ?_
  --> x✝¹ x✝ : ℕ × ℕ;  p q r s : ℕ
  --> ⊢ ∑ k, ∑ k_1, (fp (cr (so (u (p, q).2) k_1) (cr (so (u (p, q).1) k) f))) (cr (so (u (r, s).2) k_1) (cr (so (u (r, s).1) k) f)) = (fun p q r s => …) (p, q).1 (p, q).2 (r, s).1 (r, s).2
  simp [QQ, oo_so, Gam, gam]; ring
lemma Gam_bd (f : FV (n+2)) {p q r s : SS} (hp : ip p p ≤ 2) (hq : ip q q ≤ 2) (hr : ip r r ≤ 2) (hs : ip s s ≤ 2) : |Gam f p q r s| ≤ 16 * fp f f := by
  have k {m} {p : SS} (hp : ip p p ≤ 2) (a) (g : FV (m+1)) : fp (an (so p a) g) (an (so p a) g) ≤ 2 * fp g g :=
    (anle _ _).trans (mul_le_mul_of_nonneg_right (by simpa [oo_so]) (fpB.nn g))
  have l (a b) : |fp (an (so q b) (an (so p a) f)) (an (so s b) (an (so r a) f))| ≤ 4 * fp f f := by
    have := fpB.am (an (so q b) (an (so p a) f)) (an (so s b) (an (so r a) f)) one_pos
    --> this : |2 * (fp ((an (so q b)) ((an (so p a)) f))) ((an (so s b)) ((an (so r a)) f))| ≤ (fp ((an (so q b)) ((an (so p a)) f))) ((an (so q b)) ((an (so p a)) f)) / 1 + 1 * (fp ((an (so s b)) ((an (so r a)) f))) ((an (so s b)) ((an (so r a)) f))
    rw [abs_mul, abs_two] at this
    --> this : 2 * |(fp ((an (so q b)) ((an (so p a)) f))) ((an (so s b)) ((an (so r a)) f))| ≤ (fp ((an (so q b)) ((an (so p a)) f))) ((an (so q b)) ((an (so p a)) f)) / 1 + 1 * (fp ((an (so s b)) ((an (so r a)) f))) ((an (so s b)) ((an (so r a)) f))
    linarith [k hp a f, k hr a f, k hq b (an (so p a) f), k hs b (an (so r a) f)]
  refine ((abs_sum_le_sum_abs _ _).trans (sum_le_sum fun a _ => (abs_sum_le_sum_abs _ _).trans (sum_le_sum fun b _ => l a b))).trans (le_of_eq ?_)
  --> ⊢ ∑ i, ∑ i, 4 * (fp f) f = 16 * (fp f) f
  simp; /-> ⊢ 2 * (2 * (4 * (fp f) f)) = 16 * (fp f) f -/ ring
def oneb (M : ℕ) (S k : ℕ → ℕ → ℝ) (k0 : ℝ) (A B C : T4) (p q : ℕ) := 2 * k0 * k p q + ∑ r ∈ range M, ∑ s ∈ range M,
  S r s * (A r p s q + k r p * k s q + 3 * B r p s q - 2 * (C q r p s + C r q s p) + C s p q r + C q r s p)
def twob (k : ℕ → ℕ → ℝ) (A B C W : T4) : T4 := fun p q r s => A r p q s + k r p * k q s - 2 * B s p q r - B r p q s + C s r q p - W p q r s / 2
def zerob (M : ℕ) (S k : ℕ → ℕ → ℝ) (k0 : ℝ) (A B C W : T4) := k0 * k0 + S4 M fun p q r s => C p q r s * (4 * S q s * S p r - 2 * S s p * S q r) + 8 * |twob k A B C W p q r s + twob k A B C W q p s r|
theorem sos (f : FV (n+2)) (u : ℕ → SS) (M k k0) {A B C : T4} (W : T4) (hA : P4 A) (hB : P4 B) (hC : P4 C) (hu : ∀ p < M, ip (u p) (u p) ≤ 2) :
    0 ≤ S4 M (fun p q r s => W p q r s * Gam f (u p) (u q) (u r) (u s)) / 2 + (∑ p ∈ range M, ∑ q ∈ range M, oneb M (fun p q => ip (u p) (u q)) k k0 A B C p q * gam f (u p) (u q))
      + zerob M (fun p q => ip (u p) (u q)) k k0 A B C W * fp f f := by
  let E (p q) := ∑ a, cr (so (u p) a) (an (so (u q) a) f)
  let S (p q) := ip (u p) (u q)
  let g (p q) := gam f (u p) (u q)
  let G (p q r s) := Gam f (u p) (u q) (u r) (u s)
  have e (p q r s) : fp (E p q) (E r s) = S p r * g q s + G q r p s := G1e ..
  have e' (p q) : fp (E p q) f = g p q := by simp [E, g, gam, adj, fpB.sy (an (so (u q) _) f)]
  have h1 := hA.nn (G := fun p q r s => S p r * g q s + G q r p s) ((fpB.pk fun i : ℕ × ℕ => E i.1 i.2).cg fun _ _ => e ..) M
  --> h1 : 0 ≤ S4 M fun p q r s => A p q r s * (S p r * g q s + G q r p s)
  have h2 := hB.nn (G3p f u) M
  --> h2 : 0 ≤ S4 M fun p q r s => B p q r s * (3 * (ip (u p)) (u r) * gam f (u q) (u s) - 2 * Gam f (u q) (u r) (u s) (u p) - Gam f (u q) (u r) (u p) (u s))
  have h3 := hC.nn (Qp f u) M
  --> h3 : 0 ≤ S4 M fun p q r s => C p q r s * (Gam f (u s) (u r) (u q) (u p) + (4 * (ip (u q)) (u s) * (ip (u p)) (u r) - 2 * (ip (u s)) (u p) * (ip (u q)) (u r)) * (fp f) f - 2 * (ip (u q)) (u s) * gam f (u r) (u p) - 2 * (ip (u p)) (u r) * gam f (u s) (u q) + (ip (u s)) (u p) * gam f (u q) (u r) + (ip (u q)) (u r) * gam f (u s) (u p))
  clear_value E
  have h4 : 0 ≤ S4 M (fun p q r s => k p q * (k r s * (S p r * g q s + G q r p s))) + (∑ p ∈ range M, ∑ q ∈ range M, 2 * k0 * k p q * g p q) + k0 * k0 * fp f f := by
    obtain ⟨x, hx⟩ : ∃ x, x = ∑ p ∈ range M, ∑ q ∈ range M, k p q • E p q := ⟨_, rfl⟩
    have l (y) : fp x y = ∑ p ∈ range M, ∑ q ∈ range M, k p q * fp (E p q) y := by simp [hx]
    have a : fp x x = S4 M (fun p q r s => k p q * (k r s * (S p r * g q s + G q r p s))) := by rw [l]; /-> ⊢ ∑ p ∈ range M, ∑ q ∈ range M, k p q * (fp (E p q)) x = … -/ simp [hx, S4, e, mul_sum]
    have b : 2 * k0 * fp x f = ∑ p ∈ range M, ∑ q ∈ range M, 2 * k0 * k p q * g p q := by simp only [l, e', mul_sum, mul_assoc]
    have := fpB.nn (x + k0 • f)
    --> this : 0 ≤ (fp (x + k0 • f)) (x + k0 • f)
    simp only [map_add, map_smul, LinearMap.add_apply, LinearMap.smul_apply, smul_eq_mul, fpB.sy f x] at this
    --> this : 0 ≤ (fp x) x + k0 * (fp x) f + k0 * ((fp x) f + k0 * (fp f) f)
    linarith
  have r1 : S4 M (fun p q r s => (A p q r s + k p q * k r s - B p q r s) * G q r p s) = _ := (s12 _ _).trans (s23 _ _)
  --> r1 : (S4 M fun p q r s => (A p q r s + k p q * k r s - B p q r s) * G q r p s) = S4 M fun p q r s => (A r p q s + k r p * k q s - B r p q s) * G p q r s
  have r2 : S4 M (fun p q r s => -2 * B p q r s * G q r s p + C p q r s * S s p * g q r) = _ := ((s12 _ _).trans (s23 _ _)).trans (s34 _ _)
  --> r2 : (S4 M fun p q r s => -2 * B p q r s * G q r s p + C p q r s * S s p * g q r) = S4 M fun p q r s => -2 * B s p q r * G p q r s + C s p q r * S r s * g p q
  have r3 : S4 M (fun p q r s => C p q r s * G s r q p) = _ := (((((s12 _ _).trans (s23 _ _)).trans (s34 _ _)).trans (s12 _ _)).trans (s23 _ _)).trans (s12 _ _)
  --> r3 : (S4 M fun p q r s => C p q r s * G s r q p) = S4 M fun p q r s => C s r q p * G p q r s
  have r4 : S4 M (fun p q r s => (A p q r s + k p q * k r s + 3 * B p q r s) * S p r * g q s) = _ := ((s12 _ _).trans (s34 _ _)).trans (s23 _ _)
  --> r4 : (S4 M fun p q r s => (A p q r s + k p q * k r s + 3 * B p q r s) * S p r * g q s) = S4 M fun p q r s => (A r p s q + k r p * k s q + 3 * B r p s q) * S r s * g p q
  have r5 : S4 M (fun p q r s => -2 * C p q r s * S q s * g r p) = _ := (s23 _ _).trans (s12 _ _)
  --> r5 : (S4 M fun p q r s => -2 * C p q r s * S q s * g r p) = S4 M fun p q r s => -2 * C q r p s * S r s * g p q
  have r6 : S4 M (fun p q r s => -2 * C p q r s * S p r * g s q) = _ := (((s12 _ _).trans (s34 _ _)).trans (s23 _ _)).trans (s12 _ _)
  --> r6 : (S4 M fun p q r s => -2 * C p q r s * S p r * g s q) = S4 M fun p q r s => -2 * C r q s p * S r s * g p q
  have r7 : S4 M (fun p q r s => C p q r s * S q r * g s p) = _ := ((s34 _ _).trans (s23 _ _)).trans (s12 _ _)
  --> r7 : (S4 M fun p q r s => C p q r s * S q r * g s p) = S4 M fun p q r s => C q r s p * S r s * g p q
  have r8 : S4 M (fun p q r s => twob k A B C W p q r s * G p q r s / 2) = _ := (s12 _ _).trans (s34 _ _)
  --> r8 : (S4 M fun p q r s => twob k A B C W p q r s * G p q r s / 2) = S4 M fun p q r s => twob k A B C W q p s r * G q p s r / 2
  have cm {F G H K : T4} (a : S4 M F = S4 M G) (b : S4 M H = S4 M K) := (S4_add M F H).symm.trans ((congrArg₂ (· + ·) a b).trans (S4_add M G K))
  --> cm : ∀ {F G H K : T4}, S4 M F = S4 M G → S4 M H = S4 M K → (S4 M fun p q r s => F p q r s + H p q r s) = S4 M fun p q r s => G p q r s + K p q r s
  have r := cm r1 (cm r2 (cm r3 (cm r4 (cm r5 (cm r6 (cm r7 r8))))))
  have h := add_nonneg (add_nonneg (add_nonneg (add_nonneg h1 h2) h3) h4) (sub_nonneg.2 r.le)
  refine h.trans ?_
  simp only [oneb, zerob, add_mul (2 * k0 * _), add_mul (k0 * k0), sum_add_distrib]
  have fin {a b c d x y e f w o z : ℝ} (h : a+b+c+d+e ≤ f+w+o+z) : a+b+c+(d+x+y)+(e-f) ≤ w+(x+o)+(y+z) := by linarith only [h]
  apply fin
  simp only [S4, sum_mul, sum_div, ← sum_add_distrib]
  refine sum_le_sum fun p hp => sum_le_sum fun q hq => sum_le_sum fun r hr => sum_le_sum fun s hs => ?_
  --> p : ℕ;  hp : p ∈ range M;  q : ℕ;  hq : q ∈ range M;  r : ℕ;  hr : r ∈ range M;  s : ℕ
  --> hs : s ∈ range M  ⊢ (long)
  rw [mem_range] at hp hq hr hs
  --> hp : p < M;  hq : q < M;  hr : r < M;  hs : s < M  ⊢ (long)
  have b := mul_le_mul_of_nonneg_left (Gam_bd f (hu p hp) (hu q hq) (hu r hr) (hu s hs)) (abs_nonneg (twob k A B C W p q r s + twob k A B C W q p s r))
  --> b : |twob k A B C W p q r s + twob k A B C W q p s r| * |Gam f (u p) (u q) (u r) (u s)| ≤ |twob k A B C W p q r s + twob k A B C W q p s r| * (16 * (fp f) f)
  --> ⊢ (long)
  rw [← abs_mul] at b
  --> b : |(twob k A B C W p q r s + twob k A B C W q p s r) * Gam f (u p) (u q) (u r) (u s)| ≤ …  ⊢ (long)
  have b := (le_abs_self _).trans b
  --> b : (twob k A B C W p q r s + twob k A B C W q p s r) * Gam f (u p) (u q) (u r) (u s) ≤ |twob k A B C W p q r s + twob k A B C W q p s r| * (16 * (fp f) f)
  --> ⊢ (long)
  generalize |twob k A B C W p q r s + twob k A B C W q p s r| = t at b ⊢
  --> t : ℝ
  --> b : (twob k A B C W p q r s + twob k A B C W q p s r) * Gam f (u p) (u q) (u r) (u s) ≤ t * (16 * (fp f) f)
  --> ⊢ (long)
  rw [show G q p s r = G p q r s from GamS ..]
  simp only [twob, S, g, G] at b ⊢
  --> b : (A r p q s + k r p * k q s - 2 * B s p q r - B r p q s + C s r q p - W p q r s / 2 + (A s q p r + k s q * k p r - 2 * B r q p s - B s q p r + C r s p q - W q p s r / 2)) * Gam f (u p) (u q) (u r) (u s) ≤ t * (16 * (fp f) f)
  --> ⊢ (long)
  linarith only [b]
end Q
end
noncomputable section
open MeasureTheory Finset Real Filter Topology
open scoped FourierTransform ComplexConjugate
namespace Q
lemma ae_ne (A : Space) : ∀ᵐ x : Space, 0 < d2 x A := by
  filter_upwards [Measure.ae_ne volume A] with x h
  --> x : Space;  h : x ≠ A
  rw [d2_eq]; /-> ⊢ 0 < ‖x - A‖ ^ 2 -/ exact pow_pos (norm_pos_iff.2 (sub_ne_zero.2 h)) _
lemma hardy0 (f : SS) (A : Space) {e : ℝ} (he : 0 < e) : ∃ v, HI (fun x => 1/(d2 x A + e) * (f x * f x)) v ∧ v ≤ 8 * ip f (T f) := by
  have p (x) : 0 < d2 x A + e := by linarith [d2_nn x A]
  have q (x : Space) (k) : (x k - A k)^2 ≤ d2 x A := by
    simpa [d2, Fin.sum_univ_three] using single_le_sum (f := fun k => (x k - A k)^2) (fun _ _ => sq_nonneg _) (mem_univ k)
  let w (x) := 1/(d2 x A + e)
  let u (k) (x : Space) := (x k - A k) * w x
  have wp (x) : 0 < w x := one_div_pos.2 (p x)
  have w1 (x) : w x * (d2 x A + e) = 1 := one_div_mul_cancel (p x).ne'
  have wc : Continuous w := continuous_const.div (by fun_prop) fun x => (p x).ne'
  have wb (x) : w x ≤ 1/e := one_div_le_one_div_of_le he (by linarith [d2_nn x A])
  have W {g : Space → ℝ} (h : Integrable g) : Integrable fun x => w x * g x := h.bdd_mul wc.aestronglyMeasurable (.of_forall fun x => (abs_of_pos (wp x)).trans_le (wb x))
  have U (k) {g : Space → ℝ} (h : Integrable g) : Integrable fun x => u k x * g x := h.bdd_mul (c := 1+1/e) (Continuous.aestronglyMeasurable (by fun_prop)) (.of_forall fun x => by
    --> k : Fin 3;  g : Space → ℝ;  h : Integrable g volume;  x : Space  ⊢ ‖u k x‖ ≤ 1 + 1 / e
    have : |x k - A k| ≤ d2 x A + e + 1 := by nlinarith [q x k, sq_abs (x k - A k), d2_nn x A]
    simp only [u, norm_mul, norm_eq_abs, abs_of_pos (wp x)]; /-> ⊢ |x.ofLp k - A.ofLp k| * w x ≤ 1 + 1 / e -/ nlinarith [wp x, w1 x, wb x])
  have K (k) : HI (fun x => w x * (f x * f x) - 2 * (u k x * (u k x * (f x * f x))) + u k x * (2 * (f x * D k f x))) 0 := by
    have a := (hi (W (i2 f f))).sub ((hi (U k (U k (i2 f f)))).mul 2)
    --> a : HI (fun x => w x * (f x * f x) - 2 * (u k x * (u k x * (f x * f x)))) ((∫ (x : Space), w x * (f x * f x)) - 2 * ∫ (x : Space), u k x * (u k x * (f x * f x)))
    have b := U k ((i2 f (D k f)).const_mul 2)
    --> b : Integrable (fun x => u k x * (2 * (f x * ((D k) f) x))) volume
    have := integral_bilinear_hasLineDerivAt_right_eq_neg_left_of_integrable (B := ContinuousLinearMap.mul ℝ ℝ) (v := ee k) (f := u k) (f' := fun x => w x - 2 * u k x ^2) (g := fun x => f x * f x) (g' := fun x => 2 * (f x * D k f x)) (μ := volume)
      (a.cg (fun x => by simp; ring) rfl).1 b (U k (i2 f f)) (fun x _ => by
        --> x : Space;  x✝ : x ∈ tsupport fun x => f x * f x
        --> ⊢ HasLineDerivAt ℝ (u k) (w x - 2 * u k x ^ 2) x (ee k)
        have g (d) := (((hasDerivAt_id' (0:ℝ)).mul_const (ee k d)).const_add (x d)).sub_const (A d)
        --> g : ∀ (d : Fin 3), HasDerivAt (fun x_1 => x.ofLp d + x_1 * (ee k).ofLp d - A.ofLp d) (1 * (ee k).ofLp d) 0
        refine ((g k).fun_mul ((hasDerivAt_const (0:ℝ) (1:ℝ)).fun_div (((((g 0).fun_pow 2).fun_add ((g 1).fun_pow 2)).fun_add ((g 2).fun_pow 2)).add_const e) (by simpa [d2] using (p x).ne'))).congr_deriv ?_
        simp only [zero_mul, add_zero, u, w]; rw [← d2]; generalize d2 x A + e = z
        --> z : ℝ
        --> ⊢ 1 * (ee k).ofLp k * (1 / z) + (x.ofLp k - A.ofLp k) * ((0 - 1 * (↑2 * (x.ofLp 0 - A.ofLp 0) ^ (2 - 1) * (1 * (ee k).ofLp 0) + ↑2 * (x.ofLp 1 - A.ofLp 1) ^ (2 - 1) * (1 * (ee k).ofLp 1) + ↑2 * (x.ofLp 2 - A.ofLp 2) ^ (2 - 1) * (1 * (ee k).ofLp 2))) / z ^ 2) = 1 / z - 2 * ((x.ofLp k - A.ofLp k) * (1 / z)) ^ 2
        fin_cases k <;> simp [ee] <;> ring)
      (fun x _ => ((Dline k f x 0).fun_mul (Dline k f x 0)).congr_deriv (by simp; /-> x : Space;  x✝ : x ∈ tsupport (u k)  ⊢ ((D k) f) x * f x + f x * ((D k) f) x = 2 * (f x * ((D k) f) x) -/ ring))
    --> this : ∫ (x : Space), ((ContinuousLinearMap.mul ℝ ℝ) (u k x)) (2 * (f x * ((D k) f) x)) = -∫ (x : Space), ((ContinuousLinearMap.mul ℝ ℝ) (w x - 2 * u k x ^ 2)) (f x * f x)
    refine (a.add (hi b)).cg (fun _ => rfl) ?_
    --> ⊢ ((∫ (x : Space), w x * (f x * f x)) - 2 * ∫ (x : Space), u k x * (u k x * (f x * f x))) + ∫ (x : Space), u k x * (2 * (f x * ((D k) f) x)) = 0
    simp only [ContinuousLinearMap.mul_apply'] at this
    --> this : ∫ (x : Space), u k x * (2 * (f x * ((D k) f) x)) = -∫ (x : Space), (w x - 2 * u k x ^ 2) * (f x * f x)
    rw [this, (a.cg (g := fun x => (w x - 2 * u k x^2) * (f x * f x)) (fun x => by ring) rfl).2]; /-> ⊢ … + -((∫ (x : Space), w x * (f x * f x)) - 2 * ∫ (x : Space), u k x * (u k x * (f x * f x))) = 0 -/ ring
  refine ⟨_, hi (W (i2 f f)), ((hi (W (i2 f f))).le (HI.sum univ fun k _ => ((K k).mul 2).add ((hip (D k f) (D k f)).mul 4)) fun x => ?_).trans (le_of_eq ?_)⟩
  --> x : Space
  --> ⊢ w x * (f x * f x) ≤ ∑ i, (2 * (w x * (f x * f x) - 2 * (u i x * (u i x * (f x * f x))) + u i x * (2 * (f x * ((D i) f) x))) + 4 * (((D i) f) x * ((D i) f) x))
  · have s (k) := sq_nonneg (2 * D k f x + u k x * f x)
    --> s : ∀ (k : Fin 3), 0 ≤ (2 * ((D k) f) x + u k x * f x) ^ 2
    have := congrArg (· * (w x * f x^2)) (w1 x)
    --> this : w x * (d2 x A + e) * (w x * f x ^ 2) = 1 * (w x * f x ^ 2)
    have z : 0 ≤ e * (w x * f x)^2 := by positivity
    simp only [Fin.sum_univ_three, u, d2] at s this ⊢
    --> s : ∀ (k : Fin 3), 0 ≤ (2 * ((D k) f) x + (x.ofLp k - A.ofLp k) * w x * f x) ^ 2
    --> this : w x * ((x.ofLp 0 - A.ofLp 0) ^ 2 + (x.ofLp 1 - A.ofLp 1) ^ 2 + (x.ofLp 2 - A.ofLp 2) ^ 2 + e) * (w x * f x ^ 2) = 1 * (w x * f x ^ 2)
    --> ⊢ (long)
    linarith [s 0, s 1, s 2]
  --> ⊢ ∑ i, (2 * 0 + 4 * (ip ((D i) f)) ((D i) f)) = 8 * (ip f) (T f)
  · simp only [ipT, Fin.sum_univ_three]; /-> ⊢ 2 * 0 + 4 * (ip ((D 0) f)) ((D 0) f) + (2 * 0 + 4 * (ip ((D 1) f)) ((D 1) f)) + (2 * 0 + 4 * (ip ((D 2) f)) ((D 2) f)) = 8 * (((ip ((D 0) f)) ((D 0) f) + (ip ((D 1) f)) ((D 1) f) + (ip ((D 2) f)) ((D 2) f)) / 2) -/ ring
lemma fatou {X} [MeasureSpace X] {F : ℕ → X → ℝ} {f : X → ℝ} {C : ℝ} (h : ∀ n, ∃ v, HI (F n) v ∧ v ≤ C) (p : ∀ n x, 0 ≤ F n x)
    (t : ∀ᵐ x, Tendsto (F · x) atTop (𝓝 (f x))) : ∃ v, HI f v ∧ v ≤ C := by
  choose v a b using h
  --> v : ℕ → ℝ;  a : ∀ (n : ℕ), HI (F n) (v n);  b : ∀ (n : ℕ), v n ≤ C
  have m := aestronglyMeasurable_of_tendsto_ae _ (fun n => (a n).1.1) t
  --> m : AEStronglyMeasurable f volume
  have q : 0 ≤ᵐ[volume] f := t.mono fun x h => ge_of_tendsto' h fun n => p n x
  have : ∫⁻ x, ENNReal.ofReal (f x) ≤ ENNReal.ofReal C := by
    rw [lintegral_congr_ae (t.mono fun x h => (ENNReal.tendsto_ofReal h).liminf_eq.symm)]
    --> ⊢ ∫⁻ (a : X), liminf (fun a_1 => ENNReal.ofReal (F a_1 a)) atTop ≤ ENNReal.ofReal C
    refine (lintegral_liminf_le' fun n => (a n).1.aemeasurable.ennreal_ofReal).trans (liminf_le_of_frequently_le' (.of_forall fun n => ?_))
    --> n : ℕ  ⊢ ∫⁻ (a : X), ENNReal.ofReal (F n a) ≤ ENNReal.ofReal C
    rw [← ofReal_integral_eq_lintegral_ofReal (a n).1 (.of_forall (p n)), (a n).2]; /-> ⊢ ENNReal.ofReal (v n) ≤ ENNReal.ofReal C -/ exact ENNReal.ofReal_le_ofReal (b n)
  refine ⟨_, hi ⟨m, (hasFiniteIntegral_iff_ofReal q).2 (this.trans_lt ENNReal.ofReal_lt_top)⟩, ?_⟩
  --> ⊢ ∫ (x : X), f x ≤ C
  rw [integral_eq_lintegral_of_nonneg_ae q m]
  --> ⊢ (∫⁻ (a : X), ENNReal.ofReal (f a)).toReal ≤ C
  exact ENNReal.toReal_le_of_le_ofReal (((integral_nonneg (p 0)).trans (a 0).2.le).trans (b 0)) this
lemma hardy (f : SS) (A : Space) : ∃ v, HI (fun x => 1/(d2 x A) * (f x * f x)) v ∧ v ≤ 8 * ip f (T f) := by
  refine fatou (fun n : ℕ => hardy0 f A (e := 1/(n+1)) (by positivity)) (fun n x => mul_nonneg (by have := d2_nn x A; positivity) (mul_self_nonneg _)) ((ae_ne A).mono fun x h => ?_)
  --> x : Space;  h : 0 < d2 x A
  --> ⊢ Tendsto (fun x_1 => 1 / (d2 x A + 1 / (↑x_1 + 1)) * (f x * f x)) atTop (𝓝 (1 / d2 x A * (f x * f x)))
  exact (tendsto_const_nhds.div (by simpa using (tendsto_one_div_add_atTop_nhds_zero_nat (𝕜 := ℝ)).const_add (d2 x A)) h.ne').mul_const _
lemma coulI (f : SS) (A : Space) : ∃ v, HI (fun x => 1/‖x-A‖ * (f x * f x)) v ∧ v ≤ 8 * ip f (T f) + ip f f := by
  obtain ⟨v, a, b⟩ := hardy f A
  --> v : ℝ;  a : HI (fun x => 1 / d2 x A * (f x * f x)) v;  b : v ≤ 8 * (ip f) (T f)
  have c := a.add (hip f f)
  --> c : HI (fun x => 1 / d2 x A * (f x * f x) + f x * f x) (v + (ip f) f)
  have l (x) : 1/‖x-A‖ * (f x * f x) ≤ 1/(d2 x A) * (f x * f x) + f x * f x := by
    rw [d2_eq, ← one_div_pow, ← add_one_mul]; /-> ⊢ 1 / ‖x - A‖ * (f x * f x) ≤ ((1 / ‖x - A‖) ^ 2 + 1) * (f x * f x) -/ exact mul_le_mul_of_nonneg_right (by nlinarith [sq_nonneg (1/‖x-A‖-1/2)]) (mul_self_nonneg _)
  have := f.continuous
  --> this : Continuous ⇑f
  have i : Integrable fun x => 1/‖x-A‖ * (f x * f x) := c.1.mono' (Measurable.aestronglyMeasurable (by fun_prop)) (.of_forall fun x => (abs_of_nonneg (mul_nonneg (by positivity) (mul_self_nonneg _))).trans_le (l x))
  exact ⟨_, hi i, by linarith [(hi i).le c l]⟩

lemma flip1 {f g : Space → ℂ} (hf : Integrable f) (hg : Integrable g) : ∫ x, 𝓕 f x * g x = ∫ x, f x * 𝓕 g x := by
  have := VectorFourier.integral_fourierIntegral_smul_eq_flip (L := innerₗ Space) continuous_fourierChar continuous_inner hf hg
  rw [flip_innerₗ] at this; exact this
lemma Fmul {f g : Space → ℂ} (hf : Integrable f) (hg : Integrable g) : Integrable fun x => 𝓕 f x * g x :=
  hg.bdd_mul (VectorFourier.fourierIntegral_continuous continuous_fourierChar continuous_inner hf).aestronglyMeasurable (.of_forall fun x => VectorFourier.norm_fourierIntegral_le_integral_norm _ _ _ _ _)
lemma conjI {g : Space → ℂ} (h : Integrable g) : Integrable fun x => conj (g x) := Complex.conjCLE.toContinuousLinearMap.integrable_comp h
lemma flip2 {f g : Space → ℂ} (hf : Integrable f) (hg : Integrable g) : ∫ x, 𝓕 f x * conj (g x) = ∫ x, f x * conj (𝓕⁻ g x) := by
  rw [flip1 hf (conjI hg)]; congr 1; funext x
  --> x : Space  ⊢ f x * 𝓕 (fun x => (starRingEnd ℂ) (g x)) x = f x * (starRingEnd ℂ) (𝓕⁻ g x)
  rw [fourier_eq', fourierInv_eq', ← integral_conj]; /-> ⊢ f x * ∫ (v : Space), Complex.exp (↑(-2 * π * inner ℝ v x) * Complex.I) • (starRingEnd ℂ) (g v) = f x * ∫ (x_1 : Space), (starRingEnd ℂ) (Complex.exp (↑(2 * π * inner ℝ x_1 x) * Complex.I) • g x_1) -/ simp [← Complex.exp_conj, map_ofNat]
def GG (a : ℝ) (f g : Space → ℝ) := ∫ x, f x * ∫ y, g y * exp (-a * d2 x y)
lemma FG {f : Space → ℝ} (hf : Integrable f) {a : ℝ} (ha : 0 < a) : HI (fun p => ‖𝓕 (fun x => (f x : ℂ)) p‖^2 * exp (-(π^2/a) * ‖p‖^2)) (√(a/π)^3 * GG a f f) := by
  have hF : Integrable fun x => (f x : ℂ) := hf.ofReal
  have hb : 0 < π^2/a := by positivity
  have hb' : 0 < ((π^2/a : ℝ) : ℂ).re := hb
  have e : Integrable fun p : Space => ((exp (-(π^2/a) * ‖p‖^2) : ℝ) : ℂ) := Integrable.ofReal (f := fun p : Space => exp (-(π^2/a) * ‖p‖^2)) (by simpa only [d2_eq, sub_zero] using gI hb 0)
  have g := Fmul hF e
  --> g : Integrable (fun x => 𝓕 (fun x => ↑(f x)) x * ↑(rexp (-(π ^ 2 / a) * ‖x‖ ^ 2))) volume
  have c : ((π:ℂ) / ((π^2/a : ℝ) : ℂ)) ^ ((Module.finrank ℝ Space : ℂ)/2) = ((√(a/π)^3 : ℝ) : ℂ) := by
    rw [sqrt_eq_rpow, ← rpow_natCast _ 3, ← rpow_mul (by positivity), Complex.ofReal_cpow (by positivity)]
    --> ⊢ (↑π / ↑(π ^ 2 / a)) ^ (↑(Module.finrank ℝ Space) / 2) = ↑(a / π) ^ ↑(1 / 2 * ↑3)
    congr 1
    --> ⊢ ↑π / ↑(π ^ 2 / a) = ↑(a / π)
    · rw [← Complex.ofReal_div]; congr 1; /-> ⊢ π / (π ^ 2 / a) = a / π -/ field_simp
    --> ⊢ ↑(Module.finrank ℝ Space) / 2 = ↑(1 / 2 * ↑3)
    · simp; /-> ⊢ 3 / 2 = 2⁻¹ * 3 -/ ring
  have k (x) : 𝓕⁻ (fun p => 𝓕 (fun x => (f x : ℂ)) p * ((exp (-(π^2/a) * ‖p‖^2) : ℝ) : ℂ)) x = ((√(a/π)^3 * ∫ y, f y * exp (-a * d2 x y) : ℝ) : ℂ) := by
    have := flip1 hF (GaussianFourier.integrable_cexp_neg_mul_sq_norm_add hb' (2*π*Complex.I) x)
    --> this : ∫ (x_1 : Space), 𝓕 (fun x => ↑(f x)) x_1 * Complex.exp (-↑(π ^ 2 / a) * ↑‖x_1‖ ^ 2 + 2 * ↑π * Complex.I * ↑(inner ℝ x x_1)) = ∫ (x_1 : Space), ↑(f x_1) * 𝓕 (fun v => Complex.exp (-↑(π ^ 2 / a) * ↑‖v‖ ^ 2 + 2 * ↑π * Complex.I * ↑(inner ℝ x v))) x_1
    simp only [fourier_gaussian_innerProductSpace' hb', c] at this
    --> this : … = ∫ (x_1 : Space), ↑(f x_1) * (↑(√(a / π) ^ 3) * Complex.exp (-↑π ^ 2 * ↑‖x - x_1‖ ^ 2 / ↑(π ^ 2 / a)))
    rw [fourierInv_eq', ← integral_const_mul, ← integral_complex_ofReal]
    --> ⊢ ∫ (v : Space), Complex.exp (↑(2 * π * inner ℝ v x) * Complex.I) • (𝓕 (fun x => ↑(f x)) v * ↑(rexp (-(π ^ 2 / a) * ‖v‖ ^ 2))) = ∫ (x_1 : Space), ↑(√(a / π) ^ 3 * (f x_1 * rexp (-a * d2 x x_1)))
    refine Eq.trans ?_ (this.trans ?_) <;> congr 1 <;> funext y
    --> y : Space
    --> ⊢ Complex.exp (↑(2 * π * inner ℝ y x) * Complex.I) • (𝓕 (fun x => ↑(f x)) y * ↑(rexp (-(π ^ 2 / a) * ‖y‖ ^ 2))) = 𝓕 (fun x => ↑(f x)) y * Complex.exp (-↑(π ^ 2 / a) * ↑‖y‖ ^ 2 + 2 * ↑π * Complex.I * ↑(inner ℝ x y))
    · rw [smul_eq_mul, mul_left_comm, Complex.ofReal_exp, ← Complex.exp_add, real_inner_comm]; congr 2; push_cast; /-> ⊢ 2 * ↑π * ↑(inner ℝ x y) * Complex.I + -(↑π ^ 2 / ↑a) * ↑‖y‖ ^ 2 = -(↑π ^ 2 / ↑a) * ↑‖y‖ ^ 2 + 2 * ↑π * Complex.I * ↑(inner ℝ x y) -/ ring
    --> y : Space
    --> ⊢ ↑(f y) * (↑(√(a / π) ^ 3) * Complex.exp (-↑π ^ 2 * ↑‖x - y‖ ^ 2 / ↑(π ^ 2 / a))) = ↑(√(a / π) ^ 3 * (f y * rexp (-a * d2 x y)))
    · rw [d2_eq]; push_cast; rw [mul_left_comm]; congr 3; /-> ⊢ -↑π ^ 2 * ↑‖x - y‖ ^ 2 / (↑π ^ 2 / ↑a) = -↑a * ↑‖x - y‖ ^ 2 -/ field_simp
  refine (hi (Fmul hF (conjI g)).re).cg (fun p => ?_) ?_
  --> p : Space
  --> ⊢ RCLike.re (𝓕 (fun x => ↑(f x)) p * (starRingEnd ℂ) (𝓕 (fun x => ↑(f x)) p * ↑(rexp (-(π ^ 2 / a) * ‖p‖ ^ 2)))) = …
  · rw [map_mul (starRingEnd ℂ), ← mul_assoc, Complex.mul_conj', Complex.conj_ofReal]; /-> ⊢ RCLike.re (↑‖𝓕 (fun x => ↑(f x)) p‖ ^ 2 * ↑(rexp (-(π ^ 2 / a) * ‖p‖ ^ 2))) = … -/ norm_cast
  --> ⊢ ∫ (x : Space), RCLike.re (𝓕 (fun x => ↑(f x)) x * (starRingEnd ℂ) (𝓕 (fun x => ↑(f x)) x * ↑(rexp (-(π ^ 2 / a) * ‖x‖ ^ 2)))) = √(a / π) ^ 3 * GG a f f
  · rw [integral_re (Fmul hF (conjI g)), flip2 hF g]
    --> ⊢ RCLike.re (∫ (x : Space), ↑(f x) * (starRingEnd ℂ) (𝓕⁻ (fun x => 𝓕 (fun x => ↑(f x)) x * ↑(rexp (-(π ^ 2 / a) * ‖x‖ ^ 2))) x)) = √(a / π) ^ 3 * GG a f f
    simp only [k, Complex.conj_ofReal, ← Complex.ofReal_mul, integral_complex_ofReal, mul_left_comm _ (√(a/π)^3), integral_const_mul]; /-> ⊢ RCLike.re ↑(√(a / π) ^ 3 * ∫ (a_1 : Space), f a_1 * ∫ (y : Space), f y * rexp (-a * d2 a_1 y)) = √(a / π) ^ 3 * GG a f f -/ rfl
lemma cvI {f : Space → ℝ} (hf : Integrable f) {a : ℝ} (ha : 0 < a) : HI (fun p : Space × Space => f p.2 * exp (-a * d2 p.1 p.2)) (√(π/a)^3 * ∫ x, f x) := by
  have : Integrable (fun p : Space × Space => f p.2 * exp (-a * d2 p.1 p.2)) (volume.prod volume) := by
    simpa [d2_eq] using hf.convolution_integrand (ContinuousLinearMap.mul ℝ ℝ) (gI ha 0)
  refine ⟨this, (integral_prod_symm _ this).trans ?_⟩
  --> ⊢ ∫ (y : Space) (x : Space), f (x, y).2 * rexp (-a * d2 (x, y).1 (x, y).2) = √(π / a) ^ 3 * ∫ (x : Space), f x
  simp only [integral_const_mul, gint ha, integral_mul_const]; /-> ⊢ (∫ (a : Space), f a) * √(π / a) ^ 3 = √(π / a) ^ 3 * ∫ (a : Space), f a -/ ring
lemma GGI {f g : Space → ℝ} (hf : Integrable f) (hg : Integrable g) {a : ℝ} (ha : 0 < a) : HI (fun p : Space × Space => f p.1 * g p.2 * exp (-a * d2 p.1 p.2)) (GG a f g) := by
  have : Integrable (fun p : Space × Space => f p.1 * g p.2 * exp (-a * d2 p.1 p.2)) (volume.prod volume) :=
    (hf.mul_prod hg).mul_bdd (c := 1) (Continuous.aestronglyMeasurable (by fun_prop)) (.of_forall fun p => by simpa using mul_nonneg ha.le (d2_nn p.1 p.2))
  refine ⟨this, (integral_prod _ this).trans ?_⟩
  --> ⊢ ∫ (x : Space) (y : Space), f (x, y).1 * g (x, y).2 * rexp (-a * d2 (x, y).1 (x, y).2) = GG a f g
  simp only [mul_assoc, integral_const_mul, GG]
lemma planch {f : Space → ℝ} (hf : Integrable f) {N} (h2 : HI (fun x => f x ^2) N) : ∃ v, HI (fun p => ‖𝓕 (fun x => (f x : ℂ)) p‖^2) v ∧ v ≤ N := by
  have k {a : ℝ} (ha : 0 < a) : √(a/π)^3 * GG a f f ≤ N := by
    have c := cvI h2.1 ha; rw [h2.2] at c
    --> c : HI (fun p => f p.2 ^ 2 * rexp (-a * d2 p.1 p.2)) (√(π / a) ^ 3 * N)
    have d : HI (fun p : Space × Space => f p.1^2 * exp (-a * d2 p.2 p.1)) _ := ⟨c.1.swap, (integral_prod_swap (fun p : Space × Space => f p.2^2 * exp (-a * d2 p.1 p.2))).trans c.2⟩
    --> d : HI (fun p => f p.1 ^ 2 * rexp (-a * d2 p.2 p.1)) (√(π / a) ^ 3 * N)
    have := ((GGI hf hf ha).mul 2).le (c.add d) fun p => by
      --> p : Space × Space
      --> ⊢ 2 * (f p.1 * f p.2 * rexp (-a * d2 p.1 p.2)) ≤ f p.2 ^ 2 * rexp (-a * d2 p.1 p.2) + f p.1 ^ 2 * rexp (-a * d2 p.2 p.1)
      rw [d2_sy p.2]; /-> ⊢ … ≤ f p.2 ^ 2 * rexp (-a * d2 p.1 p.2) + f p.1 ^ 2 * rexp (-a * d2 p.1 p.2) -/ nlinarith [mul_nonneg (sq_nonneg (f p.1 - f p.2)) (exp_pos (-a * d2 p.1 p.2)).le]
    --> this : 2 * GG a f f ≤ √(π / a) ^ 3 * N + √(π / a) ^ 3 * N
    calc _ ≤ √(a/π)^3 * (√(π/a)^3 * N) := by gcongr; /-> ⊢ GG a f f ≤ √(π / a) ^ 3 * N -/ linarith
      _ = _ := by rw [← mul_assoc, ← mul_pow, ← sqrt_mul (by positivity), show a/π*(π/a) = 1 by field_simp]; /-> ⊢ √1 ^ 3 * N = N -/ simp
  refine fatou (fun n : ℕ => ⟨_, FG hf (a := n+1) (by positivity), k (by positivity)⟩) (fun _ _ => by positivity) (.of_forall fun p => ?_)
  --> p : Space
  --> ⊢ Tendsto (fun x => ‖𝓕 (fun x => ↑(f x)) p‖ ^ 2 * rexp (-(π ^ 2 / (↑x + 1)) * ‖p‖ ^ 2)) atTop (𝓝 (‖𝓕 (fun x => ↑(f x)) p‖ ^ 2))
  simpa [div_eq_mul_inv] using ((((tendsto_one_div_add_atTop_nhds_zero_nat (𝕜 := ℝ)).const_mul (π^2)).neg.mul_const (‖p‖^2)).rexp).const_mul (‖𝓕 (fun x => (f x : ℂ)) p‖^2)
def cx (f : SS) : SchwartzMap Space ℂ := SchwartzMap.postcompCLM Complex.ofRealCLM f
lemma cx_eq (f x) : cx f x = f x := rfl
lemma cxP (f : SS) : HI (fun p => ‖𝓕 (cx f) p‖^2) (ip f f) :=
  ⟨((𝓕 (cx f)).memLp 2).integrable_norm_pow (p := 2) (by simp), by rw [SchwartzMap.integral_norm_sq_fourier]; /-> ⊢ ∫ (x : Space), ‖(cx f) x‖ ^ 2 = (ip f) f -/ simp [cx_eq, ip_eq, sq]⟩
lemma cxD (f k) (p : Space) : ‖𝓕 (cx (D k f)) p‖^2 = 4 * π^2 * p k^2 * ‖𝓕 (cx f) p‖^2 := by
  have : cx (D k f) = LineDeriv.lineDerivOp (ee k) (cx f) := by
    ext x
    --> x : Space  ⊢ (cx ((D k) f)) x = (LineDeriv.lineDerivOp (ee k) (cx f)) x
    have : HasFDerivAt (cx f) _ x := Complex.ofRealCLM.hasFDerivAt.comp x f.differentiableAt.hasFDerivAt
    --> this : HasFDerivAt (⇑(cx f)) (Complex.ofRealCLM ∘SL fderiv ℝ (⇑f) x) x
    rw [SchwartzMap.lineDerivOp_apply_eq_fderiv, this.fderiv]; /-> ⊢ (cx ((D k) f)) x = (Complex.ofRealCLM ∘SL fderiv ℝ (⇑f) x) (ee k) -/ rfl
  rw [this, SchwartzMap.fourier_lineDerivOp_eq, SchwartzMap.smul_apply, SchwartzMap.smulLeftCLM_apply_apply (by fun_prop)]
  --> ⊢ ‖(2 * ↑π * Complex.I) • inner ℝ p (ee k) • (𝓕 (cx f)) p‖ ^ 2 = 4 * π ^ 2 * p.ofLp k ^ 2 * ‖(𝓕 (cx f)) p‖ ^ 2
  simp [ee, EuclideanSpace.inner_single_right, mul_pow]; /-> ⊢ 2 ^ 2 * π ^ 2 * (p.ofLp k ^ 2 * ‖(𝓕 (cx f)) p‖ ^ 2) = 4 * π ^ 2 * p.ofLp k ^ 2 * ‖(𝓕 (cx f)) p‖ ^ 2 -/ ring
theorem green {f : Space → ℝ} (hf : Integrable f) {N} (h2 : HI (fun x => f x ^2) N) (u : SS) {n} {c a : ℕ → ℝ} {e k : ℝ} (he : 0 ≤ e) (hk : 0 < k) (ha : ∀ j < n, 0 < a j)
    (h : ∀ t, 0 ≤ t → 1 ≤ (2*t+k) * (e + ∑ j ∈ range n, c j * exp (-t / a j))) :
    2 * ∫ x, f x * u x ≤ ip u (T u) + k * ip u u + e * N + ∑ j ∈ range n, c j * (√(a j/π)^3 * GG (a j) f f) := by
  obtain ⟨v, hv, l⟩ := planch hf h2
  --> v : ℝ;  hv : HI (fun p => ‖𝓕 (fun x => ↑(f x)) p‖ ^ 2) v;  l : v ≤ N
  have hF : Integrable fun x => (f x : ℂ) := hf.ofReal
  have i := Fmul hF (conjI (𝓕 (cx u)).integrable)
  --> i : Integrable (fun x => 𝓕 (fun x => ↑(f x)) x * (starRingEnd ℂ) ((𝓕 (cx u)) x)) volume
  have x : HI (fun p => (𝓕 (fun x => (f x : ℂ)) p * conj (𝓕 (cx u) p)).re) (∫ x, f x * u x) := ⟨i.re, (integral_re i).trans (by
    --> ⊢ RCLike.re (∫ (x : Space), 𝓕 (fun x => ↑(f x)) x * (starRingEnd ℂ) ((𝓕 (cx u)) x)) = ∫ (x : Space), f x * u x
    rw [flip2 hF (𝓕 (cx u)).integrable, ← SchwartzMap.fourierInv_coe, FourierTransform.fourierInv_fourier_eq]
    --> ⊢ RCLike.re (∫ (x : Space), ↑(f x) * (starRingEnd ℂ) ((cx u) x)) = ∫ (x : Space), f x * u x
    simp only [cx_eq, Complex.conj_ofReal, ← Complex.ofReal_mul, integral_complex_ofReal]; /-> ⊢ RCLike.re ↑(∫ (x : Space), f x * u x) = ∫ (x : Space), f x * u x -/ rfl)⟩
  have := (x.mul 2).le (((((HI.sum univ fun d _ => cxP (D d u)).mul (1/2)).add ((cxP u).mul k)).add (hv.mul e)).add (HI.sum (range n) fun j hj => (FG hf (ha j (mem_range.1 hj))).mul (c j))) fun p => by
    --> p : Space
    --> ⊢ 2 * (𝓕 (fun x => ↑(f x)) p * (starRingEnd ℂ) ((𝓕 (cx u)) p)).re ≤ 1 / 2 * ∑ i, ‖(𝓕 (cx ((D i) u))) p‖ ^ 2 + k * ‖(𝓕 (cx u)) p‖ ^ 2 + e * ‖𝓕 (fun x => ↑(f x)) p‖ ^ 2 + ∑ i ∈ range n, c i * (‖𝓕 (fun x => ↑(f x)) p‖ ^ 2 * rexp (-(π ^ 2 / a i) * ‖p‖ ^ 2))
    have r := Complex.re_le_norm (𝓕 (fun x => (f x : ℂ)) p * conj (𝓕 (cx u) p))
    --> r : (𝓕 (fun x => ↑(f x)) p * (starRingEnd ℂ) ((𝓕 (cx u)) p)).re ≤ ‖𝓕 (fun x => ↑(f x)) p * (starRingEnd ℂ) ((𝓕 (cx u)) p)‖
    rw [norm_mul, Complex.norm_conj] at r
    --> r : (𝓕 (fun x => ↑(f x)) p * (starRingEnd ℂ) ((𝓕 (cx u)) p)).re ≤ ‖𝓕 (fun x => ↑(f x)) p‖ * ‖(𝓕 (cx u)) p‖
    have w := h (π^2*‖p‖^2) (by positivity)
    --> w : 1 ≤ (2 * (π ^ 2 * ‖p‖ ^ 2) + k) * (e + ∑ j ∈ range n, c j * rexp (-(π ^ 2 * ‖p‖ ^ 2) / a j))
    have z (j) : -(π^2/a j) * ‖p‖^2 = -(π^2*‖p‖^2)/a j := by ring
    have y : ∑ d, p d^2 = ‖p‖^2 := by simp [EuclideanSpace.norm_sq_eq]
    simp only [cxD, z, mul_left_comm (c _), ← sum_mul, ← mul_sum, y]
    --> ⊢ … ≤ 1 / 2 * (4 * π ^ 2 * ‖p‖ ^ 2 * ‖(𝓕 (cx u)) p‖ ^ 2) + k * ‖(𝓕 (cx u)) p‖ ^ 2 + e * ‖𝓕 (fun x => ↑(f x)) p‖ ^ 2 + ‖𝓕 (fun x => ↑(f x)) p‖ ^ 2 * ∑ i ∈ range n, c i * rexp (-(π ^ 2 * ‖p‖ ^ 2) / a i)
    generalize ‖𝓕 (fun x => (f x : ℂ)) p‖ = F at *
    --> F : ℝ;  r : (𝓕 (fun x => ↑(f x)) p * (starRingEnd ℂ) ((𝓕 (cx u)) p)).re ≤ F * ‖(𝓕 (cx u)) p‖
    --> ⊢ … ≤ … + e * F ^ 2 + F ^ 2 * …
    generalize ‖𝓕 (cx u) p‖ = U at *
    --> U : ℝ;  r : (𝓕 (fun x => ↑(f x)) p * (starRingEnd ℂ) ((𝓕 (cx u)) p)).re ≤ F * U
    --> ⊢ … ≤ 1 / 2 * (4 * π ^ 2 * ‖p‖ ^ 2 * U ^ 2) + k * U ^ 2 + e * F ^ 2 + …
    refine (mul_le_mul_of_nonneg_left r two_pos.le).trans (le_of_mul_le_mul_left ?_ (show 0 < 2*(π^2*‖p‖^2)+k by positivity))
    --> ⊢ (2 * (π ^ 2 * ‖p‖ ^ 2) + k) * (2 * (F * U)) ≤ (2 * (π ^ 2 * ‖p‖ ^ 2) + k) * (… + …)
    linarith [sq_nonneg (F - (2*(π^2*‖p‖^2)+k) * U), mul_le_mul_of_nonneg_left w (sq_nonneg F)]
  --> this : 2 * ∫ (x : Space), f x * u x ≤ 1 / 2 * ∑ i, (ip ((D i) u)) ((D i) u) + k * (ip u) u + e * v + ∑ i ∈ range n, c i * (√(a i / π) ^ 3 * GG (a i) f f)
  rw [ipT]; /-> ⊢ 2 * ∫ (x : Space), f x * u x ≤ (∑ k, (ip ((D k) u)) ((D k) u)) / 2 + k * (ip u) u + e * N + … -/ linarith [mul_le_mul_of_nonneg_left l he]

def av (l h : ℝ) (f : ℝ → ℝ) := (∫ t in l..h, f t) / (h-l)
@[fun_prop] lemma av_c {X} [TopologicalSpace X] (l h) {f : X → ℝ → ℝ} (hf : Continuous ↿f) : Continuous fun x => av l h (f x) :=
  (intervalIntegral.continuous_parametric_intervalIntegral_of_continuous' hf l h).div_const _
lemma av_le {l h k : ℝ} (o : l < h) {f g u : ℝ → ℝ} (e : ∀ x, f x ≤ g x + k * u x) (a : Continuous f) (b : Continuous g) (c : Continuous u) : av l h f ≤ av l h g + k * av l h u := by
  rw [av, av, av, ← mul_div_assoc, ← add_div, ← intervalIntegral.integral_const_mul, ← intervalIntegral.integral_add (b.intervalIntegrable _ _) ((c.intervalIntegrable _ _).const_mul _)]
  --> ⊢ (∫ (t : ℝ) in l..h, f t) / (h - l) ≤ (∫ (x : ℝ) in l..h, g x + k * u x) / (h - l)
  exact div_le_div_of_nonneg_right (intervalIntegral.integral_mono o.le (a.intervalIntegrable _ _) (Continuous.intervalIntegrable (by fun_prop) _ _) e) (by linarith)
lemma av_var {l h : ℝ} (o : l < h) {f : ℝ → ℝ} (a : Continuous f) : av l h (fun x => (f x - av l h f)^2) = av l h (fun x => f x^2) - av l h f^2 := by
  have := sub_pos.2 o
  simp only [sub_sq]; rw [av, intervalIntegral.integral_add, intervalIntegral.integral_sub]
  · simp only [intervalIntegral.integral_mul_const, intervalIntegral.integral_const_mul, intervalIntegral.integral_const, av, smul_eq_mul]; field_simp; ring
  all_goals exact Continuous.intervalIntegrable (by fun_prop) _ _
lemma av_sq {l h : ℝ} (o : l < h) {f : ℝ → ℝ} (a : Continuous f) : av l h f^2 ≤ av l h (fun x => f x^2) := by
  rw [← sub_nonneg, ← av_var o a]; exact div_nonneg (intervalIntegral.integral_nonneg o.le fun _ _ => sq_nonneg _) (by linarith)
lemma av_mono {l h : ℝ} (o : l < h) {f g : ℝ → ℝ} (e : ∀ x, f x ≤ g x) (a : Continuous f) (b : Continuous g) : av l h f ≤ av l h g := by
  simpa using av_le (k := 0) o (by simpa) a b b
lemma poin1 {l h k : ℝ} (o : l < h) (hk : 0 < k) (hp : k * (h-l) < π) {f g : ℝ → ℝ} (d : ∀ x, HasDerivAt f (g x) x) (b : Continuous g) :
    av l h (fun x => f x^2) ≤ av l h f^2 + 1/k^2 * av l h (fun x => g x^2) := by
  have a : Continuous f := continuous_iff_continuousAt.2 fun x => (d x).continuousAt
  have o' := sub_pos.2 o
  --> o' : 0 < h - l
  let F (x) := ∫ t in l..x, (f t - av l h f)
  have dF (x) : HasDerivAt F (f x - av l h f) x := ((a.sub continuous_const).integral_hasStrictDerivAt l x).hasDerivAt
  have Fl : F l = 0 := by simp [F]
  have Fh : F h = 0 := by
    simp only [F]; rw [intervalIntegral.integral_sub (a.intervalIntegrable _ _) intervalIntegrable_const, intervalIntegral.integral_const, av, smul_eq_mul]; field_simp; /-> ⊢ (∫ (x : ℝ) in l..h, f x) * (1 - 1) = 0 -/ ring
  let t (x) := k * tan (k * (x - (l+h)/2))
  have dt (x) (hx : x ∈ Set.Icc l h) : HasDerivAt t (k^2 + t x^2) x := by
    have c : cos (k * (x - (l+h)/2)) ≠ 0 := (cos_pos_of_mem_Ioo ⟨by nlinarith [hx.1], by nlinarith [hx.2]⟩).ne'
    refine (((hasDerivAt_tan c).comp x (((hasDerivAt_id' x).sub_const _).const_mul k)).const_mul k).congr_deriv ?_
    --> ⊢ k * (1 / cos (k * (x - (l + h) / 2)) ^ 2 * (k * 1)) = k ^ 2 + t x ^ 2
    rw [← inv_one_add_tan_sq c]; simp [t]; /-> ⊢ k * ((1 + tan (k * (x - (l + h) / 2)) ^ 2) * k) = k ^ 2 + (k * tan (k * (x - (l + h) / 2))) ^ 2 -/ ring
  have E (x hx) := ((dt x hx).fun_mul ((dF x).fun_mul (dF x))).fun_add (((dF x).fun_mul ((d x).sub_const (av l h f))).const_mul 2)
  --> E : ∀ x ∈ Set.Icc l h, HasDerivAt (fun i => t i * (F i * F i) + 2 * (F i * (f i - av l h f))) ((k ^ 2 + t x ^ 2) * (F x * F x) + t x * ((f x - av l h f) * F x + F x * (f x - av l h f)) + 2 * ((f x - av l h f) * (f x - av l h f) + F x * g x)) x
  have := intervalIntegral.integral_le_sub_of_hasDeriv_right_of_le (φ := fun x => (f x - av l h f)^2 - 1/k^2 * g x^2) o.le (fun x hx => (E x hx).continuousAt.continuousWithinAt)
    (fun x hx => (E x (Set.Ioo_subset_Icc_self hx)).hasDerivWithinAt) (Continuous.integrableOn_Icc (by fun_prop)) fun x _ => by
      --> x : ℝ;  x✝ : x ∈ Set.Ioo l h
      --> ⊢ (f x - av l h f) ^ 2 - 1 / k ^ 2 * g x ^ 2 ≤ (k ^ 2 + t x ^ 2) * (F x * F x) + t x * ((f x - av l h f) * F x + F x * (f x - av l h f)) + 2 * ((f x - av l h f) * (f x - av l h f) + F x * g x)
      have : (g x / k + k * F x)^2 = 1/k^2 * g x^2 + 2 * g x * F x + k^2 * F x^2 := by field_simp; /-> ⊢ (g x + k ^ 2 * F x) ^ 2 = g x * (g x + k ^ 2 * F x * 2) + k ^ 4 * F x ^ 2 -/ ring
      linarith [sq_nonneg (g x / k + k * F x), sq_nonneg (f x - av l h f + t x * F x)]
  --> this : ∫ (y : ℝ) in l..h, (f y - av l h f) ^ 2 - 1 / k ^ 2 * g y ^ 2 ≤ t h * (F h * F h) + 2 * (F h * (f h - av l h f)) - (t l * (F l * F l) + 2 * (F l * (f l - av l h f)))
  rw [intervalIntegral.integral_sub (Continuous.intervalIntegrable (by fun_prop) _ _) (Continuous.intervalIntegrable (by fun_prop) _ _), intervalIntegral.integral_const_mul] at this
  --> this : (∫ (x : ℝ) in l..h, (f x - av l h f) ^ 2) - 1 / k ^ 2 * ∫ (x : ℝ) in l..h, g x ^ 2 ≤ …
  simp only [Fl, Fh] at this
  --> this : … ≤ t h * (0 * 0) + 2 * (0 * (f h - av l h f)) - (t l * (0 * 0) + 2 * (0 * (f l - av l h f)))
  rw [← sub_le_iff_le_add', ← av_var o a]
  --> ⊢ (av l h fun x => (f x - av l h f) ^ 2) ≤ 1 / k ^ 2 * av l h fun x => g x ^ 2
  exact (div_le_div_of_nonneg_right (by linarith) o'.le).trans (mul_div_assoc _ _ _).le
lemma av_d (l h) {f g : ℝ → ℝ → ℝ} (d : ∀ x y, HasDerivAt (f · y) (g x y) x) (a : Continuous ↿f) (b : Continuous ↿g) (x) : HasDerivAt (fun x => av l h (f x)) (av l h (g x)) x := by
  obtain ⟨C, c⟩ := ((isCompact_closedBall x 1).prod (isCompact_uIcc (a := l) (b := h))).exists_bound_of_continuousOn b.continuousOn
  --> C : ℝ;  c : ∀ x_1 ∈ Metric.closedBall x 1 ×ˢ Set.uIcc l h, ‖↿g x_1‖ ≤ C
  exact (intervalIntegral.hasDerivAt_integral_of_dominated_loc_of_deriv_le (F := f) (F' := g) (bound := fun _ => C) (Metric.closedBall_mem_nhds x one_pos)
    (.of_forall fun x => (a.uncurry_left x).aestronglyMeasurable) ((a.uncurry_left x).intervalIntegrable _ _) (b.uncurry_left x).aestronglyMeasurable
    (.of_forall fun t ht y hy => c (y,t) ⟨hy, Set.uIoc_subset_uIcc ht⟩) intervalIntegrable_const (.of_forall fun t _ y _ => d y t)).2.div_const _
def ind (l h x : ℝ) : ℝ := if l < x ∧ x ≤ h then 1 else 0
lemma ind_int {l h : ℝ} (o : l < h) (f : ℝ → ℝ) : ∫ x, ind l h x * f x = ∫ x in l..h, f x := by
  rw [intervalIntegral.integral_of_le o.le, ← integral_indicator measurableSet_Ioc]; /-> ⊢ ∫ (x : ℝ), ind l h x * f x = ∫ (x : ℝ), (Set.Ioc l h).indicator f x ∂volume -/ simp [ind, Set.indicator]
def inB (l h : Fin 3 → ℝ) (x : Space) := ∀ d, l d < x d ∧ x d ≤ h d
def bx (l h : Fin 3 → ℝ) (x : Space) := ind (l 0) (h 0) (x 0) * ind (l 1) (h 1) (x 1) * ind (l 2) (h 2) (x 2)
lemma bx_c (l h x) : inB l h x ∧ bx l h x = 1 ∨ ¬ inB l h x ∧ bx l h x = 0 := by
  rw [show bx l h x = ∏ d, ind (l d) (h d) (x d) by simp [bx, Fin.prod_univ_three]]
  --> ⊢ inB l h x ∧ ∏ d, ind (l d) (h d) (x.ofLp d) = 1 ∨ ¬inB l h x ∧ ∏ d, ind (l d) (h d) (x.ofLp d) = 0
  simp only [ind, Fintype.prod_boole]; split_ifs with k
  --> k : ∀ (i : Fin 3), l i < x.ofLp i ∧ x.ofLp i ≤ h i  ⊢ inB l h x ∧ 1 = 1 ∨ ¬inB l h x ∧ 1 = 0
  exacts [.inl ⟨k, rfl⟩, .inr ⟨k, rfl⟩]
lemma bxI (l h) : Integrable (bx l h) := by
  rw [← (PiLp.volume_preserving_toLp (Fin 3)).integrable_comp_emb (MeasurableEquiv.toLp 2 _).measurableEmbedding]
  --> ⊢ Integrable (bx l h ∘ WithLp.toLp 2) volume
  have this (d : Fin 3) : Integrable (ind (l d) (h d)) := by
    refine ((integrable_indicator_iff measurableSet_Ioc).2 (continuous_const (y := (1:ℝ)).integrableOn_Ioc (μ := volume) (a := l d) (b := h d))).congr (.of_forall fun x => ?_)
    --> x : ℝ  ⊢ (Set.Ioc (l d) (h d)).indicator (fun x => 1) x = ind (l d) (h d) x
    simp [ind, Set.indicator]
  have := Integrable.fintype_prod this
  --> this : Integrable (fun x => ∏ i, ind (l i) (h i) (x i)) (Measure.pi fun i => volume)
  simp only [Fin.prod_univ_three] at this; /-> this : Integrable (fun x => ind (l 0) (h 0) (x 0) * ind (l 1) (h 1) (x 1) * ind (l 2) (h 2) (x 2)) (Measure.pi fun i => volume) -/ exact this
def v3 (x y z : ℝ) : Space := !₂[x,y,z]
@[fun_prop] lemma v3_c {X} [TopologicalSpace X] {f g h : X → ℝ} (a : Continuous f) (b : Continuous g) (c : Continuous h) : Continuous fun x => v3 (f x) (g x) (h x) := by unfold v3; fun_prop
lemma iter3 {F : Space → ℝ} (h : Integrable F) : ∫ x, F x = ∫ x, ∫ y, ∫ z, F (v3 x y z) := …  -- left out, as it's proved elsewhere
def vo (l h : Fin 3 → ℝ) := (h 0 - l 0) * (h 1 - l 1) * (h 2 - l 2)
lemma vo_p {l h : Fin 3 → ℝ} (o : ∀ d, l d < h d) : 0 < vo l h := mul_pos (mul_pos (sub_pos.2 (o 0)) (sub_pos.2 (o 1))) (sub_pos.2 (o 2))
lemma bx_av {l h : Fin 3 → ℝ} (o : ∀ d, l d < h d) {F : Space → ℝ} (i : Integrable fun x => bx l h x * F x) :
    ∫ x, bx l h x * F x = vo l h * av (l 0) (h 0) fun x => av (l 1) (h 1) fun y => av (l 2) (h 2) fun z => F (v3 x y z) := by
  have e (x y z) : bx l h (v3 x y z) = ind (l 0) (h 0) x * ind (l 1) (h 1) y * ind (l 2) (h 2) z := rfl
  have := sub_pos.2 (o 0); have := sub_pos.2 (o 1); have := sub_pos.2 (o 2)
  --> this✝¹ : 0 < h 0 - l 0;  this✝ : 0 < h 1 - l 1;  this : 0 < h 2 - l 2
  rw [iter3 i]; simp only [e, mul_assoc, integral_const_mul]; simp only [ind_int (o _), av, intervalIntegral.integral_div, vo]; /-> ⊢ ∫ (x : ℝ) in l 0..h 0, ∫ (x_1 : ℝ) in l 1..h 1, ∫ (x_2 : ℝ) in l 2..h 2, F (v3 x x_1 x_2) = (h 0 - l 0) * (h 1 - l 1) * (h 2 - l 2) * ((∫ (x : ℝ) in l 0..h 0, ∫ (x_1 : ℝ) in l 1..h 1, ∫ (t : ℝ) in l 2..h 2, F (v3 x x_1 t)) / (h 2 - l 2) / (h 1 - l 1) / (h 0 - l 0)) -/ field_simp
lemma bx2 (l h) (f : SS) : Integrable fun x => bx l h x * f x^2 := by simpa only [sq, mul_assoc] using imul (imul (bxI l h) f) f
lemma poin3 {l h : Fin 3 → ℝ} {k} (o : ∀ d, l d < h d) (hk : 0 < k) (hp : ∀ d, k * (h d - l d) < π) (f : SS) :
    ∫ x, bx l h x * f x^2 ≤ (∫ x, bx l h x * f x)^2 / vo l h + 1/k^2 * ∑ d, ∫ x, bx l h x * D d f x^2 := by
  have c := f.continuous; have c0 := (D 0 f).continuous; have c1 := (D 1 f).continuous; have c2 := (D 2 f).continuous
  --> c : Continuous ⇑f;  c0 : Continuous ⇑((D 0) f);  c1 : Continuous ⇑((D 1) f)
  --> c2 : Continuous ⇑((D 2) f)
  have dd (d) (p : ℝ → Space) (e : ∀ t, p 0 + t • ee d = p t) (t) : HasDerivAt (fun t => f (p t)) (D d f (p t)) t := by simpa only [e] using Dline d f (p 0) t
  have d0 (y z) := dd 0 (v3 · y z) fun t => by ext i; /-> y z t : ℝ;  i : Fin 3  ⊢ (v3 0 y z + t • ee 0).ofLp i = (v3 t y z).ofLp i -/ fin_cases i <;> simp [v3, ee]
  --> d0 : ∀ (y z t : ℝ), HasDerivAt (fun t => f (v3 t y z)) (((D 0) f) (v3 t y z)) t
  have d1 (x z) := dd 1 (v3 x · z) fun t => by ext i; /-> x z t : ℝ;  i : Fin 3  ⊢ (v3 x 0 z + t • ee 1).ofLp i = (v3 x t z).ofLp i -/ fin_cases i <;> simp [v3, ee]
  --> d1 : ∀ (x z t : ℝ), HasDerivAt (fun t => f (v3 x t z)) (((D 1) f) (v3 x t z)) t
  have d2 (x y) := dd 2 (v3 x y ·) fun t => by ext i; /-> x y t : ℝ;  i : Fin 3  ⊢ (v3 x y 0 + t • ee 2).ofLp i = (v3 x y t).ofLp i -/ fin_cases i <;> simp [v3, ee]
  --> d2 : ∀ (x y t : ℝ), HasDerivAt (fun t => f (v3 x y t)) (((D 2) f) (v3 x y t)) t
  have kp : 0 ≤ 1/k^2 := by positivity
  have a (x) := av_le (o 1) (fun y => poin1 (o 2) hk (hp 2) (d2 x y) (by fun_prop)) (by fun_prop) (by fun_prop) (by fun_prop)
  --> a : ∀ (x : ℝ), (av (l 1) (h 1) fun y => av (l 2) (h 2) fun x_1 => f (v3 x y x_1) ^ 2) ≤ (av (l 1) (h 1) fun y => (av (l 2) (h 2) fun t => f (v3 x y t)) ^ 2) + 1 / k ^ 2 * av (l 1) (h 1) fun y => av (l 2) (h 2) fun x_1 => ((D 2) f) (v3 x y x_1) ^ 2
  have a := av_le (o 0) a (by fun_prop) (by fun_prop) (by fun_prop)
  --> a : (av (l 0) (h 0) fun x => av (l 1) (h 1) …) ≤ (av (l 0) (h 0) fun x => av (l 1) (h 1) …) + 1 / k ^ 2 * av (l 0) (h 0) fun x => …
  have b (x) := poin1 (o 1) hk (hp 1) (av_d (l 2) (h 2) (f := fun y z => f (v3 x y z)) (fun y z => d1 x z y) (by fun_prop) (by fun_prop)) (by fun_prop)
  --> b : ∀ (x : ℝ), (av (l 1) (h 1) fun x_1 => (av (l 2) (h 2) fun z => f (v3 x x_1 z)) ^ 2) ≤ (av (l 1) (h 1) fun x_1 => av (l 2) (h 2) fun z => f (v3 x x_1 z)) ^ 2 + 1 / k ^ 2 * av (l 1) (h 1) fun x_1 => (av (l 2) (h 2) fun z => ((D 1) f) (v3 x x_1 z)) ^ 2
  have b := av_le (o 0) b (by fun_prop) (by fun_prop) (by fun_prop)
  --> b : (av (l 0) (h 0) fun x => av (l 1) (h 1) …) ≤ (av (l 0) (h 0) fun x => …) + 1 / k ^ 2 * av (l 0) (h 0) fun x => …
  have e (x y) := av_d (l 2) (h 2) (f := fun x z => f (v3 x y z)) (fun x z => d0 y z x) (by fun_prop) (by fun_prop) x
  --> e : ∀ (x y : ℝ), HasDerivAt (fun x => av (l 2) (h 2) fun z => f (v3 x y z)) (av (l 2) (h 2) fun z => ((D 0) f) (v3 x y z)) x
  have e := poin1 (o 0) hk (hp 0) (av_d (l 1) (h 1) e (by fun_prop) (by fun_prop)) (by fun_prop)
  --> e : (av (l 0) (h 0) fun x => (av (l 1) (h 1) fun y => …) ^ 2) ≤ (av (l 0) (h 0) fun x => av (l 1) (h 1) fun y => av (l 2) (h 2) fun z => f (v3 x y z)) ^ 2 + 1 / k ^ 2 * av (l 0) (h 0) fun x => (av (l 1) (h 1) fun y => av (l 2) (h 2) fun z => ((D 0) f) (v3 x y z)) ^ 2
  have j (g : SS) (x) := have := g.continuous; av_mono (o 1) (fun y => av_sq (o 2) (f := fun z => g (v3 x y z)) (by fun_prop)) (by fun_prop) (by fun_prop)
  --> j : ∀ (g : SS) (x : ℝ), (av (l 1) (h 1) fun y => (av (l 2) (h 2) fun z => g (v3 x y z)) ^ 2) ≤ av (l 1) (h 1) fun y => av (l 2) (h 2) fun x_1 => g (v3 x y x_1) ^ 2
  have j1 := av_mono (o 0) (j (D 1 f)) (by fun_prop) (by fun_prop)
  --> j1 : (av (l 0) (h 0) fun x => av (l 1) (h 1) fun y => (av (l 2) (h 2) fun z => ((D 1) f) (v3 x y z)) ^ 2) ≤ av (l 0) (h 0) fun x => av (l 1) (h 1) fun y => av (l 2) (h 2) fun x_1 => ((D 1) f) (v3 x y x_1) ^ 2
  have j0 := av_mono (o 0) (fun x => (av_sq (o 1) (f := fun y => av (l 2) (h 2) fun z => D 0 f (v3 x y z)) (by fun_prop)).trans (j (D 0 f) x)) (by fun_prop) (by fun_prop)
  --> j0 : (av (l 0) (h 0) fun x => (av (l 1) (h 1) fun y => av (l 2) (h 2) fun z => ((D 0) f) (v3 x y z)) ^ 2) ≤ av (l 0) (h 0) fun x => av (l 1) (h 1) fun y => av (l 2) (h 2) fun x_1 => ((D 0) f) (v3 x y x_1) ^ 2
  have v := vo_p o
  --> v : 0 < vo l h
  have z (t : ℝ) : (vo l h * t)^2 / vo l h = vo l h * t^2 := by field_simp
  simp only [bx_av o (bx2 l h _), bx_av o (imul (bxI l h) f), z, ← mul_sum]
  --> ⊢ (vo l h * av (l 0) (h 0) fun x => av (l 1) (h 1) fun y => av (l 2) (h 2) fun z => f (v3 x y z) ^ 2) ≤ vo l h * (av (l 0) (h 0) fun x => av (l 1) (h 1) fun y => av (l 2) (h 2) fun z => f (v3 x y z)) ^ 2 + 1 / k ^ 2 * (vo l h * ∑ i, av (l 0) (h 0) fun x => av (l 1) (h 1) fun y => av (l 2) (h 2) fun z => ((D i) f) (v3 x y z) ^ 2)
  rw [mul_left_comm, ← mul_add, Fin.sum_univ_three]; refine mul_le_mul_of_nonneg_left ?_ v.le
  --> ⊢ (av (l 0) (h 0) …) ≤ … + 1 / k ^ 2 * (((av (l 0) (h 0) fun x => av (l 1) (h 1) fun y => av (l 2) (h 2) fun z => ((D 0) f) (v3 x y z) ^ 2) + av (l 0) (h 0) fun x => av (l 1) (h 1) fun y => av (l 2) (h 2) fun z => ((D 1) f) (v3 x y z) ^ 2) + av (l 0) (h 0) fun x => av (l 1) (h 1) fun y => av (l 2) (h 2) fun z => ((D 2) f) (v3 x y z) ^ 2)
  linarith [mul_le_mul_of_nonneg_left j1 kp, mul_le_mul_of_nonneg_left j0 kp]
def erf (x : ℝ) : ℝ := … (left out)
def im (a x : ℝ) : ℕ → ℝ
  | 0 => √π / (2*√a) * erf (√a * x)
  | n+1 => (n * im a x (n-1) - x^n * exp (-a * x^2)) / (2*a)
lemma im_d {a : ℝ} (ha : 0 < a) (n x) : HasDerivAt (fun x => im a x n) (x^n * exp (-a*x^2)) x := by
  induction n using Nat.strong_induction_on with | _ n ih =>
  --> ih : ∀ m < n, HasDerivAt (fun x => im a x m) (x ^ m * rexp (-a * x ^ 2)) x
  rcases n with _ | n <;> simp only [im]
  --> ih : ∀ m < 0, HasDerivAt (fun x => im a x m) (x ^ m * rexp (-a * x ^ 2)) x
  --> ⊢ HasDerivAt (fun x => √π / (2 * √a) * erf (√a * x)) (x ^ 0 * rexp (-a * x ^ 2)) x
  · refine (((((show Continuous fun t => exp (-t^2) by fun_prop).integral_hasStrictDerivAt 0 _).hasDerivAt.comp x ((hasDerivAt_id' x).const_mul √a)).const_mul (2/√π)).const_mul _).congr_deriv ?_
    --> ⊢ √π / (2 * √a) * (2 / √π * (rexp (-(√a * x) ^ 2) * (√a * 1))) = x ^ 0 * rexp (-a * x ^ 2)
    rw [mul_pow, sq_sqrt ha.le]; /-> ⊢ √π / (2 * √a) * (2 / √π * (rexp (-(a * x ^ 2)) * (√a * 1))) = x ^ 0 * rexp (-a * x ^ 2) -/ field_simp
  --> ih : ∀ m < n + 1, HasDerivAt (fun x => im a x m) (x ^ m * rexp (-a * x ^ 2)) x
  --> ⊢ HasDerivAt (fun x => (↑n * im a x (n - 1) - x ^ n * rexp (-a * x ^ 2)) / (2 * a)) (x ^ (n + 1) * rexp (-a * x ^ 2)) x
  · refine ((((ih (n-1) (by omega)).const_mul _).fun_sub ((hasDerivAt_pow n x).fun_mul ((hasDerivAt_pow 2 x).const_mul (-a)).exp)).div_const _).congr_deriv ?_
    --> ⊢ (↑n * (x ^ (n - 1) * rexp (-a * x ^ 2)) - (↑n * x ^ (n - 1) * rexp (-a * x ^ 2) + x ^ n * (rexp (-a * x ^ 2) * (-a * (↑2 * x ^ (2 - 1)))))) / (2 * a) = x ^ (n + 1) * rexp (-a * x ^ 2)
    simp; field_simp; /-> ⊢ ↑n * x ^ (n - 1) - (↑n * x ^ (n - 1) + -(a * x * x ^ n * 2)) = a * 2 * x ^ (n + 1) -/ ring
lemma im_i {a l h : ℝ} (ha : 0 < a) (o : l < h) (A n) : ∫ x, ind l h x * g1 a A n x = im a (h-A) n - im a (l-A) n := by
  rw [ind_int o]; /-> ⊢ ∫ (x : ℝ) in l..h, g1 a A n x = im a (h - A) n - im a (l - A) n -/ exact intervalIntegral.integral_eq_sub_of_hasDerivAt (f := fun x => im a (x-A) n) (fun x _ => (im_d ha n (x-A)).comp_sub_const x A) (Continuous.intervalIntegrable (by unfold g1; fun_prop) _ _)
lemma bx_prim {a : ℝ} {l h : Fin 3 → ℝ} (ha : 0 < a) (o : ∀ d, l d < h d) (A i j k) : ∫ x, bx l h x * prim a A i j k x =
    (im a (h 0-A 0) i - im a (l 0-A 0) i) * (im a (h 1-A 1) j - im a (l 1-A 1) j) * (im a (h 2-A 2) k - im a (l 2-A 2) k) := by
  simp only [← im_i ha (o _)]; rw [← int3]; congr 1; funext x; rw [prim_eq ha, bx]; /-> x : Space  ⊢ ind (l 0) (h 0) (x.ofLp 0) * ind (l 1) (h 1) (x.ofLp 1) * ind (l 2) (h 2) (x.ofLp 2) * (g1 a (A.ofLp 0) i (x.ofLp 0) * g1 a (A.ofLp 1) j (x.ofLp 1) * g1 a (A.ofLp 2) k (x.ofLp 2)) = ind (l 0) (h 0) (x.ofLp 0) * g1 a (A.ofLp 0) i (x.ofLp 0) * (ind (l 1) (h 1) (x.ofLp 1) * g1 a (A.ofLp 1) j (x.ofLp 1)) * (ind (l 2) (h 2) (x.ofLp 2) * g1 a (A.ofLp 2) k (x.ofLp 2)) -/ ring
def e2 (a x : ℝ) := x * im a x 0 - im a x 1
def bb (a l h m k : ℝ) := (e2 a (k-l) - e2 a (m-l)) - (e2 a (k-h) - e2 a (m-h))
lemma bx_bx {a : ℝ} {l h m k : Fin 3 → ℝ} (ha : 0 < a) (o : ∀ d, l d < h d) (p : ∀ d, m d < k d) : GG a (bx l h) (bx m k) =
    bb a (l 0) (h 0) (m 0) (k 0) * bb a (l 1) (h 1) (m 1) (k 1) * bb a (l 2) (h 2) (m 2) (k 2) := by
  have de (x) : HasDerivAt (e2 a) (im a x 0) x := (((hasDerivAt_id' x).fun_mul (im_d ha 0 x)).fun_sub (im_d ha 1 x)).congr_deriv (by ring)
  have c : Continuous fun x => im a x 0 := continuous_iff_continuousAt.2 fun x => (im_d ha 0 x).continuousAt
  have e (d) : bb a (l d) (h d) (m d) (k d) = ∫ x, ind (l d) (h d) x * ∫ y, ind (m d) (k d) y * g1 a x 0 y := by
    simp only [im_i ha (p d)]
    --> ⊢ bb a (l d) (h d) (m d) (k d) = ∫ (x : ℝ), ind (l d) (h d) x * (im a (k d - x) 0 - im a (m d - x) 0)
    rw [ind_int (o d), intervalIntegral.integral_eq_sub_of_hasDerivAt (f := fun x => e2 a (m d - x) - e2 a (k d - x)) (fun x _ => (((de _).comp_const_sub (m d) x).fun_sub ((de _).comp_const_sub (k d) x)).congr_deriv (by ring)), bb]
    --> ⊢ e2 a (k d - l d) - e2 a (m d - l d) - (e2 a (k d - h d) - e2 a (m d - h d)) = e2 a (m d - h d) - e2 a (k d - h d) - (e2 a (m d - l d) - e2 a (k d - l d))
    · ring
    --> ⊢ IntervalIntegrable (fun x => im a (k d - x) 0 - im a (m d - x) 0) volume (l d) (h d)
    · exact ((c.comp (continuous_sub_left _)).sub (c.comp (continuous_sub_left _))).intervalIntegrable _ _
  simp only [e]; rw [← int3, GG]; congr 1; funext x
  --> x : Space
  --> ⊢ bx l h x * ∫ (y : Space), bx m k y * rexp (-a * d2 x y) = (ind (l 0) (h 0) (x.ofLp 0) * ∫ (y : ℝ), ind (m 0) (k 0) y * g1 a (x.ofLp 0) 0 y) * (ind (l 1) (h 1) (x.ofLp 1) * ∫ (y : ℝ), ind (m 1) (k 1) y * g1 a (x.ofLp 1) 0 y) * (ind (l 2) (h 2) (x.ofLp 2) * ∫ (y : ℝ), ind (m 2) (k 2) y * g1 a (x.ofLp 2) 0 y)
  have := int3 (fun y => ind (m 0) (k 0) y * g1 a (x 0) 0 y) (fun y => ind (m 1) (k 1) y * g1 a (x 1) 0 y) (fun y => ind (m 2) (k 2) y * g1 a (x 2) 0 y)
  --> this : ∫ (x_1 : Space), ind (m 0) (k 0) (x_1.ofLp 0) * g1 a (x.ofLp 0) 0 (x_1.ofLp 0) * (ind (m 1) (k 1) (x_1.ofLp 1) * g1 a (x.ofLp 1) 0 (x_1.ofLp 1)) * (ind (m 2) (k 2) (x_1.ofLp 2) * g1 a (x.ofLp 2) 0 (x_1.ofLp 2)) = ((∫ (x_1 : ℝ), ind (m 0) (k 0) x_1 * g1 a (x.ofLp 0) 0 x_1) * ∫ (x_1 : ℝ), ind (m 1) (k 1) x_1 * g1 a (x.ofLp 1) 0 x_1) * ∫ (x_1 : ℝ), ind (m 2) (k 2) x_1 * g1 a (x.ofLp 2) 0 x_1
  rw [(show ∫ y, bx m k y * exp (-a * d2 x y) = _ by congr 1; funext y; rw [d2_sy]; simp only [bx, d2, g1, mul_add, exp_add]; ring).trans this, bx]; /-> ⊢ ind (l 0) (h 0) (x.ofLp 0) * ind (l 1) (h 1) (x.ofLp 1) * ind (l 2) (h 2) (x.ofLp 2) * (((∫ (x_1 : ℝ), ind (m 0) (k 0) x_1 * g1 a (x.ofLp 0) 0 x_1) * ∫ (x_1 : ℝ), ind (m 1) (k 1) x_1 * g1 a (x.ofLp 1) 0 x_1) * ∫ (x_1 : ℝ), ind (m 2) (k 2) x_1 * g1 a (x.ofLp 2) 0 x_1) = … -/ ring
def li (l h : Fin 3 → ℝ) : SS →ₗ[ℝ] ℝ where
  toFun f := ∫ x, bx l h x * f x
  map_add' f g := by simp [mul_add, integral_add (imul (bxI l h) _) (imul (bxI l h) _)]
  map_smul' c f := by simp [mul_left_comm _ c, integral_const_mul]
section cells
variable {N : ℕ} {l h : ℕ → Fin 3 → ℝ} (o : ∀ c < N, ∀ d, l c d < h c d) (dj : ∀ c < N, ∀ e < N, ∀ x, inB (l c) (h c) x → inB (l e) (h e) x → c = e)
include dj in
lemma one_cell (x) : (∀ y : ℕ → ℝ, ∑ c ∈ range N, y c * bx (l c) (h c) x = 0) ∨ ∃ e, ∀ y : ℕ → ℝ, ∑ c ∈ range N, y c * bx (l c) (h c) x = y e := by
  by_cases k : ∃ e < N, inB (l e) (h e) x
  --> k : ∃ e < N, inB (l e) (h e) x
  · obtain ⟨e, a, b⟩ := k
    --> e : ℕ;  a : e < N;  b : inB (l e) (h e) x
    refine .inr ⟨e, fun y => ?_⟩
    --> y : ℕ → ℝ
    rw [sum_eq_single_of_mem e (mem_range.2 a)]
    --> ⊢ y e * bx (l e) (h e) x = y e
    · rw [((bx_c _ _ x).resolve_right fun z => z.1 b).2, mul_one]
    --> ⊢ ∀ b ∈ range N, b ≠ e → y b * bx (l b) (h b) x = 0
    · intro c hc n; /-> c : ℕ;  hc : c ∈ range N;  n : c ≠ e  ⊢ y c * bx (l c) (h c) x = 0 -/ rw [((bx_c _ _ x).resolve_left fun z => n (dj c (mem_range.1 hc) e a x z.1 b)).2, mul_zero]
  --> k : ¬∃ e < N, inB (l e) (h e) x
  · exact .inl fun y => sum_eq_zero fun c hc => by rw [((bx_c _ _ x).resolve_left fun z => k ⟨c, mem_range.1 hc, z.1⟩).2, mul_zero]
include o dj
lemma cellP {U : ℕ → ℝ} {t k1 : ℝ} (ht : 0 < t) (hU : ∀ c < N, 0 < U c ∧ ∀ d, √(2*U c/t) * (h c d - l c d) < π) (W f : SS) (hW : ∀ x, W x ≤ k1 + ∑ c ∈ range N, U c * bx (l c) (h c) x) :
    ip f (ml W f) ≤ k1 * ip f f + t * ip f (T f) + ∑ c ∈ range N, U c * (li (l c) (h c) f ^2 / vo (l c) (h c)) := by
  have a := (hip f (ml W f)).le (((hip f f).mul k1).add (HI.sum (range N) fun c _ => (hi (bx2 (l c) (h c) f)).mul (U c))) fun x => by
    --> x : Space
    --> ⊢ f x * ((ml W) f) x ≤ k1 * (f x * f x) + ∑ i ∈ range N, U i * (bx (l i) (h i) x * f x ^ 2)
    simp only [ml_eq, ← mul_assoc, ← sum_mul]; /-> ⊢ f x * W x * f x ≤ k1 * f x * f x + (∑ i ∈ range N, U i * bx (l i) (h i) x) * f x ^ 2 -/ linarith [mul_le_mul_of_nonneg_left (hW x) (sq_nonneg (f x))]
  --> a : (ip f) ((ml W) f) ≤ k1 * (ip f) f + ∑ i ∈ range N, U i * ∫ (x : Space), bx (l i) (h i) x * f x ^ 2
  have b (g : SS) := (HI.sum (range N) fun c _ => hi (bx2 (l c) (h c) g)).le (hip g g) fun x => by
    --> g : SS;  x : Space  ⊢ ∑ i ∈ range N, bx (l i) (h i) x * g x ^ 2 ≤ g x * g x
    rcases one_cell dj x with k | ⟨e, k⟩ <;> simp only [mul_comm (bx _ _ _), k] <;> nlinarith
  --> b : ∀ (g : SS), ∑ i ∈ range N, ∫ (x : Space), bx (l i) (h i) x * g x ^ 2 ≤ (ip g) g
  have c : ∑ c ∈ range N, U c * ∫ x, bx (l c) (h c) x * f x^2 ≤ ∑ c ∈ range N, (U c * (li (l c) (h c) f ^2 / vo (l c) (h c)) + t/2 * ∑ d, ∫ x, bx (l c) (h c) x * D d f x^2) := sum_le_sum fun c hc => by
    --> c : ℕ;  hc : c ∈ range N
    --> ⊢ U c * ∫ (x : Space), bx (l c) (h c) x * f x ^ 2 ≤ … + t / 2 * ∑ d, ∫ (x : Space), bx (l c) (h c) x * ((D d) f) x ^ 2
    rw [mem_range] at hc; obtain ⟨p, q⟩ := hU c hc
    --> hc : c < N;  p : 0 < U c;  q : ∀ (d : Fin 3), √(2 * U c / t) * (h c d - l c d) < π
    refine (mul_le_mul_of_nonneg_left (poin3 (o c hc) (by positivity) q f) p.le).trans (le_of_eq ?_)
    --> ⊢ U c * ((∫ (x : Space), bx (l c) (h c) x * f x) ^ 2 / vo (l c) (h c) + 1 / √(2 * U c / t) ^ 2 * …) = U c * ((li (l c) (h c)) f ^ 2 / vo (l c) (h c)) + t / 2 * ∑ d, ∫ (x : Space), bx (l c) (h c) x * ((D d) f) x ^ 2
    rw [sq_sqrt (by positivity), mul_add, ← mul_assoc]; congr 2; /-> ⊢ U c * (1 / (2 * U c / t)) = t / 2 -/ field_simp
  simp only [Fin.sum_univ_three, sum_add_distrib, ← mul_sum] at c
  --> c : … ≤ ∑ x ∈ range N, U x * ((li (l x) (h x)) f ^ 2 / vo (l x) (h x)) + t / 2 * (((∑ x ∈ range N, ∫ (x_1 : Space), bx (l x) (h x) x_1 * ((D 0) f) x_1 ^ 2) + ∑ x ∈ range N, ∫ (x_1 : Space), bx (l x) (h x) x_1 * ((D 1) f) x_1 ^ 2) + ∑ x ∈ range N, ∫ (x_1 : Space), bx (l x) (h x) x_1 * ((D 2) f) x_1 ^ 2)
  have b (d) := mul_le_mul_of_nonneg_left (b (D d f)) ht.le
  --> b : ∀ (d : Fin 3), t * ∑ i ∈ range N, ∫ (x : Space), bx (l i) (h i) x * ((D d) f) x ^ 2 ≤ t * (ip ((D d) f)) ((D d) f)
  rw [ipT, Fin.sum_univ_three]; /-> ⊢ (ip f) ((ml W) f) ≤ k1 * (ip f) f + t * (((ip ((D 0) f)) ((D 0) f) + (ip ((D 1) f)) ((D 1) f) + (ip ((D 2) f)) ((D 2) f)) / 2) + … -/ linarith [b 0, b 1, b 2]
lemma cellG (y : ℕ → ℝ) (u : SS) {n} {c a : ℕ → ℝ} {e k : ℝ} (he : 0 ≤ e) (hk : 0 < k) (ha : ∀ j < n, 0 < a j)
    (H : ∀ t, 0 ≤ t → 1 ≤ (2*t+k) * (e + ∑ j ∈ range n, c j * exp (-t / a j))) :
    2 * ∑ p ∈ range N, y p * li (l p) (h p) u ≤ ip u (T u) + k * ip u u + e * (∑ p ∈ range N, y p^2 * vo (l p) (h p)) + qf N (fun p q => ∑ j ∈ range n, c j * √(a j/π)^3 * GG (a j) (bx (l p) (h p)) (bx (l q) (h q))) y := by
  have v (p) (hp : p ∈ range N) : HI (bx (l p) (h p)) (vo (l p) (h p)) := ⟨bxI _ _, by
    --> p : ℕ;  hp : p ∈ range N  ⊢ ∫ (x : Space), bx (l p) (h p) x = vo (l p) (h p)
    have this (d : Fin 3) : ∫ x, ind (l p d) (h p d) x = h p d - l p d := by simpa using ind_int (o p (mem_range.1 hp) d) 1
    simp only [bx, int3, this, vo]⟩
  have i := (HI.sum _ fun p hp => (v p hp).mul (y p)).1
  --> i : Integrable (fun x => ∑ i ∈ range N, y i * bx (l i) (h i) x) volume
  have := green i ((HI.sum _ fun p hp => (v p hp).mul (y p^2)).cg (fun x => by rcases one_cell dj x with k | ⟨e, k⟩ <;> simp [k]) rfl) u he hk ha H
  --> this : 2 * ∫ (x : Space), (∑ i ∈ range N, y i * bx (l i) (h i) x) * u x ≤ (ip u) (T u) + k * (ip u) u + e * ∑ i ∈ range N, y i ^ 2 * vo (l i) (h i) + ∑ j ∈ range n, c j * (√(a j / π) ^ 3 * GG (a j) (fun x => ∑ i ∈ range N, y i * bx (l i) (h i) x) fun x => ∑ i ∈ range N, y i * bx (l i) (h i) x)
  refine le_trans (le_of_eq ?_) (this.trans (le_of_eq ?_))
  --> ⊢ 2 * ∑ p ∈ range N, y p * (li (l p) (h p)) u = 2 * ∫ (x : Space), (∑ i ∈ range N, y i * bx (l i) (h i) x) * u x
  · congr 1; /-> ⊢ ∑ p ∈ range N, y p * (li (l p) (h p)) u = ∫ (x : Space), (∑ i ∈ range N, y i * bx (l i) (h i) x) * u x -/ exact ((HI.sum (range N) fun p _ => (hi (imul (bxI (l p) (h p)) u)).mul (y p)).cg (fun x => by simp only [sum_mul, mul_assoc]) rfl).2.symm
  --> ⊢ (ip u) (T u) + k * (ip u) u + e * ∑ i ∈ range N, y i ^ 2 * vo (l i) (h i) + ∑ j ∈ range n, c j * (√(a j / π) ^ 3 * GG (a j) (fun x => ∑ i ∈ range N, y i * bx (l i) (h i) x) fun x => ∑ i ∈ range N, y i * bx (l i) (h i) x) = …
  · congr 1
    --> ⊢ ∑ j ∈ range n, c j * (√(a j / π) ^ 3 * GG (a j) (fun x => ∑ i ∈ range N, y i * bx (l i) (h i) x) fun x => ∑ i ∈ range N, y i * bx (l i) (h i) x) = qf N (fun p q => ∑ j ∈ range n, c j * √(a j / π) ^ 3 * GG (a j) (bx (l p) (h p)) (bx (l q) (h q))) y
    have (j) (hj : j ∈ range n) := (GGI i i (ha j (mem_range.1 hj))).2.symm.trans ((HI.sum (range N) fun p _ => HI.sum (range N) fun q _ => (GGI (bxI (l p) (h p)) (bxI (l q) (h q)) (ha j (mem_range.1 hj))).mul (y p * y q)).cg (fun x => by
      --> j : ℕ;  hj : j ∈ range n;  x : Space × Space
      --> ⊢ ∑ i ∈ range N, ∑ i_1 ∈ range N, y i * y i_1 * (bx (l i) (h i) x.1 * bx (l i_1) (h i_1) x.2 * rexp (-a j * d2 x.1 x.2)) = ((∑ i ∈ range N, y i * bx (l i) (h i) x.1) * ∑ i ∈ range N, y i * bx (l i) (h i) x.2) * rexp (-a j * d2 x.1 x.2)
      rw [sum_mul_sum]; simp only [sum_mul]; congr! 2; ring) rfl).2
    --> this : ∀ j ∈ range n, (GG (a j) … …) = ∑ i ∈ range N, ∑ i_1 ∈ range N, y i * y i_1 * GG (a j) (bx (l i) (h i)) (bx (l i_1) (h i_1))
    rw [sum_congr rfl fun j hj => by rw [this j hj]]
    --> ⊢ ∑ j ∈ range n, c j * (√(a j / π) ^ 3 * ∑ i ∈ range N, ∑ i_1 ∈ range N, y i * y i_1 * GG (a j) (bx (l i) (h i)) (bx (l i_1) (h i_1))) = …
    simp only [qf, mul_sum, sum_mul]; rw [sum_comm]; congr! 1; rw [sum_comm]; congr! 2; /-> a✝² : x✝² ∈ range N;  a✝¹ : x✝¹ ∈ range N;  a✝ : x✝ ∈ range n  ⊢ c x✝ * (√(a x✝ / π) ^ 3 * (y x✝² * y x✝¹ * GG (a x✝) (bx (l x✝²) (h x✝²)) (bx (l x✝¹) (h x✝¹)))) = y x✝² * (c x✝ * √(a x✝ / π) ^ 3 * GG (a x✝) (bx (l x✝²) (h x✝²)) (bx (l x✝¹) (h x✝¹))) * y x✝¹ -/ ring
end cells
end Q
end
noncomputable section
open MeasureTheory Finset Real Filter Topology
namespace Q
variable {n : ℕ}
abbrev Cf (n) := Fin n → Space
structure TF (f : Cf n → ℝ) : Prop where
  d : ContDiff ℝ (⊤ : ℕ∞) f
  s : HasCompactSupport f
def pd (i : Fin n) (k) (f : Cf n → ℝ) (x) := fderiv ℝ f x (Pi.single i (ee k))
lemma TF.pd {f : Cf n → ℝ} (h : TF f) (i k) : TF (pd i k f) := ⟨(h.d.fderiv_right (m := (⊤ : ℕ∞)) le_rfl).clm_apply contDiff_const, h.s.fderiv_apply ℝ _⟩
lemma TF.im {f g : Cf n → ℝ} (h : TF f) (c : Continuous g) : Integrable fun x => g x * (f x * f x) :=
  (c.mul (h.d.continuous.mul h.d.continuous)).integrable_of_hasCompactSupport h.s.mul_left.mul_left
lemma TF.i {f : Cf n → ℝ} (h : TF f) : Integrable fun x => f x * f x := by simpa using h.im (continuous_const (y := 1))
lemma pdline {f : Cf n → ℝ} (h : ContDiff ℝ (⊤ : ℕ∞) f) (i k) (x : Cf n) : HasDerivAt (fun t : ℝ => f (x + t • (Pi.single i (ee k) : Cf n))) (pd i k f x) 0 :=
  ((h.differentiable (by simp) x).hasFDerivAt.hasLineDerivAt _)
lemma consD : ContDiff ℝ (⊤ : ℕ∞) fun p : Space × Cf n => (Fin.cons p.1 p.2 : Cf (n+1)) := contDiff_pi.2 fun i => by cases i using Fin.cases <;> simp <;> fun_prop
lemma csl {X Y} [TopologicalSpace X] [T2Space X] [TopologicalSpace Y] {f : Y → ℝ} (h : HasCompactSupport f) (g : X → Y) (r : Y → X) (c : Continuous r) (e : ∀ x, r (g x) = x) : HasCompactSupport fun x => f (g x) :=
  HasCompactSupport.intro (IsCompact.image h c) fun x hx => by_contra fun k => hx ⟨g x, subset_tsupport _ k, e x⟩
def TF.sl {f : Cf (n+1) → ℝ} (h : TF f) (y : Cf n) : SS := (csl h.s (fun x : Space => Fin.cons x y) (· 0) (by fun_prop) (by simp)).toSchwartzMap (h.d.comp (consD.comp (contDiff_prodMk_left y)))
lemma TF.sl_eq {f : Cf (n+1) → ℝ} (h : TF f) (y x) : h.sl y x = f (Fin.cons x y) := rfl
lemma TF.sl_D {f : Cf (n+1) → ℝ} (h : TF f) (y x k) : D k (h.sl y) x = Q.pd 0 k f (Fin.cons x y) := by
  have := Dline k (h.sl y) x 0
  --> this : HasDerivAt (fun t => (h.sl y) (x + t • ee k)) (((D k) (h.sl y)) (x + 0 • ee k)) 0
  rw [zero_smul, add_zero] at this
  --> this : HasDerivAt (fun t => (h.sl y) (x + t • ee k)) (((D k) (h.sl y)) x) 0
  refine this.unique ((pdline h.d 0 k _).congr_of_eventuallyEq (.of_forall fun t => ?_))
  --> t : ℝ
  --> ⊢ (fun t => (h.sl y) (x + t • ee k)) t = (fun t => f (Fin.cons x y + t • Pi.single 0 (ee k))) t
  simp only [h.sl_eq]; congr 1; funext i; /-> i : Fin (n + 1)  ⊢ Fin.cons (x + t • ee k) y i = (Fin.cons x y + t • Pi.single 0 (ee k)) i -/ cases i using Fin.cases <;> simp
def ki (i : Fin n) (f : Cf n → ℝ) (x) := 1/2 * ∑ k, pd i k f x * pd i k f x
lemma TF.ki {f : Cf n → ℝ} (h : TF f) (i) : Integrable (ki i f) := ((HI.sum univ fun k _ => hi (h.pd i k).i).mul _).1
lemma TF.slT {f : Cf (n+1) → ℝ} (h : TF f) : HI (fun y => ip (h.sl y) (T (h.sl y))) (∫ x, Q.ki 0 f x) := (hi (h.ki 0)).cons.cg (fun y => by
  --> ⊢ ∫ (x : Space), Q.ki 0 f (Fin.cons x y) = (ip (h.sl y)) (T (h.sl y))
  simp only [Q.ki, ← h.sl_D]; rw [((HI.sum univ fun k _ => hip _ _).mul _).2, ipT]; ring) rfl
lemma TF.slN {f : Cf (n+1) → ℝ} (h : TF f) : HI (fun y => ip (h.sl y) (h.sl y)) (∫ x, f x * f x) := (hi h.i).cons
lemma TF.coul {f : Cf (n+1) → ℝ} (h : TF f) {A : Cf n → Space} (c : Continuous A) : Integrable fun x : Cf (n+1) => 1/‖x 0 - A (fun i => x i.succ)‖ * (f x * f x) := by
  have := h.d.continuous
  --> this : Continuous f
  have m : AEStronglyMeasurable _ (volume.prod volume) := ((show Measurable fun x : Cf (n+1) => 1/‖x 0 - A (fun i => x i.succ)‖ * (f x * f x) by fun_prop).comp consM).aestronglyMeasurable
  --> m : AEStronglyMeasurable ((fun x => 1 / ‖x 0 - A fun i => x i.succ‖ * (f x * f x)) ∘ fun p => Fin.cons p.1 p.2) (volume.prod volume)
  choose v a b using fun y => coulI (h.sl y) (A y)
  --> v : Cf n → ℝ;  a : ∀ (y : Cf n), HI (fun x => 1 / ‖x - A y‖ * ((h.sl y) x * (h.sl y) x)) (v y)
  --> b : ∀ (y : Cf n), v y ≤ 8 * (ip (h.sl y)) (T (h.sl y)) + (ip (h.sl y)) (h.sl y)
  refine (consI _).1 ((integrable_prod_iff' m).2 ⟨.of_forall fun y => (a y).1, ((h.slT.mul 8).add h.slN).1.mono' m.prod_swap.norm.integral_prod_right' (.of_forall fun y => ?_)⟩)
  --> y : Cf n
  --> ⊢ ‖∫ (x : Space), ‖(… ∘ fun p => Fin.cons p.1 p.2) (x, y)‖‖ ≤ 8 * (ip (h.sl y)) (T (h.sl y)) + (ip (h.sl y)) (h.sl y)
  rw [norm_of_nonneg (integral_nonneg fun _ => norm_nonneg _)]
  --> ⊢ ∫ (x : Space), ‖((fun x => 1 / ‖x 0 - A fun i => x i.succ‖ * (f x * f x)) ∘ fun p => Fin.cons p.1 p.2) (x, y)‖ ≤ 8 * (ip (h.sl y)) (T (h.sl y)) + (ip (h.sl y)) (h.sl y)
  exact ((a y).cg (fun x => (norm_of_nonneg (mul_nonneg (by positivity) (mul_self_nonneg _))).symm) rfl).2.trans_le (b y)
lemma TF.perm {f : Cf n → ℝ} (h : TF f) (c : ℝ) (p : Equiv.Perm (Fin n)) : TF fun x => c * f (x ∘ p) :=
  ⟨contDiff_const.mul (h.d.comp (contDiff_pi.2 fun i => contDiff_apply ℝ _ (p i))), (csl h.s (fun x : Cf n => x ∘ p) (· ∘ p.symm) (by fun_prop) (fun x => by funext i; simp)).mul_left⟩
lemma ki_perm {f g : Cf n → ℝ} (h : TF f) (k : TF g) {c : ℝ} {p : Equiv.Perm (Fin n)} (e : ∀ x, g x = c * f (x ∘ p)) (i x) : ki (p i) g x = c * c * ki i f (x ∘ p) := by
  have this (d) : pd (p i) d g x = c * pd i d f (x ∘ p) := (pdline k.d _ _ _).unique (((pdline h.d i d _).const_mul c).congr_of_eventuallyEq (.of_forall fun t => by
    --> d : Fin 3;  t : ℝ
    --> ⊢ (fun t => g (x + t • Pi.single (p i) (ee d))) t = (fun y => c * f (x ∘ ⇑p + y • Pi.single i (ee d))) t
    simp only [e]; congr 2; funext j; /-> j : Fin n  ⊢ ((x + t • Pi.single (p i) (ee d)) ∘ ⇑p) j = (x ∘ ⇑p + t • Pi.single i (ee d)) j -/ simp [Pi.single_apply]))
  simp only [ki, this, Fin.sum_univ_three]; /-> ⊢ 1 / 2 * (c * pd i 0 f (x ∘ ⇑p) * (c * pd i 0 f (x ∘ ⇑p)) + c * pd i 1 f (x ∘ ⇑p) * (c * pd i 1 f (x ∘ ⇑p)) + c * pd i 2 f (x ∘ ⇑p) * (c * pd i 2 f (x ∘ ⇑p))) = c * c * (1 / 2 * (pd i 0 f (x ∘ ⇑p) * pd i 0 f (x ∘ ⇑p) + pd i 1 f (x ∘ ⇑p) * pd i 1 f (x ∘ ⇑p) + pd i 2 f (x ∘ ⇑p) * pd i 2 f (x ∘ ⇑p))) -/ ring
lemma ex2 {i j : Fin (n+2)} (h : i ≠ j) : ∃ p : Equiv.Perm (Fin (n+2)), p 0 = i ∧ p 1 = j := …  -- left out, as it's much like another proof
def off (V : Fin n → Fin n → ℝ) := ∑ i, ∑ j ∈ univ.erase i, V i j
lemma off_eq (V : Fin n → Fin n → ℝ) : off V = ∑ i, ∑ j, V i j - ∑ i, V i i := by simp [off]
lemma off_Iio (V : Fin n → Fin n → ℝ) (s : ∀ i j, V i j = V j i) : ∑ i, ∑ j ∈ Iio i, V i j = 1/2 * off V := by
  have : ∑ i, ∑ j ∈ Iio i, V i j = ∑ i, ∑ j ∈ Ioi i, V j i := sum_comm' (by simp)
  have e : off V = ∑ i, (∑ j ∈ Iio i, V i j + ∑ j ∈ Ioi i, V j i) := sum_congr rfl fun i _ => by
    --> i : Fin n;  x✝ : i ∈ univ  ⊢ ∑ j ∈ univ.erase i, V i j = ∑ j < i, V i j + ∑ j > i, V j i
    simp only [s _ i]; rw [← sum_union (disjoint_Ioi_Iio i).symm]; congr 1; ext j; /-> j : Fin n  ⊢ j ∈ univ.erase i ↔ j ∈ Iio i ∪ Ioi i -/ simp
  rw [sum_add_distrib] at e; /-> e : off V = ∑ x, ∑ j < x, V x j + ∑ x, ∑ j > x, V j x -/ linarith
def ham (v : Space → ℝ) (f : Cf n → ℝ) (x : Cf n) := ∑ i, ki i f x + (∑ i, v (x i) + 1/2 * off fun i j => 1/‖x i - x j‖) * (f x * f x)
lemma ham_perm {f : Cf n → ℝ} (h : TF f) (c : ℝ) (p : Equiv.Perm (Fin n)) (v x) : ham v (fun x => c * f (x ∘ p)) x = c * c * ham v f (x ∘ p) := by
  simp only [ham, off_eq, sub_self, Function.comp_apply]
  --> ⊢ ∑ i, ki i (fun x => c * f (x ∘ ⇑p)) x + (∑ i, v (x i) + 1 / 2 * (∑ i, ∑ j, 1 / ‖x i - x j‖ - ∑ x, 1 / ‖0‖)) * (c * f (x ∘ ⇑p) * (c * f (x ∘ ⇑p))) = c * c * (∑ i, ki i f (x ∘ ⇑p) + (∑ x_1, v (x (p x_1)) + 1 / 2 * (∑ i, ∑ j, 1 / ‖x (p i) - x (p j)‖ - ∑ x, 1 / ‖0‖)) * (f (x ∘ ⇑p) * f (x ∘ ⇑p)))
  rw [← Equiv.sum_comp p (ki · _ x), Equiv.sum_comp p (fun i => v (x i)), Equiv.sum_comp p (fun i => ∑ j, 1/‖x i - x (p j)‖)]
  --> ⊢ ∑ i, ki (p i) (fun x => c * f (x ∘ ⇑p)) x + … = c * c * (∑ i, ki i f (x ∘ ⇑p) + (∑ i, v (x i) + 1 / 2 * (∑ i, ∑ j, 1 / ‖x i - x (p j)‖ - ∑ x, 1 / ‖0‖)) * (f (x ∘ ⇑p) * f (x ∘ ⇑p)))
  simp only [ki_perm h (h.perm c p) (fun _ => rfl), ← mul_sum, fun i => Equiv.sum_comp p (fun j => 1/‖x i - x j‖)]; /-> ⊢ c * c * ∑ i, ki i f (x ∘ ⇑p) + … = c * c * (∑ i, ki i f (x ∘ ⇑p) + (∑ i, v (x i) + 1 / 2 * (∑ i, ∑ j, 1 / ‖x i - x j‖ - ∑ x, 1 / ‖0‖)) * (f (x ∘ ⇑p) * f (x ∘ ⇑p))) -/ ring
lemma ae_dist : ∀ᵐ x : Cf n, ∀ i j, i ≠ j → x i ≠ x j := by
  simp only [ae_all_iff]; intro i j h
  have := Measure.addHaar_submodule (volume : Measure (Cf n)) (LinearMap.eqLocus (LinearMap.proj (R := ℝ) (φ := fun _ => Space) i) (LinearMap.proj j)) fun k => by
    have := Submodule.eq_top_iff'.1 k (Pi.single i (ee 0)); simp [h.symm, ee] at this
  exact measure_eq_zero_iff_ae_notMem.1 this
structure WF (n) where
  f : (Fin n → Bool) → Cf n → ℝ
  t : ∀ s, TF (f s)
  a : ∀ (p : Equiv.Perm (Fin n)) s x, f (s ∘ p) (x ∘ p) = sg p * f s x
def WF.v (P : WF n) : FV n := ⟨fun z => P.f (fun i => (z i).1) (fun i => (z i).2), ⟨by
  --> ⊢ Measurable fun z => P.f (fun i => (z i).1) fun i => (z i).2
  have : Measurable fun p : (Fin n → Bool) × Cf n => P.f p.1 p.2 := measurable_from_prod_countable_right fun s => (P.t s).d.continuous.measurable
  exact this.comp (MeasurableEquiv.arrowProdEquivProdArrow Bool Space (Fin n)).measurable, by
  --> ⊢ ∃ C, ∀ (z : Fin n → Z), |(fun z => P.f (fun i => (z i).1) fun i => (z i).2) z| ≤ C * ∏ i, bw (z i)
  have this (s) : ∃ C, ∀ x : Cf n, ‖P.f s x * ∏ i, (1 + ‖x i‖)^2‖ ≤ C := ((P.t s).d.continuous.mul (by fun_prop)).bounded_above_of_compact_support (P.t s).s.mul_right
  choose C h using this
  --> C : (Fin n → Bool) → ℝ;  h : ∀ (s : Fin n → Bool) (x : Cf n), ‖P.f s x * ∏ i, (1 + ‖x i‖) ^ 2‖ ≤ C s
  obtain ⟨K, k⟩ := Finite.exists_le C
  --> K : ℝ;  k : ∀ (i : Fin n → Bool), C i ≤ K
  refine ⟨K, fun z => ?_⟩
  --> z : Fin n → Z  ⊢ |(fun z => P.f (fun i => (z i).1) fun i => (z i).2) z| ≤ K * ∏ i, bw (z i)
  simp only [bw, prod_inv_distrib]; rw [le_mul_inv_iff₀ (by positivity)]
  --> ⊢ |P.f (fun i => (z i).1) fun i => (z i).2| * ∏ x, (1 + ‖(z x).2‖) ^ 2 ≤ K
  refine le_trans ?_ ((h (fun i => (z i).1) (fun i => (z i).2)).trans (k _))
  --> ⊢ … ≤ ‖(P.f (fun i => (z i).1) fun i => (z i).2) * ∏ i, (1 + ‖(z i).2‖) ^ 2‖
  rw [norm_mul]; exact mul_le_mul_of_nonneg_left (le_abs_self _) (abs_nonneg _)⟩, fun p z => P.a p (fun i => (z i).1) (fun i => (z i).2)⟩
def TI (F : (Fin n → Bool) → Cf n → ℝ) (v : ℝ) := HI (fun x => ∑ s, F s x) v
lemma fpT (f g : FV n) : TI (fun s x => f.1 (fun i => (s i, x i)) * g.1 (fun i => (s i, x i))) (n.factorial * fp f g) := by
  have m := (volume_measurePreserving_arrowProdEquivProdArrow Bool Space (Fin n)).symm
  --> m : MeasurePreserving (⇑(MeasurableEquiv.arrowProdEquivProdArrow Bool Space (Fin n)).symm) volume volume
  have i := (m.integrable_comp_emb (MeasurableEquiv.measurableEmbedding _)).2 (GdI f.2.1 g.2.1)
  --> i : Integrable ((fun z => ↑f z * ↑g z) ∘ ⇑(MeasurableEquiv.arrowProdEquivProdArrow Bool Space (Fin n)).symm) volume
  have c (F : (Fin n → Bool) → ℝ) : ∫ s, F s = ∑ s, F s := by
    have this (s : Fin n → Bool) : volume {s} = 1 := by
      rw [← Set.univ_pi_singleton, volume_pi_pi]; /-> ⊢ ∏ i, volume {s i} = 1 -/ exact prod_eq_one fun i _ => Measure.count_singleton _
    rw [integral_fintype .of_finite]; /-> ⊢ ∑ x, volume.real {x} • F x = ∑ s, F s -/ simp [Measure.real, this]
  refine (hi i.integral_prod_right).cg (fun x => c _) (((integral_prod_symm _ i).symm.trans (m.integral_comp' (fun z => f.1 z * g.1 z))).trans ?_)
  --> ⊢ ∫ (y : Fin n → Bool × Space), ↑f y * ↑g y ∂volume = ↑n.factorial * (fp f) g
  rw [fp_eq]; /-> ⊢ … = ↑n.factorial * ((∫ (x : Fin n → Z), ↑f x * ↑g x) / ↑n.factorial) -/ field_simp
lemma TI.perm {F G : (Fin n → Bool) → Cf n → ℝ} {v} (h : TI F v) (p : Equiv.Perm (Fin n)) (e : ∀ s x, F (s ∘ p) (x ∘ p) = G s x) : TI G v :=
  (HI.perm h p).cg (fun x => by simp only [← e]; exact (Equiv.sum_comp (p.symm.arrowCongr (.refl Bool)) _).symm) rfl
lemma sumcons (F : (Fin (n+1) → Bool) → ℝ) : ∑ s, F s = ∑ a, ∑ s, F (Fin.cons a s) := by
  rw [← Equiv.sum_comp (Fin.consEquiv fun _ => Bool), Fintype.sum_prod_type]; rfl
lemma zcons (a : Bool) (z : Space) (s : Fin n → Bool) (x : Cf n) : (Fin.cons (a,z) (fun i => (s i, x i)) : Fin (n+1) → Z) = fun i => ((Fin.cons a s : _ → Bool) i, (Fin.cons z x : Cf _) i) := by
  funext i; /-> i : Fin (n + 1)  ⊢ Fin.cons (a, z) (fun i => (s i, x i)) i = (Fin.cons a s i, Fin.cons z x i) -/ cases i using Fin.cases <;> simp
lemma WF.gam (P : WF (n+1)) (u v) : HI (fun y => ∑ s, ip u ((P.t s).sl y) * ip v ((P.t s).sl y)) (n.factorial * gam P.v u v) :=
  (HI.sum univ fun a _ => fpT (an (so u a) P.v) (an (so v a) P.v)).cg (fun y => by rw [sumcons]; simp only [an_so, zcons]; rfl) (by rw [Q.gam, mul_sum])
def pr (F : Space × Space → ℝ) (u v : SS) := ∫ z : Space × Space, u z.1 * v z.2 * F z
def CC (F : Space × Space → ℝ) := Continuous F ∧ HasCompactSupport F
lemma CC.i {F g} (h : CC F) (c : Continuous g) : Integrable fun z => g z * F z := (c.mul h.1).integrable_of_hasCompactSupport h.2.mul_left
def s2 (f : Cf (n+2) → ℝ) (y : Cf n) (z : Space × Space) := f (Fin.cons z.1 (Fin.cons z.2 y))
lemma TF.s2 {f : Cf (n+2) → ℝ} (h : TF f) (y) : CC (s2 f y) := ⟨h.d.continuous.comp (by fun_prop), csl h.s _ (fun x => (x 0, x 1)) (by fun_prop) (by simp)⟩
lemma WF.Gam (P : WF (n+2)) (p q r t) : HI (fun y => ∑ s, pr (s2 (P.f s) y) p q * pr (s2 (P.f s) y) r t) (n.factorial * Gam P.v p q r t) := by
  have e (s y) (u v : SS) : pr (s2 (P.f s) y) u v = ∫ b, v b * ∫ a, u a * P.f s (Fin.cons a (Fin.cons b y)) := by
    refine (integral_prod_symm _ (((P.t s).s2 y).i (by fun_prop))).trans ?_
    --> ⊢ ∫ (y_1 : Space) (x : Space), u (x, y_1).1 * v (x, y_1).2 * s2 (P.f s) y (x, y_1) = …
    simp only [← integral_const_mul, s2, mul_assoc, mul_left_comm (u _)]
  exact (HI.sum univ fun a _ => HI.sum univ fun b _ => fpT (an (so q b) (an (so p a) P.v)) (an (so t b) (an (so r a) P.v))).cg (fun y => by simp only [sumcons, an_so, zcons, e]; rfl) (by simp only [Q.Gam, mul_sum])
def S2 (M : ℕ) (F : ℕ → ℕ → ℝ) := ∑ i ∈ range M, ∑ j ∈ range M, F i j
def WF.pair (P : WF (n+2)) (V : Space × Space → ℝ) := ∑ s, ∫ x : Cf (n+2), V (x 0, x 1) * (P.f s x * P.f s x)
lemma WF.baz (P : WF (n+2)) {V} (c : Continuous V) {M} {u : ℕ → SS} {W : T4}
    (h : ∀ F, CC F → S4 M (fun p q r s => W p q r s * (pr F (u p) (u q) * pr F (u r) (u s))) ≤ ∫ z, V z * (F z * F z)) :
    n.factorial * S4 M (fun p q r s => W p q r s * Q.Gam P.v (u p) (u q) (u r) (u s)) ≤ P.pair V := by
  have kk (s) := (hi ((P.t s).im (g := fun x => V (x 0, x 1)) (by fun_prop))).cons.cons
  --> kk : ∀ (s : Fin (n + 2) → Bool), HI (fun y => ∫ (x : Space) (x_1 : Space), V (Fin.cons x_1 (Fin.cons x y) 0, Fin.cons x_1 (Fin.cons x y) 1) * (P.f s (Fin.cons x_1 (Fin.cons x y)) * P.f s (Fin.cons x_1 (Fin.cons x y)))) (∫ (x : Cf (n + 2)), V (x 0, x 1) * (P.f s x * P.f s x))
  refine le_trans (le_of_eq ?_) ((HI.sum (range M) fun p _ => HI.sum (range M) fun q _ => HI.sum (range M) fun r _ => HI.sum (range M) fun s _ => (P.Gam (u p) (u q) (u r) (u s)).mul (W p q r s)).le
    (HI.sum univ fun s _ => kk s) fun y => ?_)
  --> ⊢ … = ∑ i ∈ range M, ∑ i_1 ∈ range M, ∑ i_2 ∈ range M, ∑ i_3 ∈ range M, W i i_1 i_2 i_3 * (↑n.factorial * Q.Gam P.v (u i) (u i_1) (u i_2) (u i_3))
  · simp only [S4, mul_sum, mul_left_comm (W _ _ _ _)]
  --> y : Cf n
  --> ⊢ ∑ i ∈ range M, ∑ i_1 ∈ range M, ∑ i_2 ∈ range M, ∑ i_3 ∈ range M, W i i_1 i_2 i_3 * ∑ s, pr (s2 (P.f s) y) (u i) (u i_1) * pr (s2 (P.f s) y) (u i_2) (u i_3) ≤ ∑ i, ∫ (x : Space) (x_1 : Space), V (Fin.cons x_1 (Fin.cons x y) 0, Fin.cons x_1 (Fin.cons x y) 1) * (P.f i (Fin.cons x_1 (Fin.cons x y)) * P.f i (Fin.cons x_1 (Fin.cons x y)))
  simp only [mul_sum, sum_comm (s := range M) (t := (univ : Finset (Fin (n+2) → Bool)))]
  --> ⊢ ∑ y_1, ∑ x ∈ range M, ∑ x_1 ∈ range M, ∑ x_2 ∈ range M, ∑ x_3 ∈ range M, W x x_1 x_2 x_3 * (pr (s2 (P.f y_1) y) (u x) (u x_1) * pr (s2 (P.f y_1) y) (u x_2) (u x_3)) ≤ …
  refine sum_le_sum fun s _ => (h _ ((P.t s).s2 y)).trans (le_of_eq (integral_prod_symm _ ?_))
  --> s : Fin (n + 2) → Bool;  x✝ : s ∈ univ
  --> ⊢ Integrable (fun z => V z * (s2 (P.f s) y z * s2 (P.f s) y z)) (volume.prod volume)
  have := ((P.t s).s2 y).i (c.mul ((P.t s).s2 y).1)
  --> this : Integrable (fun z => (V * s2 (P.f s) y) z * s2 (P.f s) y z) volume
  simp only [Pi.mul_apply, mul_assoc] at this; /-> this : Integrable (fun z => V z * (s2 (P.f s) y z * s2 (P.f s) y z)) volume -/ exact this
lemma WF.one (P : WF (n+1)) {v : Space → ℝ} (iv : ∀ s, Integrable fun x => v (x 0) * (P.f s x * P.f s x)) {M} {u : ℕ → SS} {O : ℕ → ℕ → ℝ}
    (h : ∀ f : SS, 0 ≤ ip f (T f) + (∫ x, v x * (f x * f x)) + S2 M fun i j => O i j * (ip (u i) f * ip (u j) f)) :
    0 ≤ (∑ s, ((∫ x, ki 0 (P.f s) x) + ∫ x, v (x 0) * (P.f s x * P.f s x))) + n.factorial * S2 M fun i j => O i j * Q.gam P.v (u i) (u j) := by
  have := (HI.sum univ fun s _ => (P.t s).slT.add (hi (iv s)).cons).add (HI.sum (range M) fun i _ => HI.sum (range M) fun j _ => (P.gam (u i) (u j)).mul (O i j))
  --> this : HI (fun x => ∑ i, ((ip (⋯.sl x)) (T (⋯.sl x)) + ∫ (x_1 : Space), v (Fin.cons x_1 x 0) * (P.f i (Fin.cons x_1 x) * P.f i (Fin.cons x_1 x))) + ∑ i ∈ range M, ∑ i_1 ∈ range M, O i i_1 * ∑ s, (ip (u i)) (⋯.sl x) * (ip (u i_1)) (⋯.sl x)) (∑ i, ((∫ (x : Cf (n + 1)), ki 0 (P.f i) x) + ∫ (x : Cf (n + 1)), v (x 0) * (P.f i x * P.f i x)) + ∑ i ∈ range M, ∑ i_1 ∈ range M, O i i_1 * (↑n.factorial * Q.gam P.v (u i) (u i_1)))
  simp only [S2, mul_sum, mul_left_comm _ (O _ _)]
  --> ⊢ 0 ≤ … + ∑ x ∈ range M, ∑ x_1 ∈ range M, O x x_1 * (↑n.factorial * Q.gam P.v (u x) (u x_1))
  rw [← this.2]; refine integral_nonneg fun y => ?_
  --> y : Cf n
  --> ⊢ 0 y ≤ ∑ i, ((ip (⋯.sl y)) (T (⋯.sl y)) + ∫ (x : Space), v (Fin.cons x y 0) * (P.f i (Fin.cons x y) * P.f i (Fin.cons x y))) + ∑ i ∈ range M, ∑ i_1 ∈ range M, O i i_1 * ∑ s, (ip (u i)) (⋯.sl y) * (ip (u i_1)) (⋯.sl y)
  simp only [mul_sum, sum_comm (s := range M) (t := (univ : Finset (Fin (n+1) → Bool))), ← sum_add_distrib]
  --> ⊢ 0 y ≤ ∑ x, (((ip (⋯.sl y)) (T (⋯.sl y)) + ∫ (x_1 : Space), v (Fin.cons x_1 y 0) * (P.f x (Fin.cons x_1 y) * P.f x (Fin.cons x_1 y))) + ∑ x_1 ∈ range M, ∑ x_2 ∈ range M, O x_1 x_2 * ((ip (u x_1)) (⋯.sl y) * (ip (u x_2)) (⋯.sl y)))
  exact sum_nonneg fun s _ => h _
lemma WF.sq (P : WF n) (p : Equiv.Perm (Fin n)) (s x) : P.f (s ∘ p) (x ∘ p) * P.f (s ∘ p) (x ∘ p) = P.f s x * P.f s x := by
  rw [P.a, mul_mul_mul_comm, sg_sq, one_mul]
def Pot (v : Space → ℝ) := ∀ n (f : Cf (n+1) → ℝ), TF f → Integrable fun x => v (x 0) * (f x * f x)
lemma hamI {v} (hv : Pot v) {f : Cf (n+2) → ℝ} (h : TF f) : Integrable (ham v f) := by
  have k (p : Equiv.Perm (Fin (n+2))) (V : Cf (n+2) → ℝ) (H : ∀ f, TF f → Integrable fun x => V x * (f x * f x)) : Integrable fun x => V (x ∘ p) * (f x * f x) := by
    simpa [Function.comp_assoc] using ((hi (H _ (h.perm 1 p.symm))).perm p).1
  have a (i) : Integrable fun x => v (x i) * (f x * f x) := by simpa using k (Equiv.swap 0 i) _ (hv _)
  have b (i j) (e : j ∈ univ.erase i) : Integrable fun x : Cf (n+2) => 1/‖x i - x j‖ * (f x * f x) := by
    obtain ⟨p, rfl, rfl⟩ := ex2 (ne_of_mem_erase e).symm
    --> p : Equiv.Perm (Fin (n + 2));  e : p 1 ∈ univ.erase (p 0)
    --> ⊢ Integrable (fun x => 1 / ‖x (p 0) - x (p 1)‖ * (f x * f x)) volume
    exact k p _ fun f h => h.coul (A := (· 0)) (by fun_prop)
  exact (((HI.sum univ fun i _ => hi (h.ki i)).add ((HI.sum univ fun i _ => hi (a i)).add ((HI.sum univ fun i _ => HI.sum _ fun j e => hi (b i j e)).mul (1/2)))).cg (fun x => by simp only [ham, off, add_mul, mul_assoc, sum_mul]) rfl).1
lemma WF.red (P : WF (n+2)) {v w} (hv : Pot v) (hw : Pot w) {V} (c : Continuous V) {E : ℝ}
    (h : ∀ x : Cf (n+2), (∀ i j, i ≠ j → x i ≠ x j) → E + ∑ i, w (x i) + 1/2 * off (fun i j => V (x i, x j)) ≤ ∑ i, v (x i) + 1/2 * off fun i j => 1/‖x i - x j‖) :
    E * ((n+2).factorial * fp P.v P.v) + (n+2) * (∑ s, ((∫ x, ki 0 (P.f s) x) + ∫ x, w (x 0) * (P.f s x * P.f s x))) + 1/2 * ((n+2) * ((n+1) * P.pair V)) ≤ ∑ s, ∫ x, ham v (P.f s) x := by
  have a (i) := TI.perm (G := fun s x => ki i (P.f s) x + w (x i) * (P.f s x * P.f s x)) (HI.sum univ fun s _ => (hi ((P.t s).ki 0)).add (hi (hw _ _ (P.t s)))) (Equiv.swap 0 i) fun s x => by
    --> i : Fin (n + 2);  s : Fin (n + 2) → Bool;  x : Fin (n + 2) → Space
    --> ⊢ ki 0 (P.f (s ∘ ⇑(Equiv.swap 0 i))) (x ∘ ⇑(Equiv.swap 0 i)) + w ((x ∘ ⇑(Equiv.swap 0 i)) 0) * (P.f (s ∘ ⇑(Equiv.swap 0 i)) (x ∘ ⇑(Equiv.swap 0 i)) * P.f (s ∘ ⇑(Equiv.swap 0 i)) (x ∘ ⇑(Equiv.swap 0 i))) = ki i (P.f s) x + w (x i) * (P.f s x * P.f s x)
    have := ki_perm (P.t (s ∘ Equiv.swap 0 i)) (P.t s) (c := sg (Equiv.swap 0 i)) (p := Equiv.swap 0 i) (fun x => by rw [P.a, ← mul_assoc, sg_sq, one_mul]) 0 x
    --> this : ki ((Equiv.swap 0 i) 0) (P.f s) x = sg (Equiv.swap 0 i) * sg (Equiv.swap 0 i) * ki 0 (P.f (s ∘ ⇑(Equiv.swap 0 i))) (x ∘ ⇑(Equiv.swap 0 i))
    rw [sg_sq, one_mul] at this; rw [P.sq, ← this]; /-> this : ki ((Equiv.swap 0 i) 0) (P.f s) x = ki 0 (P.f (s ∘ ⇑(Equiv.swap 0 i))) (x ∘ ⇑(Equiv.swap 0 i))  ⊢ ki ((Equiv.swap 0 i) 0) (P.f s) x + w ((x ∘ ⇑(Equiv.swap 0 i)) 0) * (P.f s x * P.f s x) = … -/ simp
  --> a : ∀ (i : Fin (n + 2)), TI (fun s x => ki i (P.f s) x + w (x i) * (P.f s x * P.f s x)) (∑ i, ((∫ (x : Cf (n + 2)), ki 0 (P.f i) x) + ∫ (x : Cf (n + 2)), w (x 0) * (P.f i x * P.f i x)))
  have b (i j) (e : j ∈ univ.erase i) : TI (fun s x => V (x i, x j) * (P.f s x * P.f s x)) (P.pair V) := by
    obtain ⟨p, rfl, rfl⟩ := ex2 (ne_of_mem_erase e).symm
    --> p : Equiv.Perm (Fin (n + 2));  e : p 1 ∈ univ.erase (p 0)
    --> ⊢ TI (fun s x => V (x (p 0), x (p 1)) * (P.f s x * P.f s x)) (P.pair V)
    exact TI.perm (HI.sum univ fun s _ => hi ((P.t s).im (g := fun x => V (x 0, x 1)) (by fun_prop))) p fun s x => by rw [P.sq]; /-> s : Fin (n + 2) → Bool;  x : Fin (n + 2) → Space  ⊢ V ((x ∘ ⇑p) 0, (x ∘ ⇑p) 1) * (P.f s x * P.f s x) = V (x (p 0), x (p 1)) * (P.f s x * P.f s x) -/ rfl
  have d : TI (fun s x => P.f s x * P.f s x) _ := fpT P.v P.v
  --> d : TI (fun s x => P.f s x * P.f s x) (↑(n + 2).factorial * (fp P.v) P.v)
  refine le_trans (le_of_eq ?_) ((((HI.mul d E).add (HI.sum univ fun i _ => a i)).add ((HI.sum univ fun i _ => HI.sum _ (b i)).mul (1/2))).lea (HI.sum univ fun s _ => hi (hamI hv (P.t s))) (ae_dist.mono fun x hx => ?_))
  --> ⊢ … = E * (↑(n + 2).factorial * (fp P.v) P.v) + ∑ i, ∑ i, ((∫ (x : Cf (n + 2)), ki 0 (P.f i) x) + ∫ (x : Cf (n + 2)), w (x 0) * (P.f i x * P.f i x)) + 1 / 2 * ∑ i, ∑ i ∈ univ.erase i, P.pair V
  · simp only [sum_const, card_erase_of_mem (mem_univ _)]; /-> ⊢ … = … + #univ • … + 1 / 2 * #univ • (#univ - 1) • P.pair V -/ simp
  --> x : Cf (n + 2);  hx : ∀ (i j : Fin (n + 2)), i ≠ j → x i ≠ x j
  --> ⊢ E * ∑ s, (fun s x => P.f s x * P.f s x) s x + ∑ i, ∑ s, (fun s x => ki i (P.f s) x + w (x i) * (P.f s x * P.f s x)) s x + 1 / 2 * ∑ i, ∑ i_1 ∈ univ.erase i, ∑ s, (fun s x => V (x i, x i_1) * (P.f s x * P.f s x)) s x ≤ ∑ i, ham v (P.f i) x
  simp only [sum_comm (γ := Fin (n+2)) (t := (univ : Finset (Fin (n+2) → Bool)))]
  --> ⊢ E * ∑ x_1, P.f x_1 x * P.f x_1 x + ∑ y, ∑ x_1, (ki x_1 (P.f y) x + w (x x_1) * (P.f y x * P.f y x)) + 1 / 2 * ∑ y, ∑ x_1, ∑ x_2 ∈ univ.erase x_1, V (x x_1, x x_2) * (P.f y x * P.f y x) ≤ ∑ i, ham v (P.f i) x
  rw [mul_sum, mul_sum, ← sum_add_distrib, ← sum_add_distrib]
  --> ⊢ ∑ x_1, (E * (P.f x_1 x * P.f x_1 x) + ∑ x_2, (ki x_2 (P.f x_1) x + w (x x_2) * (P.f x_1 x * P.f x_1 x)) + 1 / 2 * ∑ x_2, ∑ x_3 ∈ univ.erase x_2, V (x x_2, x x_3) * (P.f x_1 x * P.f x_1 x)) ≤ ∑ i, ham v (P.f i) x
  refine sum_le_sum fun s _ => ?_
  --> s : Fin (n + 2) → Bool;  x✝ : s ∈ univ
  --> ⊢ E * (P.f s x * P.f s x) + ∑ x_1, (ki x_1 (P.f s) x + w (x x_1) * (P.f s x * P.f s x)) + 1 / 2 * ∑ x_1, ∑ x_2 ∈ univ.erase x_1, V (x x_1, x x_2) * (P.f s x * P.f s x) ≤ ham v (P.f s) x
  have := mul_le_mul_of_nonneg_right (h x hx) (mul_self_nonneg (P.f s x))
  --> this : (E + ∑ i, w (x i) + 1 / 2 * off fun i j => V (x i, x j)) * (P.f s x * P.f s x) ≤ (∑ i, v (x i) + 1 / 2 * off fun i j => 1 / ‖x i - x j‖) * (P.f s x * P.f s x)
  simp only [ham, off, sum_add_distrib, ← sum_mul] at this ⊢; linarith
lemma pauliP {up} {f : Cf n → ℝ} (h : Pauli up f) (p : Equiv.Perm (Fin n)) (k : ∀ i, (p i).val < up ↔ i.val < up) (x) : f (x ∘ p) = sg p * f x := by
  induction' e : p.support.card using Nat.strong_induction_on with m ih generalizing p x
  --> m : ℕ
  --> ih : ∀ m_1 < m, ∀ (p : Equiv.Perm (Fin n)), (∀ (i : Fin n), ↑(p i) < up ↔ ↑i < up) → ∀ (x : Fin n → Space), #p.support = m_1 → f (x ∘ ⇑p) = sg p * f x
  --> e : #p.support = m
  by_cases z : p = 1
  --> z : p = 1
  · simp [z, sg]
  --> z : ¬p = 1
  obtain ⟨i, hi⟩ : ∃ i, p i ≠ i := by contrapose! z; /-> z : ∀ (i : Fin n), p i = i  ⊢ p = 1 -/ exact Equiv.ext z
  have := ih _ (e ▸ Equiv.Perm.card_support_swap_mul hi) (Equiv.swap i (p i) * p) (fun j => by
    --> j : Fin n  ⊢ ↑((Equiv.swap i (p i) * p) j) < up ↔ ↑j < up
    have := k i; have := k j
    --> this✝ : ↑(p i) < up ↔ ↑i < up;  this : ↑(p j) < up ↔ ↑j < up
    simp only [Equiv.Perm.mul_apply, Equiv.swap_apply_def]; split_ifs <;> omega) (x ∘ Equiv.swap i (p i)) rfl
  --> this : f ((x ∘ ⇑(Equiv.swap i (p i))) ∘ ⇑(Equiv.swap i (p i) * p)) = sg (Equiv.swap i (p i) * p) * f (x ∘ ⇑(Equiv.swap i (p i)))
  rw [h i (p i) hi.symm (k i).symm, sg_mul, sg_sw, if_neg hi.symm] at this
  --> this : f ((x ∘ ⇑(Equiv.swap i (p i))) ∘ ⇑(Equiv.swap i (p i) * p)) = -1 * sg p * -f x
  simpa [Function.comp_def] using this
theorem despin {v} (H : ∀ P : WF n, 0 ≤ ∑ s, ∫ x, ham v (P.f s) x) {up} {f : Cf n → ℝ} (t : TF f) (h : Pauli up f) : 0 ≤ ∫ x, ham v f x := by
  classical
  let R (s : Fin n → Bool) (p : Equiv.Perm (Fin n)) := ∀ i, s (p i) = true ↔ i.val < up
  let F (s) (x : Cf n) := ∑ p, if R s p then sg p * f (x ∘ p) else 0
  have k (s) : ∃ (c : ℝ) (p : Equiv.Perm (Fin n)), (F s = fun x => c * f (x ∘ p)) ∧ (R s 1 → c ≠ 0) := by
    by_cases e : ∃ p, R s p
    --> e : ∃ p, R s p
    · obtain ⟨p, hp⟩ := e
      --> p : Equiv.Perm (Fin n);  hp : R s p
      refine ⟨(univ.filter (R s)).card * sg p, p, funext fun x => ?_, fun _ => mul_ne_zero (Nat.cast_ne_zero.2 (card_ne_zero.2 ⟨p, by simpa⟩)) (left_ne_zero_of_mul_eq_one (sg_sq p))⟩
      --> x : Cf n  ⊢ F s x = ↑(#(filter (R s) univ)) * sg p * f (x ∘ ⇑p)
      rw [mul_assoc, ← nsmul_eq_mul, ← sum_const, sum_filter]
      --> ⊢ F s x = ∑ a, if ∀ (i : Fin n), s (a i) = true ↔ ↑i < up then sg p * f (x ∘ ⇑p) else 0
      refine sum_congr rfl fun q _ => ite_congr rfl (fun hq => ?_) fun _ => rfl
      --> q : Equiv.Perm (Fin n);  x✝ : q ∈ univ;  hq : ∀ (i : Fin n), s (q i) = true ↔ ↑i < up
      --> ⊢ sg q * f (x ∘ ⇑q) = sg p * f (x ∘ ⇑p)
      obtain ⟨r, rfl⟩ := mul_left_surjective p q
      --> r : Equiv.Perm (Fin n);  x✝ : (fun x => p * x) r ∈ univ
      --> hq : ∀ (i : Fin n), s (((fun x => p * x) r) i) = true ↔ ↑i < up
      --> ⊢ sg ((fun x => p * x) r) * f (x ∘ ⇑((fun x => p * x) r)) = sg p * f (x ∘ ⇑p)
      have := pauliP h r (fun i => (hp (r i)).symm.trans (hq i)) (x ∘ p)
      --> this : f ((x ∘ ⇑p) ∘ ⇑r) = sg r * f (x ∘ ⇑p)
      simp only [sg_mul, Equiv.Perm.coe_mul, ← Function.comp_assoc, this]; /-> ⊢ sg p * sg r * (sg r * f (x ∘ ⇑p)) = sg p * f (x ∘ ⇑p) -/ linear_combination sg p * f (x ∘ p) * sg_sq r
    --> e : ¬∃ p, R s p
    · rw [not_exists] at e; /-> e : ∀ (x : Equiv.Perm (Fin n)), ¬R s x -/ exact ⟨0, 1, by simp [F, e], fun z => (e 1 z).elim⟩
  choose c p e z using k
  --> c : (Fin n → Bool) → ℝ;  p : (Fin n → Bool) → Equiv.Perm (Fin n)
  --> e : ∀ (s : Fin n → Bool), F s = fun x => c s * f (x ∘ ⇑(p s))
  --> z : ∀ (s : Fin n → Bool), R s 1 → c s ≠ 0
  have := H ⟨F, fun s => e s ▸ t.perm _ _, fun q s x => by
    --> q : Equiv.Perm (Fin n);  s : Fin n → Bool;  x : Fin n → Space  ⊢ F (s ∘ ⇑q) (x ∘ ⇑q) = sg q * F s x
    simp only [F]; rw [← Equiv.sum_comp (Equiv.mulLeft q) (fun p => if R s p then sg p * f (x ∘ p) else 0), mul_sum]
    --> ⊢ (∑ p, if R (s ∘ ⇑q) p then sg p * f ((x ∘ ⇑q) ∘ ⇑p) else 0) = ∑ i, sg q * if R s ((Equiv.mulLeft q) i) then sg ((Equiv.mulLeft q) i) * f (x ∘ ⇑((Equiv.mulLeft q) i)) else 0
    congr! 1; /-> a✝ : x✝ ∈ univ  ⊢ (if R (s ∘ ⇑q) x✝ then sg x✝ * f ((x ∘ ⇑q) ∘ ⇑x✝) else 0) = sg q * if R s ((Equiv.mulLeft q) x✝) then sg ((Equiv.mulLeft q) x✝) * f (x ∘ ⇑((Equiv.mulLeft q) x✝)) else 0 -/ simp [R, sg_mul, ← mul_assoc, sg_sq, Function.comp_assoc]⟩
  --> this : 0 ≤ ∑ s, ∫ (x : Cf n), ham v ({ f := F, t := ⋯, a := ⋯ }.f s) x
  simp only [e, ham_perm t, integral_const_mul, permP _ (ham v f), ← sum_mul] at this
  --> this : 0 ≤ (∑ i, c i * c i) * ∫ (x : Fin n → Space), ham v f x
  exact nonneg_of_mul_nonneg_right this (sum_pos' (fun _ _ => mul_self_nonneg _) ⟨fun i => decide (i.val < up), mem_univ _, mul_self_pos.2 (z _ fun i => decide_eq_true_iff)⟩)
end Q
end
noncomputable section
open MeasureTheory Finset Real Filter Topology
namespace Q
variable {n : ℕ}
def F0 (x : ℝ) := ∫ t in (0:ℝ)..1, exp (-x * t^2)
lemma toCoul {X} [MeasureSpace X] [SigmaFinite (volume : Measure X)] {f d : X → ℝ} (mf : Measurable f) (md : Measurable d) (pf : ∀ x, 0 ≤ f x) (pd : ∀ x, 0 ≤ d x) {a C R : ℝ} (ha : 0 < a) (hC : 0 ≤ C)
    (h : ∀ g, 0 < g → HI (fun x => f x * exp (-g * d x^2)) (C * (√(a/(a+g))^3 * exp (-(a*g/(a+g)) * R)))) : HI (fun x => 1/d x * f x) (2/√π * C * √a * F0 (a*R)) := by
  let E (u) := ∫ t in (0:ℝ)..u, exp (-(a*R) * t^2)
  have dE (u) : HasDerivAt E (exp (-(a*R) * u^2)) u := ((show Continuous fun t => exp (-(a*R) * t^2) by fun_prop).integral_hasStrictDerivAt 0 u).hasDerivAt
  have dG (t) (_ : t ∈ Set.Ici (0:ℝ)) : HasDerivAt (fun t => C * √a * E (t/√(a+t^2))) (C * (√(a/(a+t^2))^3 * exp (-(a*t^2/(a+t^2)) * R))) t := by
    have p : 0 < a+t^2 := by positivity
    refine (((dE _).comp t ((hasDerivAt_id' t).fun_div (((hasDerivAt_pow 2 t).const_add a).sqrt p.ne') (by positivity))).const_mul _).congr_deriv ?_
    --> ⊢ C * √a * (rexp (-(a * R) * (t / √(a + t ^ 2)) ^ 2) * ((1 * √(a + t ^ 2) - t * (↑2 * t ^ (2 - 1) / (2 * √(a + t ^ 2)))) / √(a + t ^ 2) ^ 2)) = C * …
    rw [show -(a*R) * (t/√(a+t^2))^2 = -(a*t^2/(a+t^2)) * R by rw [div_pow, sq_sqrt p.le]; ring, sqrt_div ha.le]
    --> ⊢ C * √a * (… * ((1 * √(a + t ^ 2) - t * (↑2 * t ^ (2 - 1) / (2 * √(a + t ^ 2)))) / √(a + t ^ 2) ^ 2)) = C * ((√a / √(a + t ^ 2)) ^ 3 * rexp (-(a * t ^ 2 / (a + t ^ 2)) * R))
    generalize exp _ = e
    --> e : ℝ  ⊢ C * √a * (e * …) = C * ((√a / √(a + t ^ 2)) ^ 3 * e)
    norm_num; field_simp; rw [sq_sqrt p.le, sq_sqrt ha.le]; /-> ⊢ C * e * (a + t ^ 2 - t ^ 2) = C * a * e -/ ring
  have l : Tendsto (fun t => t/√(a+t^2)) atTop (𝓝 1) := by
    have := ((((tendsto_pow_atTop (α := ℝ) two_ne_zero).const_div_atTop a).add_const 1).sqrt).inv₀ (by simp)
    --> this : Tendsto (fun x => (√(a / x ^ 2 + 1))⁻¹) atTop (𝓝 (√(0 + 1))⁻¹)
    simp only [zero_add, sqrt_one, inv_one] at this
    --> this : Tendsto (fun x => (√(a / x ^ 2 + 1))⁻¹) atTop (𝓝 1)
    refine this.congr' ((eventually_gt_atTop 0).mono fun t ht => ?_)
    --> t : ℝ;  ht : 0 < t  ⊢ (√(a / t ^ 2 + 1))⁻¹ = (fun t => t / √(a + t ^ 2)) t
    simp only; /-> ⊢ (√(a / t ^ 2 + 1))⁻¹ = t / √(a + t ^ 2) -/ rw [div_add_one (by positivity), sqrt_div (by positivity), sqrt_sq ht.le, inv_div]
  have L := ((dE 1).continuousAt.tendsto.comp l).const_mul (C * √a)
  --> L : Tendsto (fun x => C * √a * (E ∘ fun t => t / √(a + t ^ 2)) x) atTop (𝓝 (C * √a * E 1))
  have i := integrableOn_Ioi_deriv_of_nonneg' dG (fun _ _ => by positivity) L
  --> i : IntegrableOn (fun x => C * (√(a / (a + x ^ 2)) ^ 3 * rexp (-(a * x ^ 2 / (a + x ^ 2)) * R))) (Set.Ioi 0) volume
  have v := integral_Ioi_of_hasDerivAt_of_nonneg' dG (fun _ _ => by positivity) L
  --> v : ∫ (x : ℝ) in Set.Ioi 0, C * (√(a / (a + x ^ 2)) ^ 3 * rexp (-(a * x ^ 2 / (a + x ^ 2)) * R)) = C * √a * E 1 - C * √a * E (0 / √(a + 0 ^ 2))
  have k := (ae_restrict_mem (μ := volume) (measurableSet_Ioi (a := (0:ℝ)))).mono fun t ht => h (t^2) (pow_pos ht 2)
  --> k : ∀ᵐ (x : ℝ) ∂volume.restrict (Set.Ioi 0), HI (fun x_1 => f x_1 * rexp (-x ^ 2 * d x_1 ^ 2)) (C * (√(a / (a + x ^ 2)) ^ 3 * rexp (-(a * x ^ 2 / (a + x ^ 2)) * R)))
  have I : Integrable (Function.uncurry fun t x => f x * exp (-t^2 * d x^2)) ((volume.restrict (Set.Ioi (0:ℝ))).prod volume) :=
    (integrable_prod_iff (Measurable.aestronglyMeasurable (by fun_prop))).2 ⟨k.mono fun t h => h.1, Integrable.congr i (k.mono fun t h => (h.cg (fun x => (norm_of_nonneg (mul_nonneg (pf x) (exp_pos _).le)).symm) rfl).2.symm)⟩
  have w := (integral_integral_swap I).symm.trans ((integral_congr_ae (k.mono fun t h => h.2)).trans v)
  --> w : ∫ (y : X), ∫ (x : ℝ) in Set.Ioi 0, f y * rexp (-x ^ 2 * d y ^ 2) = C * √a * E 1 - C * √a * E (0 / √(a + 0 ^ 2))
  refine (HI.mul ⟨I.integral_prod_right, w⟩ (2/√π)).cg (fun x => ?_) ?_
  --> x : X
  --> ⊢ 2 / √π * ∫ (x_1 : ℝ) in Set.Ioi 0, Function.uncurry (fun t x => f x * rexp (-t ^ 2 * d x ^ 2)) (x_1, x) = 1 / d x * f x
  · have e (t : ℝ) : -t^2 * d x^2 = -d x^2 * t^2 := by ring
    simp only [Function.uncurry, integral_const_mul, e]; rw [integral_gaussian_Ioi, sqrt_div pi_pos.le, sqrt_sq (pd x)]; /-> ⊢ 2 / √π * (f x * (√π / d x / 2)) = 1 / d x * f x -/ field_simp
  --> ⊢ 2 / √π * (C * √a * E 1 - C * √a * E (0 / √(a + 0 ^ 2))) = 2 / √π * C * √a * F0 (a * R)
  · simp [E, F0]; /-> ⊢ 2 / √π * (C * √a * ∫ (t : ℝ) in 0..1, rexp (-(a * R * t ^ 2))) = 2 / √π * C * √a * ∫ (t : ℝ) in 0..1, rexp (-(a * R * t ^ 2)) -/ ring
lemma gsq {p g : ℝ} (hp : 0 < p) (hg : 0 < g) : √(π/(p+g)) = √(π/p) * √(p/(p+g)) := by rw [← sqrt_mul (by positivity)]; congr 1; /-> ⊢ π / (p + g) = π / p * (p / (p + g)) -/ field_simp
lemma nucI {p : ℝ} (hp : 0 < p) (P A) : HI (fun x => 1/‖x-A‖ * exp (-p * d2 x P)) (2/√π * √(π/p)^3 * √p * F0 (p * d2 P A)) :=
  toCoul (Continuous.measurable (by fun_prop)) (by fun_prop) (fun _ => by positivity) (fun _ => by positivity) hp (by positivity) fun g hg => by
    --> ⊢ HI (fun x => rexp (-p * d2 x P) * rexp (-g * ‖x - A‖ ^ 2)) (√(π / p) ^ 3 * (√(p / (p + g)) ^ 3 * rexp (-(p * g / (p + g)) * d2 P A)))
    simp only [← d2_eq, gprod (add_pos hp hg)]
    --> ⊢ HI (fun x => rexp (-(p * g / (p + g)) * d2 P A) * rexp (-(p + g) * d2 x (cen p P g A))) …
    exact ((hi (gI (add_pos hp hg) _)).mul _).cg (fun _ => rfl) (by rw [gint (add_pos hp hg), gsq hp hg]; /-> ⊢ rexp (-(p * g / (p + g)) * d2 P A) * (√(π / p) * √(p / (p + g))) ^ 3 = √(π / p) ^ 3 * … -/ ring)
lemma eriI {p q : ℝ} (hp : 0 < p) (hq : 0 < q) (P A) : HI (fun z : Space × Space => 1/‖z.1-z.2‖ * (exp (-p * d2 z.1 P) * exp (-q * d2 z.2 A))) (2/√π * (√(π/p)^3 * √(π/q)^3) * √(p*q/(p+q)) * F0 (p*q/(p+q) * d2 P A)) :=
  toCoul (Continuous.measurable (by fun_prop)) (by fun_prop) (fun _ => by positivity) (fun _ => by positivity) (by positivity) (by positivity) fun g hg => by
    --> ⊢ HI (fun x => rexp (-p * d2 x.1 P) * rexp (-q * d2 x.2 A) * rexp (-g * ‖x.1 - x.2‖ ^ 2)) (√(π / p) ^ 3 * √(π / q) ^ 3 * (√(p * q / (p + q) / (p * q / (p + q) + g)) ^ 3 * rexp (-(p * q / (p + q) * g / (p * q / (p + q) + g)) * d2 P A)))
    simp only [← d2_eq]
    --> ⊢ HI (fun x => … * rexp (-g * d2 x.1 x.2)) …
    refine (GGI (gI hp P) (gI hq A) hg).cg (fun _ => rfl) ?_
    --> ⊢ (GG g (fun x => rexp (-p * d2 x P)) fun x => rexp (-q * d2 x A)) = √(π / p) ^ 3 * √(π / q) ^ 3 * …
    have e (x) : ∫ y, exp (-q * d2 y A) * exp (-g * d2 x y) = exp (-(q*g/(q+g)) * d2 x A) * √(π/(q+g))^3 := by simp only [d2_sy x]; /-> ⊢ ∫ (y : Space), rexp (-q * d2 y A) * rexp (-g * d2 y x) = rexp (-(q * g / (q + g)) * d2 A x) * √(π / (q + g)) ^ 3 -/ exact gint2 (add_pos hq hg) _ _
    simp only [GG, e, ← mul_assoc]; rw [integral_mul_const, gint2 (by positivity), mul_assoc, mul_comm (exp _)]
    --> ⊢ √(π / (p + q * g / (q + g))) ^ 3 * √(π / (q + g)) ^ 3 * rexp (-(p * (q * g / (q + g)) / (p + q * g / (q + g))) * d2 P A) = √(π / p) ^ 3 * √(π / q) ^ 3 * … * …
    simp only [← mul_pow]; rw [← sqrt_mul (by positivity), ← sqrt_mul (by positivity), ← sqrt_mul (by positivity)]
    --> ⊢ √(π / (p + q * g / (q + g)) * (π / (q + g))) ^ 3 * … = √(π / p * (π / q) * …) ^ 3 * …
    congr 3 <;> field_simp <;> ring
lemma HI.sep {X} [MeasureSpace X] [SigmaFinite (volume : Measure X)] {g : Fin n → X → ℝ} {v : Fin n → ℝ} (h : ∀ i, HI (g i) (v i)) : HI (fun x : Fin n → X => ∏ i, g i (x i)) (∏ i, v i) :=
  ⟨Integrable.fintype_prod fun i => (h i).1, by rw [integral_fintype_prod_volume_eq_prod]; simp only [(h _).2]⟩
lemma marg1 {g : Fin n → Space → ℝ} {v : Fin n → ℝ} (h : ∀ i, HI (g i) (v i)) (i) {F : Space → ℝ} {w} (k : HI F w) : HI (fun x : Cf n => F (x i) * ∏ l ∈ univ.erase i, g l (x l)) (w * ∏ l ∈ univ.erase i, v l) := by
  refine (HI.sep (g := fun l x => if l = i then F x else g l x) (v := fun l => if l = i then w else v l) fun l => by split_ifs; exacts [k, h l]).cg (fun x => ?_) ?_ <;>
    rw [← mul_prod_erase _ _ (mem_univ i), if_pos rfl, prod_congr rfl fun l hl => if_neg (ne_of_mem_erase hl)]
lemma marg2 {g : Fin (n+2) → Space → ℝ} {v : Fin (n+2) → ℝ} (h : ∀ i, HI (g i) (v i)) {i j} (ne : i ≠ j) {F : Space × Space → ℝ} {w} (k : HI F w) :
    HI (fun x : Cf (n+2) => F (x i, x j) * ∏ l ∈ (univ.erase i).erase j, g l (x l)) (w * ∏ l ∈ (univ.erase i).erase j, v l) := by
  obtain ⟨p, rfl, rfl⟩ := ex2 ne
  --> p : Equiv.Perm (Fin (n + 2));  ne : p 0 ≠ p 1
  --> ⊢ HI (fun x => F (x (p 0), x (p 1)) * ∏ l ∈ (univ.erase (p 0)).erase (p 1), g l (x l)) (w * ∏ l ∈ (univ.erase (p 0)).erase (p 1), v l)
  have r (f : Fin (n+2) → ℝ) : ∏ l ∈ (univ.erase (p 0)).erase (p 1), f l = ∏ l : Fin n, f (p l.succ.succ) := by
    simp only [← filter_ne', prod_filter]; rw [← Equiv.prod_comp p]; /-> ⊢ (∏ i, if p i ≠ p 0 then if p i ≠ p 1 then f (p i) else 1 else 1) = ∏ l, f (p l.succ.succ) -/ simp [Fin.prod_univ_succ, Fin.succ_succ_ne_one]
  let e : Cf (n+2) ≃ᵐ (Space × Space) × Cf n := ((MeasurableEquiv.piFinSuccAbove (fun _ => Space) 0).trans ((MeasurableEquiv.refl Space).prodCongr (MeasurableEquiv.piFinSuccAbove (fun _ => Space) 0))).trans MeasurableEquiv.prodAssoc.symm
  have m : MeasurePreserving e := volume_preserving_prodAssoc.symm.comp (((MeasurePreserving.id volume).prod (volume_preserving_piFinSuccAbove (fun _ => Space) 0)).comp (volume_preserving_piFinSuccAbove (fun _ => Space) 0))
  have s := HI.sep fun l : Fin n => h (p l.succ.succ)
  --> s : HI (fun x => ∏ i, g (p i.succ.succ) (x i)) (∏ i, v (p i.succ.succ))
  simp only [r]
  --> ⊢ HI (fun x => F (x (p 0), x (p 1)) * ∏ l, g (p l.succ.succ) (x (p l.succ.succ))) (w * ∏ l, v (p l.succ.succ))
  exact HI.perm ⟨(m.integrable_comp_emb e.measurableEmbedding).2 (k.1.mul_prod s.1), ((m.integral_comp' _).trans (integral_prod_mul F fun x : Cf n => ∏ l : Fin n, g (p l.succ.succ) (x l))).trans (by rw [k.2, s.2])⟩ p
def eri (a b c d : SS) := ∫ z : Space × Space, 1/‖z.1-z.2‖ * ((a z.1 * b z.1) * (c z.2 * d z.2))
open Classical in
def SG (n up : ℕ) : Subgroup (Equiv.Perm (Fin n)) where
  carrier := {p | ∀ i, (p i).val < up ↔ i.val < up}
  one_mem' := by simp
  mul_mem' := fun a b i => (a _).trans (b i)
  inv_mem' := fun {p} a i => by simpa using (a (p⁻¹ i)).symm
theorem slater (up : ℕ) (u : Fin (n+2) → SS) (o' : ∀ a b : Fin (n+2), (a.val < up ↔ b.val < up) → ip (u a) (u b) = if a = b then 1 else 0) (v : Space → ℝ)
    (i1 : ∀ a b, Integrable fun x => v x * (u a x * u b x))
    (i2 : ∀ a b c d, Integrable fun z : Space × Space => 1/‖z.1-z.2‖ * ((u a z.1 * u b z.1) * (u c z.2 * u d z.2))) :
    ∃ (f : Cf (n+2) → ℝ) (N : ℝ), ContDiff ℝ (⊤ : ℕ∞) f ∧ Pauli up f ∧ 0 < N ∧ HI (fun x => f x * f x) N ∧ (∀ i, Integrable (ki i f)) ∧
      HI (ham v f) (N * (∑ a, (ip (u a) (T (u a)) + ∫ x, v x * (u a x * u a x)) + 1/2 * off fun a b => eri (u a) (u a) (u b) (u b) - if (a.val < up ↔ b.val < up) then eri (u a) (u b) (u b) (u a) else 0)) := by
  have o (a) : ip (u a) (u a) = 1 := by rw [o' a a Iff.rfl, if_pos rfl]
  let G := SG (n+2) up
  have : Fintype G := Fintype.ofFinite _
  let f (x : Cf (n+2)) := ∑ p : G, sg p.1 * ∏ l, u (p.1 l) (x l)
  have fd : ContDiff ℝ (⊤ : ℕ∞) f := ContDiff.sum fun p _ => contDiff_const.mul (contDiff_prod fun l _ => ((u _).smooth ⊤).comp (contDiff_apply ℝ _ l))
  have sq (V : Cf (n+2) → ℝ) (F : G → Cf (n+2) → ℝ) {w : G → G → ℝ} (h : ∀ p q, HI (fun x => V x * (F p x * F q x)) (w p q)) :
      HI (fun x => V x * ((∑ p : G, sg p.1 * F p x) * ∑ p : G, sg p.1 * F p x)) (∑ p : G, ∑ q : G, sg p.1 * sg q.1 * w p q) :=
    (HI.sum univ fun p _ => HI.sum univ fun q _ => (h p q).mul (sg p.1 * sg q.1)).cg (fun x => by rw [sum_mul_sum]; simp only [mul_sum]; congr! 2; ring) rfl
  have hh (p q : G) (l) := hip (u (p.1 l)) (u (q.1 l))
  --> hh : ∀ (p q : ↥G) (l : Fin (n + 2)), HI (fun x => (u (↑p l)) x * (u (↑q l)) x) ((ip (u (↑p l))) (u (↑q l)))
  have nz {p q : G} {s : Finset (Fin (n+2))} (h : ∏ l ∈ s, ip (u (p.1 l)) (u (q.1 l)) ≠ 0) (l) (hl : l ∈ s) : p.1 l = q.1 l := by simpa [o' _ _ ((p.2 l).trans (q.2 l).symm)] using prod_ne_zero_iff.1 h l hl
  have one (i) (V : Space → ℝ) (w : Fin (n+2) → SS) (h : ∀ a b, Integrable fun x => V x * (w a x * w b x)) :=
    (sq (fun x => V (x i)) (fun p x => w (p.1 i) (x i) * ∏ l ∈ univ.erase i, u (p.1 l) (x l)) fun p q => (marg1 (hh p q) i (hi (h (p.1 i) (q.1 i)))).cg (fun x => by rw [prod_mul_distrib]; ring) rfl).cg (fun _ => rfl)
      (v := ∑ p : G, ∫ x, V x * (w (p.1 i) x * w (p.1 i) x)) (sum_congr rfl fun p _ => by
        --> i : Fin (n + 2);  V : Space → ℝ;  w : Fin (n + 2) → SS
        --> h : ∀ (a b : Fin (n + 2)), Integrable (fun x => V x * ((w a) x * (w b) x)) volume;  p : ↥G
        --> x✝ : p ∈ univ
        --> ⊢ ∑ q, sg ↑p * sg ↑q * ((∫ (x : Space), V x * ((w (↑p i)) x * (w (↑q i)) x)) * ∏ l ∈ univ.erase i, (ip (u (↑p l))) (u (↑q l))) = ∫ (x : Space), V x * ((w (↑p i)) x * (w (↑p i)) x)
        rw [Fintype.sum_eq_single p fun q ne => ?_]
        --> ⊢ sg ↑p * sg ↑p * ((∫ (x : Space), V x * ((w (↑p i)) x * (w (↑p i)) x)) * ∏ l ∈ univ.erase i, (ip (u (↑p l))) (u (↑p l))) = …
        · simp [sg_sq, o]
        --> q : ↥G;  ne : q ≠ p
        --> ⊢ sg ↑p * sg ↑q * ((∫ (x : Space), V x * ((w (↑p i)) x * (w (↑q i)) x)) * ∏ l ∈ univ.erase i, (ip (u (↑p l))) (u (↑q l))) = 0
        by_contra z
        --> z : ¬sg ↑p * sg ↑q * ((∫ (x : Space), V x * ((w (↑p i)) x * (w (↑q i)) x)) * ∏ l ∈ univ.erase i, (ip (u (↑p l))) (u (↑q l))) = 0
        --> ⊢ False
        have e := nz (right_ne_zero_of_mul (right_ne_zero_of_mul z))
        --> e : ∀ l ∈ univ.erase i, ↑p l = ↑q l
        simp only [mem_erase, mem_univ, and_true] at e
        --> e : ∀ (l : Fin (n + 2)), l ≠ i → ↑p l = ↑q l
        refine ne (Subtype.ext (Equiv.ext fun l => ?_))
        --> l : Fin (n + 2)  ⊢ ↑q l = ↑p l
        obtain ⟨m, hm⟩ := q.1.surjective (p.1 i)
        --> m : Fin (n + 2);  hm : ↑q m = ↑p i
        have := p.1.injective (a₁ := m) (a₂ := i); have := e m; have := e l
        --> this✝¹ : ↑p m = ↑p i → m = i;  this✝ : m ≠ i → ↑p m = ↑q m;  this : l ≠ i → ↑p l = ↑q l
        clear * - hm e; have := p.1.injective (a₁ := m) (a₂ := i); /-> this : ↑p m = ↑p i → m = i -/ grind)
  --> one : ∀ (i : Fin (n + 2)) (V : Space → ℝ) (w : Fin (n + 2) → SS), (∀ (a b : Fin (n + 2)), Integrable (fun x => V x * ((w a) x * (w b) x)) volume) → HI (fun x => V (x i) * ((∑ p, sg ↑p * ((w (↑p i)) (x i) * ∏ l ∈ univ.erase i, (u (↑p l)) (x l))) * ∑ p, sg ↑p * ((w (↑p i)) (x i) * ∏ l ∈ univ.erase i, (u (↑p l)) (x l)))) (∑ p, ∫ (x : Space), V x * ((w (↑p i)) x * (w (↑p i)) x))
  have fe (i x) : ∑ p : G, sg p.1 * (u (p.1 i) (x i) * ∏ l ∈ univ.erase i, u (p.1 l) (x l)) = f x := sum_congr rfl fun p _ => by rw [← mul_prod_erase _ _ (mem_univ i)]
  have de (i k) (x : Cf (n+2)) : ∑ p : G, sg p.1 * (D k (u (p.1 i)) (x i) * ∏ l ∈ univ.erase i, u (p.1 l) (x l)) = pd i k f x := by
    have := HasDerivAt.fun_sum (u := univ) fun (p : G) _ => ((Dline k (u (p.1 i)) (x i) 0).mul_const (∏ l ∈ univ.erase i, u (p.1 l) (x l))).const_mul (sg p.1)
    --> this : HasDerivAt (fun y => ∑ i_1, sg ↑i_1 * ((u (↑i_1 i)) (x i + y • ee k) * ∏ l ∈ univ.erase i, (u (↑i_1 l)) (x l))) (∑ i_1, sg ↑i_1 * (((D k) (u (↑i_1 i))) (x i + 0 • ee k) * ∏ l ∈ univ.erase i, (u (↑i_1 l)) (x l))) 0
    simp only [zero_smul, add_zero] at this
    --> this : HasDerivAt … (∑ x_1, sg ↑x_1 * (((D k) (u (↑x_1 i))) (x i) * ∏ l ∈ univ.erase i, (u (↑x_1 l)) (x l))) 0
    refine this.unique ((pdline fd i k x).congr_of_eventuallyEq (.of_forall fun t => ?_))
    --> t : ℝ
    --> ⊢ (fun y => ∑ i_1, sg ↑i_1 * ((u (↑i_1 i)) (x i + y • ee k) * ∏ l ∈ univ.erase i, (u (↑i_1 l)) (x l))) t = (fun t => f (x + t • Pi.single i (ee k))) t
    simp only; rw [← fe i]; refine sum_congr rfl fun p _ => ?_
    --> p : ↥G;  x✝ : p ∈ univ
    --> ⊢ sg ↑p * ((u (↑p i)) (x i + t • ee k) * ∏ l ∈ univ.erase i, (u (↑p l)) (x l)) = sg ↑p * ((u (↑p i)) ((x + t • Pi.single i (ee k)) i) * ∏ l ∈ univ.erase i, (u (↑p l)) ((x + t • Pi.single i (ee k)) l))
    congr 2
    --> ⊢ (u (↑p i)) (x i + t • ee k) = (u (↑p i)) ((x + t • Pi.single i (ee k)) i)
    · simp
    --> ⊢ ∏ l ∈ univ.erase i, (u (↑p l)) (x l) = ∏ l ∈ univ.erase i, (u (↑p l)) ((x + t • Pi.single i (ee k)) l)
    · exact prod_congr rfl fun l hl => by simp [ne_of_mem_erase hl]
  have hN := one 0 (fun _ => 1) u fun a b => (Q.i2 _ _).const_mul 1
  --> hN : HI (fun x => 1 * ((∑ p, sg ↑p * ((u (↑p 0)) (x 0) * ∏ l ∈ univ.erase 0, (u (↑p l)) (x l))) * ∑ p, sg ↑p * ((u (↑p 0)) (x 0) * ∏ l ∈ univ.erase 0, (u (↑p l)) (x l)))) (∑ p, ∫ (x : Space), 1 * ((u (↑p 0)) x * (u (↑p 0)) x))
  have hV (i) := one i v u i1
  --> hV : ∀ (i : Fin (n + 2)), HI (fun x => v (x i) * ((∑ p, sg ↑p * ((u (↑p i)) (x i) * ∏ l ∈ univ.erase i, (u (↑p l)) (x l))) * ∑ p, sg ↑p * ((u (↑p i)) (x i) * ∏ l ∈ univ.erase i, (u (↑p l)) (x l)))) (∑ p, ∫ (x : Space), v x * ((u (↑p i)) x * (u (↑p i)) x))
  have hK (i k) := one i (fun _ => 1) (fun a => D k (u a)) fun a b => (Q.i2 _ _).const_mul 1
  --> hK : ∀ (i : Fin (n + 2)) (k : Fin 3), HI (fun x => 1 * ((∑ p, sg ↑p * (((D k) (u (↑p i))) (x i) * ∏ l ∈ univ.erase i, (u (↑p l)) (x l))) * ∑ p, sg ↑p * (((D k) (u (↑p i))) (x i) * ∏ l ∈ univ.erase i, (u (↑p l)) (x l)))) (∑ p, ∫ (x : Space), 1 * (((D k) (u (↑p i))) x * ((D k) (u (↑p i))) x))
  simp only [fe, de, one_mul, ← ip_eq, o, if_true] at hN hV hK
  --> hN : HI (fun x => f x * f x) (∑ x, 1)
  --> hV : ∀ (i : Fin (n + 2)), HI (fun x => v (x i) * (f x * f x)) …
  --> hK : ∀ (i : Fin (n + 2)) (k : Fin 3), HI (fun x => pd i k f x * pd i k f x) (∑ p, (ip ((D k) (u (↑p i)))) ((D k) (u (↑p i))))
  have hT (i) : HI (ki i f) (∑ p : G, ip (u (p.1 i)) (T (u (p.1 i)))) := ((HI.sum univ fun k _ => hK i k).mul (1/2)).cg (fun _ => rfl) (by rw [sum_comm]; simp only [ipT, ← sum_div]; /-> i : Fin (n + 2)  ⊢ 1 / 2 * ∑ y, ∑ x, (ip ((D x) (u (↑y i)))) ((D x) (u (↑y i))) = (∑ y, ∑ x, (ip ((D x) (u (↑y i)))) ((D x) (u (↑y i)))) / 2 -/ ring)
  let W (a b : Fin (n+2)) := eri (u a) (u a) (u b) (u b) - if (a.val < up ↔ b.val < up) then eri (u a) (u b) (u b) (u a) else 0
  have two (i j) (m : j ∈ univ.erase i) : HI (fun x => 1/‖x i - x j‖ * (f x * f x)) (∑ p : G, W (p.1 i) (p.1 j)) := by
    have ne := (ne_of_mem_erase m).symm
    --> ne : i ≠ j
    refine (sq (fun x => 1/‖x i - x j‖) (fun p x => ∏ l, u (p.1 l) (x l)) fun p q => (marg2 (hh p q) ne (hi (i2 (p.1 i) (q.1 i) (p.1 j) (q.1 j)))).cg (fun x => by
      --> p q : ↥G;  x : Cf (n + 2)
      --> ⊢ 1 / ‖(x i, x j).1 - (x i, x j).2‖ * ((u (↑p i)) (x i, x j).1 * (u (↑q i)) (x i, x j).1 * ((u (↑p j)) (x i, x j).2 * (u (↑q j)) (x i, x j).2)) * ∏ l ∈ (univ.erase i).erase j, (u (↑p l)) (x l) * (u (↑q l)) (x l) = 1 / ‖x i - x j‖ * ((∏ l, (u (↑p l)) (x l)) * ∏ l, (u (↑q l)) (x l))
      simp only [← mul_prod_erase _ _ (mem_univ i), ← mul_prod_erase _ _ m, prod_mul_distrib]; ring) rfl).cg (fun _ => rfl) (sum_congr rfl fun p _ => ?_)
    --> p : ↥G;  x✝ : p ∈ univ
    --> ⊢ ∑ q, sg ↑p * sg ↑q * ((∫ (x : Space × Space), 1 / ‖x.1 - x.2‖ * ((u (↑p i)) x.1 * (u (↑q i)) x.1 * ((u (↑p j)) x.2 * (u (↑q j)) x.2))) * ∏ l ∈ (univ.erase i).erase j, (ip (u (↑p l))) (u (↑q l))) = W (↑p i) (↑p j)
    let H (q : Equiv.Perm (Fin (n+2))) := sg p.1 * sg q * (eri (u (p.1 i)) (u (q i)) (u (p.1 j)) (u (q j)) * ∏ l ∈ (univ.erase i).erase j, ip (u (p.1 l)) (u (q l)))
    classical
    refine (sum_subtype (univ.filter (· ∈ G)) (by simp) H).symm.trans ?_
    --> ⊢ ∑ a with a ∈ G, H a = W (↑p i) (↑p j)
    rw [sum_filter, Fintype.sum_eq_add p.1 (p.1 * Equiv.swap i j) (by simpa using ne)]
    --> ⊢ ((if ↑p ∈ G then H ↑p else 0) + if ↑p * Equiv.swap i j ∈ G then H (↑p * Equiv.swap i j) else 0) = W (↑p i) (↑p j)
    · have g : p.1 * Equiv.swap i j ∈ G ↔ ((p.1 i).val < up ↔ (p.1 j).val < up) := by
        rw [G.mul_mem_cancel_left p.2, p.2 i, p.2 j]
        --> ⊢ Equiv.swap i j ∈ G ↔ (↑i < up ↔ ↑j < up)
        exact ⟨fun h => by simpa using h j, fun h l => by simp only [Equiv.swap_apply_def]; /-> h : ↑i < up ↔ ↑j < up;  l : Fin (n + 2)  ⊢ ↑(if l = i then j else if l = j then i else l) < up ↔ ↑l < up -/ split_ifs <;> omega⟩
      have r : ∏ l ∈ (univ.erase i).erase j, ip (u (p.1 l)) (u ((p.1 * Equiv.swap i j) l)) = 1 := prod_eq_one fun l hl => by
        --> l : Fin (n + 2);  hl : l ∈ (univ.erase i).erase j
        --> ⊢ (ip (u (↑p l))) (u ((↑p * Equiv.swap i j) l)) = 1
        rw [Equiv.Perm.mul_apply, Equiv.swap_apply_of_ne_of_ne (ne_of_mem_erase (mem_of_mem_erase hl)) (ne_of_mem_erase hl), o]
      simp only [H, W, r, g, p.2, if_true]; simp [o, sg_mul, sg_sw, ne, sg_sq]; /-> ⊢ (eri (u (↑p i)) (u (↑p i)) (u (↑p j)) (u (↑p j)) + if ↑(↑p i) < up ↔ ↑(↑p j) < up then -eri (u (↑p i)) (u (↑p j)) (u (↑p j)) (u (↑p i)) else 0) = eri (u (↑p i)) (u (↑p i)) (u (↑p j)) (u (↑p j)) - if ↑(↑p i) < up ↔ ↑(↑p j) < up then eri (u (↑p i)) (u (↑p j)) (u (↑p j)) (u (↑p i)) else 0 -/ split_ifs <;> ring
    --> ⊢ ∀ (x : Equiv.Perm (Fin (n + 2))), x ≠ ↑p ∧ x ≠ ↑p * Equiv.swap i j → (if x ∈ G then H x else 0) = 0
    · intro q hq; split_ifs with g; swap; /-> q : Equiv.Perm (Fin (n + 2));  hq : q ≠ ↑p ∧ q ≠ ↑p * Equiv.swap i j;  g : q ∉ G  ⊢ 0 = 0 -/ rfl
      --> q : Equiv.Perm (Fin (n + 2));  hq : q ≠ ↑p ∧ q ≠ ↑p * Equiv.swap i j;  g : q ∈ G  ⊢ H q = 0
      by_contra z
      --> z : ¬H q = 0  ⊢ False
      have e := nz (q := ⟨q, g⟩) (right_ne_zero_of_mul (right_ne_zero_of_mul z))
      --> e : ∀ l ∈ (univ.erase i).erase j, ↑p l = ↑⟨q, g⟩ l
      simp only [mem_erase, mem_univ, and_true] at e
      --> e : ∀ (l : Fin (n + 2)), l ≠ j ∧ l ≠ i → ↑p l = q l
      generalize p.1 = r at e hq; clear * - e hq ne
      --> r : Equiv.Perm (Fin (n + 2));  e : ∀ (l : Fin (n + 2)), l ≠ j ∧ l ≠ i → r l = q l
      --> hq : q ≠ r ∧ q ≠ r * Equiv.swap i j
      obtain ⟨a, ha⟩ := q.surjective (r i); obtain ⟨b, hb⟩ := q.surjective (r j)
      --> a : Fin (n + 2);  ha : q a = r i;  b : Fin (n + 2);  hb : q b = r j
      have := r.injective (a₁ := a) (a₂ := i); have := r.injective (a₁ := b) (a₂ := j); have := r.injective (a₁ := i) (a₂ := j)
      --> this✝¹ : r a = r i → a = i;  this✝ : r b = r j → b = j;  this : r i = r j → i = j
      obtain k | k : (q i = r i ∧ q j = r j) ∨ (q i = r j ∧ q j = r i) := by have := e a; have := e b; /-> this✝ : a ≠ j ∧ a ≠ i → r a = q a;  this : b ≠ j ∧ b ≠ i → r b = q b -/ grind
      · exact hq.1 (Equiv.ext fun l => by have := e l; /-> l : Fin (n + 2);  this : l ≠ j ∧ l ≠ i → r l = q l  ⊢ q l = r l -/ grind)
      · exact hq.2 (Equiv.ext fun l => by have := e l; simp only [Equiv.Perm.mul_apply, Equiv.swap_apply_def]; /-> l : Fin (n + 2);  this : l ≠ j ∧ l ≠ i → r l = q l  ⊢ q l = r (if l = i then j else if l = j then i else l) -/ grind)
  refine ⟨f, _, fd, fun i j ne h x => ?_, sum_pos (fun _ _ => one_pos) univ_nonempty, hN, fun i => (hT i).1, ?_⟩
  --> i j : Fin (n + 2);  ne : i ≠ j;  h : ↑i < up ↔ ↑j < up;  x : Fin (n + 2) → Space
  --> ⊢ f (x ∘ ⇑(Equiv.swap i j)) = -f x
  · let s : G := ⟨Equiv.swap i j, fun l => by simp only [Equiv.swap_apply_def]; /-> l : Fin (n + 2)  ⊢ ↑(if l = i then j else if l = j then i else l) < up ↔ ↑l < up -/ split_ifs <;> omega⟩
    simp only [f]; rw [← Equiv.sum_comp (Equiv.mulRight s), ← sum_neg_distrib]; congr! 1 with p
    --> p : ↥G;  a✝ : p ∈ univ
    --> ⊢ sg ↑((Equiv.mulRight s) p) * ∏ l, (u (↑((Equiv.mulRight s) p) l)) ((x ∘ ⇑(Equiv.swap i j)) l) = -(sg ↑p * ∏ l, (u (↑p l)) (x l))
    rw [← Equiv.prod_comp (Equiv.swap i j)]; /-> ⊢ sg ↑((Equiv.mulRight s) p) * ∏ i_1, (u (↑((Equiv.mulRight s) p) ((Equiv.swap i j) i_1))) ((x ∘ ⇑(Equiv.swap i j)) ((Equiv.swap i j) i_1)) = -(sg ↑p * ∏ l, (u (↑p l)) (x l)) -/ simp [s, sg_mul, sg_sw, ne]
  --> ⊢ HI (ham v f) ((∑ i, 1) * …)
  refine ((HI.sum univ fun i _ => (hT i).add (hV i)).add ((HI.sum univ fun i _ => HI.sum _ (two i)).mul (1/2))).cg (fun x => by simp only [ham, off, sum_add_distrib, ← sum_mul]; ring) ?_
  --> ⊢ ∑ i, (∑ p, (ip (u (↑p i))) (T (u (↑p i))) + ∑ p, ∫ (x : Space), v x * ((u (↑p i)) x * (u (↑p i)) x)) + 1 / 2 * ∑ i, ∑ i_1 ∈ univ.erase i, ∑ p, W (↑p i) (↑p i_1) = (∑ i, 1) * …
  change _ = _ * (_ + 1/2 * off W); clear_value W
  --> ⊢ … = (∑ i, 1) * (… + 1 / 2 * off W)
  simp only [← sum_add_distrib, sum_comm (γ := Fin (n+2)) (t := (univ : Finset G))]
  --> ⊢ ∑ y, ∑ x, ((ip (u (↑y x))) (T (u (↑y x))) + ∫ (x_1 : Space), v x_1 * ((u (↑y x)) x_1 * (u (↑y x)) x_1)) + 1 / 2 * ∑ y, ∑ x, ∑ x_1 ∈ univ.erase x, W (↑y x) (↑y x_1) = …
  rw [mul_sum, ← sum_add_distrib, sum_mul]; refine sum_congr rfl fun p _ => ?_
  --> p : ↥G;  x✝ : p ∈ univ
  --> ⊢ ∑ x, ((ip (u (↑p x))) (T (u (↑p x))) + ∫ (x_1 : Space), v x_1 * ((u (↑p x)) x_1 * (u (↑p x)) x_1)) + 1 / 2 * ∑ x, ∑ x_1 ∈ univ.erase x, W (↑p x) (↑p x_1) = 1 * …
  rw [one_mul]; congr 1
  --> ⊢ ∑ x, ((ip (u (↑p x))) (T (u (↑p x))) + ∫ (x_1 : Space), v x_1 * ((u (↑p x)) x_1 * (u (↑p x)) x_1)) = ∑ a, ((ip (u a)) (T (u a)) + ∫ (x : Space), v x * ((u a) x * (u a) x))
  · exact Equiv.sum_comp p.1 fun a => ip (u a) (T (u a)) + ∫ x, v x * (u a x * u a x)
  --> ⊢ 1 / 2 * ∑ x, ∑ x_1 ∈ univ.erase x, W (↑p x) (↑p x_1) = 1 / 2 * off W
  · congr 1; /-> ⊢ ∑ x, ∑ x_1 ∈ univ.erase x, W (↑p x) (↑p x_1) = off W -/ exact sum_equiv p.1 (by simp) fun i _ => sum_equiv p.1 (by simp) fun _ _ => rfl
theorem cutoff {up} {v} {f : Cf n → ℝ} (fd : ContDiff ℝ (⊤ : ℕ∞) f) (fp : Pauli up f) (iN : Integrable fun x => f x * f x) (iK : ∀ i, Integrable (ki i f)) {E} (iH : HI (ham v f) E) (neg : E < 0)
    (im : ∀ g : Cf n → ℝ, TF g → Integrable (ham v g)) : ∃ g : Cf n → ℝ, TF g ∧ Pauli up g ∧ ∫ x, ham v g x < 0 := by
  let b : ContDiffBump (0 : Space) := ⟨1, 2, one_pos, one_lt_two⟩
  let c (x : Cf n) := ∏ i, b (x i)
  have ct : TF c := ⟨contDiff_prod fun i _ => b.contDiff.comp (contDiff_apply ℝ _ i), HasCompactSupport.intro (isCompact_univ_pi fun _ => b.hasCompactSupport) fun x hx => by
    --> x : Cf n;  hx : x ∉ Set.univ.pi fun x => tsupport ↑b  ⊢ c x = 0
    contrapose! hx; /-> hx : c x ≠ 0  ⊢ x ∈ Set.univ.pi fun x => tsupport ↑b -/ exact fun i _ => subset_tsupport _ (prod_ne_zero_iff.1 hx i (mem_univ i))⟩
  have c0 : c 0 = 1 := prod_eq_one fun _ _ => b.one_of_mem_closedBall (by simp [b])
  have c1 (x) : c x^2 ≤ 1 := pow_le_one₀ (prod_nonneg fun _ _ => b.nonneg) (prod_le_one (fun _ _ => b.nonneg) fun _ _ => b.le_one)
  let g (t : ℝ) (x) := c (t • x) * f x
  have gd (t) : ContDiff ℝ (⊤ : ℕ∞) (g t) := (ct.d.comp (contDiff_const_smul t)).mul fd
  have gt {t} (h : t ≠ 0) : TF (g t) := ⟨gd t, (ct.s.comp_smul h).mul_right⟩
  have gp (t) : Pauli up (g t) := fun i j a h x => by
    --> t : ℝ;  i j : Fin n;  a : i ≠ j;  h : ↑i < up ↔ ↑j < up;  x : Fin n → Space
    --> ⊢ g t (x ∘ ⇑(Equiv.swap i j)) = -g t x
    simp only [g, fp i j a h, mul_neg]; congr 2; /-> ⊢ c (t • x ∘ ⇑(Equiv.swap i j)) = c (t • x) -/ exact Equiv.prod_comp (Equiv.swap i j) fun l => b (t • x l)
  have dg (t i k x) : pd i k (g t) x = t * pd i k c (t • x) * f x + c (t • x) * pd i k f x := by
    have : HasFDerivAt (g t) _ x := ((ct.d.differentiable (by simp) _).hasFDerivAt.comp x ((hasFDerivAt_id (𝕜 := ℝ) x).const_smul t)).mul (fd.differentiable (by simp) x).hasFDerivAt
    --> this : HasFDerivAt (g t) ((c ∘ (t • id)) x • fderiv ℝ f x + f x • fderiv ℝ c ((t • id) x) ∘SL (t • ContinuousLinearMap.id ℝ (Cf n))) x
    rw [pd, this.fderiv]; simp [pd]; /-> ⊢ c (t • x) * (fderiv ℝ f x) (Pi.single i (ee k)) + f x * (t * (fderiv ℝ c (t • x)) (Pi.single i (ee k))) = t * (fderiv ℝ c (t • x)) (Pi.single i (ee k)) * f x + c (t • x) * (fderiv ℝ f x) (Pi.single i (ee k)) -/ ring
  let R (t : ℝ) (i k x) := (t * pd i k c (t • x) * f x)^2/2 + (t * pd i k c (t • x) * f x) * (c (t • x) * pd i k f x)
  have e (t x) : ham v (g t) x = c (t • x)^2 * ham v f x + ∑ i, ∑ k, R t i k x := by
    have k (i) : ki i (g t) x = c (t • x)^2 * ki i f x + ∑ k, R t i k x := by simp only [ki, dg, R, Fin.sum_univ_three]; ring
    simp only [ham, k, sum_add_distrib, ← mul_sum]; simp only [g]; /-> ⊢ c (t • x) ^ 2 * ∑ i, ki i f x + ∑ x_1, ∑ k, R t x_1 k x + (∑ i, v (x i) + 1 / 2 * off fun i j => 1 / ‖x i - x j‖) * (c (t • x) * f x * (c (t • x) * f x)) = c (t • x) ^ 2 * (∑ i, ki i f x + (∑ i, v (x i) + 1 / 2 * off fun i j => 1 / ‖x i - x j‖) * (f x * f x)) + ∑ x_1, ∑ k, R t x_1 k x -/ ring
  choose C hC using fun i k => (ct.pd i k).d.continuous.bounded_above_of_compact_support (ct.pd i k).s
  --> C : Fin n → Fin 3 → ℝ;  hC : ∀ (i : Fin n) (k : Fin 3) (x : Cf n), ‖pd i k c x‖ ≤ C i k
  have ev := Ioo_mem_nhdsGT (one_pos (α := ℝ))
  --> ev : Set.Ioo 0 1 ∈ 𝓝[>] 0
  have := tendsto_integral_filter_of_dominated_convergence (μ := volume) (l := 𝓝[>] (0:ℝ)) (F := fun t => ham v (g t)) (f := ham v f) _
    (eventually_of_mem ev fun t h => (im _ (gt h.1.ne')).1) (eventually_of_mem ev fun t h => .of_forall fun x => ?_)
    ((hi iH.1.norm).add (HI.sum univ fun i _ => (HI.sum univ fun k _ => (hi iN).mul (C i k^2)).add (hi (iK i)))).1 (.of_forall fun x => ?_)
  --> this : Tendsto (fun n_1 => ∫ (a : Cf n), ham v (g n_1) a) (𝓝[>] 0) (𝓝 (∫ (a : Cf n), ham v f a))
  · rw [iH.2] at this
    --> this : Tendsto (fun n_1 => ∫ (a : Cf n), ham v (g n_1) a) (𝓝[>] 0) (𝓝 E)
    obtain ⟨t, a, h⟩ := ((this.eventually_lt_const neg).and ev).exists
    --> t : ℝ;  a : ∫ (a : Cf n), ham v (g t) a < 0;  h : 0 < t ∧ t < 1
    exact ⟨g t, gt h.1.ne', gp t, a⟩
  --> t : ℝ;  h : t ∈ Set.Ioo 0 1;  x : Cf n
  --> ⊢ ‖ham v (g t) x‖ ≤ ‖ham v f x‖ + ∑ i, (∑ i_1, C i i_1 ^ 2 * (f x * f x) + ki i f x)
  · simp only [e]; refine norm_add_le_of_le ?_ (norm_sum_le_of_le _ fun i _ => ?_)
    --> ⊢ ‖c (t • x) ^ 2 * ham v f x‖ ≤ ‖ham v f x‖
    · rw [norm_mul, norm_of_nonneg (sq_nonneg _)]; /-> ⊢ c (t • x) ^ 2 * ‖ham v f x‖ ≤ ‖ham v f x‖ -/ exact mul_le_of_le_one_left (norm_nonneg _) (c1 _)
    --> i : Fin n;  x✝ : i ∈ univ  ⊢ ‖∑ k, R t i k x‖ ≤ ∑ i_1, C i i_1 ^ 2 * (f x * f x) + ki i f x
    rw [ki, mul_sum, ← sum_add_distrib]; refine norm_sum_le_of_le _ fun k _ => ?_
    --> k : Fin 3;  x✝ : k ∈ univ
    --> ⊢ ‖R t i k x‖ ≤ C i k ^ 2 * (f x * f x) + 1 / 2 * (pd i k f x * pd i k f x)
    have a : (t * pd i k c (t • x))^2 ≤ C i k^2 := by
      rw [← sq_abs, abs_mul, abs_of_pos h.1]; /-> ⊢ (t * |pd i k c (t • x)|) ^ 2 ≤ C i k ^ 2 -/ exact pow_le_pow_left₀ (mul_nonneg h.1.le (abs_nonneg _)) ((mul_le_of_le_one_left (abs_nonneg _) h.2.le).trans (hC i k _)) 2
    have a := mul_le_mul_of_nonneg_right a (sq_nonneg (f x))
    --> a : (t * pd i k c (t • x)) ^ 2 * f x ^ 2 ≤ C i k ^ 2 * f x ^ 2
    have d := mul_le_mul_of_nonneg_right (c1 (t • x)) (sq_nonneg (pd i k f x))
    --> d : c (t • x) ^ 2 * pd i k f x ^ 2 ≤ 1 * pd i k f x ^ 2
    simp only [R, norm_eq_abs, abs_le]; generalize t * pd i k c (t • x) = z at *
    --> z : ℝ;  a✝ : z ^ 2 ≤ C i k ^ 2;  a : z ^ 2 * f x ^ 2 ≤ C i k ^ 2 * f x ^ 2
    --> ⊢ -(C i k ^ 2 * (f x * f x) + 1 / 2 * (pd i k f x * pd i k f x)) ≤ (z * f x) ^ 2 / 2 + z * f x * (c (t • x) * pd i k f x) ∧ (z * f x) ^ 2 / 2 + z * f x * (c (t • x) * pd i k f x) ≤ …
    constructor <;> linarith [sq_nonneg (z * f x), sq_nonneg (z * f x + c (t • x) * pd i k f x), sq_nonneg (z * f x - c (t • x) * pd i k f x)]
  --> x : Cf n  ⊢ Tendsto (fun n_1 => ham v (g n_1) x) (𝓝[>] 0) (𝓝 (ham v f x))
  · have := ct.d.continuous; have := fun i k => (ct.pd i k).d.continuous
    --> this✝ : Continuous c;  this : ∀ (i : Fin n) (k : Fin 3), Continuous (pd i k c)
    simp only [e, R]; /-> ⊢ Tendsto (fun n_1 => c (n_1 • x) ^ 2 * ham v f x + ∑ x_1, ∑ x_2, ((n_1 * pd x_1 x_2 c (n_1 • x) * f x) ^ 2 / 2 + n_1 * pd x_1 x_2 c (n_1 • x) * f x * (c (n_1 • x) * pd x_1 x_2 f x))) (𝓝[>] 0) (𝓝 (ham v f x)) -/ exact (Continuous.tendsto' (by fun_prop) _ _ (by simp [c0])).mono_left nhdsWithin_le_nhds
end Q
end
noncomputable section
open MeasureTheory Finset Real Filter Topology
namespace Q
def kk (s t : ℝ) := 1/√s^3 * exp (-(1/s) * t)
lemma kkI {s r : ℝ} (hs : 0 < s) (hr : 0 < r) (A B) : HI (fun z => kk s (d2 z A) * kk r (d2 z B)) (√π^3 * kk (s+r) (d2 A B)) := by
  have p : 0 < 1/s+1/r := by positivity
  simp only [kk, mul_mul_mul_comm _ (exp _), gprod p]
  --> ⊢ HI (fun z => 1 / √s ^ 3 * (1 / √r ^ 3) * (rexp (-(1 / s * (1 / r) / (1 / s + 1 / r)) * d2 A B) * rexp (-(1 / s + 1 / r) * d2 z (cen (1 / s) A (1 / r) B)))) (√π ^ 3 * (1 / √(s + r) ^ 3 * rexp (-(1 / (s + r)) * d2 A B)))
  refine (((hi (gI p _)).mul _).mul _).cg (fun _ => rfl) ?_
  --> ⊢ 1 / √s ^ 3 * (1 / √r ^ 3) * (… * ∫ (x : Space), rexp (-(1 / s + 1 / r) * d2 x (cen (1 / s) A (1 / r) B))) = √π ^ 3 * …
  rw [gint p, show 1/s*(1/r)/(1/s+1/r) = 1/(s+r) by field_simp; ring, show π/(1/s+1/r) = π*s*r/(s+r) by field_simp; ring, sqrt_div (by positivity), sqrt_mul (by positivity), sqrt_mul (by positivity)]
  --> ⊢ 1 / √s ^ 3 * (1 / √r ^ 3) * (rexp (-(1 / (s + r)) * d2 A B) * (√π * √s * √r / √(s + r)) ^ 3) = …
  field_simp
lemma wPD {ι} (s : Finset ι) (q u : ι → ℝ) (A : ι → Space) (hu : ∀ i, 0 ≤ u i) {n} {X w : ℕ → ℝ} {a b : ℕ → ℕ} (hw : ∀ i, 0 < w i) (h : ∀ y : ℕ → ℝ, 0 ≤ ∑ k ∈ range n, X k * (y (a k) * y (b k))) :
    0 ≤ ∑ i ∈ s, ∑ j ∈ s, q i * q j * ∑ k ∈ range n, X k * kk (w (a k) + w (b k) + (u i + u j)) (d2 (A i) (A j)) := by
  have := HI.sum (range n) fun k _ => (HI.sum s fun i _ => HI.sum s fun j _ => (kkI (add_pos_of_pos_of_nonneg (hw (a k)) (hu i)) (add_pos_of_pos_of_nonneg (hw (b k)) (hu j)) (A i) (A j)).mul (q i * q j)).mul (X k)
  --> this : HI (fun x => ∑ i ∈ range n, X i * ∑ i_1 ∈ s, ∑ i_2 ∈ s, q i_1 * q i_2 * (kk (w (a i) + u i_1) (d2 x (A i_1)) * kk (w (b i) + u i_2) (d2 x (A i_2)))) (∑ i ∈ range n, X i * ∑ i_1 ∈ s, ∑ i_2 ∈ s, q i_1 * q i_2 * (√π ^ 3 * kk (w (a i) + u i_1 + (w (b i) + u i_2)) (d2 (A i_1) (A i_2))))
  refine nonneg_of_mul_nonneg_right (((integral_nonneg fun z => ?_).trans_eq this.2).trans_eq ?_) (show 0 < √π^3 by positivity)
  --> z : Space
  --> ⊢ 0 z ≤ ∑ i ∈ range n, X i * ∑ i_1 ∈ s, ∑ i_2 ∈ s, q i_1 * q i_2 * (kk (w (a i) + u i_1) (d2 z (A i_1)) * kk (w (b i) + u i_2) (d2 z (A i_2)))
  · refine (h fun c => ∑ i ∈ s, q i * kk (w c + u i) (d2 z (A i))).trans_eq ?_
    --> ⊢ ∑ k ∈ range n, X k * ((∑ i ∈ s, q i * kk (w (a k) + u i) (d2 z (A i))) * ∑ i ∈ s, q i * kk (w (b k) + u i) (d2 z (A i))) = …
    simp only [sum_mul_sum, mul_mul_mul_comm (q _) (kk _ _)]
  --> ⊢ ∑ i ∈ range n, X i * ∑ i_1 ∈ s, ∑ i_2 ∈ s, q i_1 * q i_2 * (√π ^ 3 * kk (w (a i) + u i_1 + (w (b i) + u i_2)) (d2 (A i_1) (A i_2))) = √π ^ 3 * …
  · simp only [mul_sum]; rw [sum_comm]; congr! 1; rw [sum_comm]; congr! 2; rw [add_add_add_comm]; /-> x✝² : ι;  a✝² : x✝² ∈ s;  x✝¹ : ι;  a✝¹ : x✝¹ ∈ s;  a✝ : x✝ ∈ range n  ⊢ X x✝ * (q x✝² * q x✝¹ * (√π ^ 3 * kk (w (a x✝) + w (b x✝) + (u x✝² + u x✝¹)) (d2 (A x✝²) (A x✝¹)))) = √π ^ 3 * (q x✝² * q x✝¹ * (X x✝ * kk (w (a x✝) + w (b x✝) + (u x✝² + u x✝¹)) (d2 (A x✝²) (A x✝¹)))) -/ ring
lemma grid (g : ℕ → ℝ) (n : ℕ) (t : ℝ) : t < g 0 ∨ g n ≤ t ∨ ∃ i < n, g i ≤ t ∧ t ≤ g (i+1) := by
  induction n with
  | zero => rcases lt_or_ge t (g 0) with h | h <;> simp [h]
  | succ n ih =>
    rcases ih with h | h | ⟨i, a, b⟩
    · exact .inl h
    · exact .inr ((le_total (g (n+1)) t).imp id fun k => ⟨n, by omega, h, k⟩)
    · exact .inr (.inr ⟨i, by omega, b⟩)
def Cv (L F : ℝ → ℝ) := ConcaveOn ℝ (Set.Ioi 0) L ∧ ∀ t, 0 < t → L t ≤ F t
lemma Cv.add {L F M G} (a : Cv L F) (b : Cv M G) : Cv (fun t => L t + M t) (fun t => F t + G t) := ⟨a.1.add b.1, fun t h => add_le_add (a.2 t h) (b.2 t h)⟩
lemma Cv.sum (n) {L F : ℕ → ℝ → ℝ} (h : ∀ k, Cv (L k) (F k)) : Cv (fun t => ∑ k ∈ range n, L k t) (fun t => ∑ k ∈ range n, F k t) := by
  induction n with
  --> ⊢ Cv (fun t => ∑ k ∈ range 0, L k t) fun t => ∑ k ∈ range 0, F k t
  | zero => exact ⟨concaveOn_const 0 (convex_Ioi _), by simp⟩
  --> ih : Cv (fun t => ∑ k ∈ range n, L k t) fun t => ∑ k ∈ range n, F k t
  --> ⊢ Cv (fun t => ∑ k ∈ range (n + 1), L k t) fun t => ∑ k ∈ range (n + 1), F k t
  | succ n ih => simp only [sum_range_succ]; /-> ⊢ Cv (fun t => ∑ k ∈ range n, L k t + L n t) fun t => ∑ k ∈ range n, F k t + F n t -/ exact ih.add (h n)
lemma Cv.use {L F} (h : Cv L F) {a b t c : ℝ} (p : 0 < a) (x : a ≤ t) (y : t ≤ b) (u : c ≤ L a) (v : c ≤ L b) : c ≤ F t :=
  ((le_min u v).trans (h.1.min_le_of_mem_Icc p (p.trans_le (x.trans y)) ⟨x, y⟩)).trans (h.2 t (p.trans_le x))
lemma aff {L : ℝ → ℝ} (h : ∀ t, L t = L 0 + (L 1 - L 0) * t) : ConcaveOn ℝ (Set.Ioi 0) L := ⟨convex_Ioi _, fun x _ y _ a b _ _ e => by
  --> ⊢ a • L x + b • L y ≤ L (a • x + b • y)
  rw [h x, h y, h (_ + _)]; simp only [smul_eq_mul]; apply le_of_eq; /-> ⊢ a * (L 0 + (L 1 - L 0) * x) + b * (L 0 + (L 1 - L 0) * y) = L 0 + (L 1 - L 0) * (a * x + b * y) -/ linear_combination L 0 * e⟩
lemma cvE (c g m : ℝ) : Cv (fun t => if c < 0 then c * exp (-g*t) else if 0 < c then c * exp (-g*m) * (1 - g*(t-m)) else 0) fun t => c * exp (-g*t) := by
  split_ifs with h k
  --> h : c < 0  ⊢ Cv (fun t => c * rexp (-g * t)) fun t => c * rexp (-g * t)
  · refine ⟨⟨convex_Ioi _, fun x _ y _ a b p q e => ?_⟩, fun _ _ => le_rfl⟩
    --> x : ℝ;  x✝¹ : x ∈ Set.Ioi 0;  y : ℝ;  x✝ : y ∈ Set.Ioi 0;  a b : ℝ;  p : 0 ≤ a;  q : 0 ≤ b
    --> e : a + b = 1
    --> ⊢ a • (fun t => c * rexp (-g * t)) x + b • (fun t => c * rexp (-g * t)) y ≤ (fun t => c * rexp (-g * t)) (a • x + b • y)
    have := mul_le_mul_of_nonpos_left (convexOn_exp.2 (Set.mem_univ (-g*x)) (Set.mem_univ (-g*y)) p q e) h.le
    --> this : c * (a • rexp (-g * x) + b • rexp (-g * y)) ≤ c * rexp (a • (-g * x) + b • (-g * y))
    simp only [smul_eq_mul] at *; rw [show -g*(a*x+b*y) = a*(-g*x)+b*(-g*y) by ring]; /-> this : c * (a * rexp (-g * x) + b * rexp (-g * y)) ≤ c * rexp (a * (-g * x) + b * (-g * y))  ⊢ a * (c * rexp (-g * x)) + b * (c * rexp (-g * y)) ≤ c * rexp (a * (-g * x) + b * (-g * y)) -/ linarith
  --> h : ¬c < 0;  k : 0 < c
  --> ⊢ Cv (fun t => c * rexp (-g * m) * (1 - g * (t - m))) fun t => c * rexp (-g * t)
  · refine ⟨aff fun t => by ring, fun t _ => ?_⟩
    --> t : ℝ;  x✝ : 0 < t
    --> ⊢ (fun t => c * rexp (-g * m) * (1 - g * (t - m))) t ≤ (fun t => c * rexp (-g * t)) t
    simp only; rw [show -g*t = -g*m + -(g*(t-m)) by ring, exp_add, ← mul_assoc]; gcongr; /-> ⊢ 1 - g * (t - m) ≤ rexp (-(g * (t - m))) -/ exact one_sub_le_exp_neg _
  --> h : ¬c < 0;  k : ¬0 < c  ⊢ Cv (fun t => 0) fun t => c * rexp (-g * t)
  · exact ⟨aff (by simp), by simp [show c = 0 by linarith]⟩
lemma tanS {m t : ℝ} (hm : 0 < m) (ht : 0 < t) : (3 - t/m)/(2*√m) ≤ 1/√t := by
  obtain ⟨a, ha, rfl⟩ : ∃ a, 0 < a ∧ a^2 = m := ⟨√m, by positivity, sq_sqrt hm.le⟩
  obtain ⟨b, hb, rfl⟩ : ∃ a, 0 < a ∧ a^2 = t := ⟨√t, by positivity, sq_sqrt ht.le⟩
  rw [sqrt_sq ha.le, sqrt_sq hb.le, ← sub_nonneg, show 1/b - (3-b^2/a^2)/(2*a) = (a-b)^2*(2*a+b)/(2*a^3*b) by field_simp; ring]; positivity
lemma cvS (c : ℝ) {m : ℝ} (hm : 0 < m) : Cv (fun t => if c < 0 then c * (1/√t) else c * ((3 - t/m)/(2*√m))) fun t => c * (1/√t) := by
  split_ifs with h
  --> h : c < 0  ⊢ Cv (fun t => c * (1 / √t)) fun t => c * (1 / √t)
  · refine ⟨⟨convex_Ioi _, fun x hx y hy a b p q e => ?_⟩, fun _ _ => le_rfl⟩
    --> x : ℝ;  hx : x ∈ Set.Ioi 0;  y : ℝ;  hy : y ∈ Set.Ioi 0;  a b : ℝ;  p : 0 ≤ a;  q : 0 ≤ b
    --> e : a + b = 1
    --> ⊢ a • (fun t => c * (1 / √t)) x + b • (fun t => c * (1 / √t)) y ≤ (fun t => c * (1 / √t)) (a • x + b • y)
    have z : 0 < a*x+b*y := convex_Ioi (0:ℝ) hx hy p q e
    have k := add_le_add (mul_le_mul_of_nonneg_left (tanS z hx) p) (mul_le_mul_of_nonneg_left (tanS z hy) q)
    --> k : a * ((3 - x / (a * x + b * y)) / (2 * √(a * x + b * y))) + b * ((3 - y / (a * x + b * y)) / (2 * √(a * x + b * y))) ≤ a * (1 / √x) + b * (1 / √y)
    rw [show a * ((3 - x/(a*x+b*y))/(2*√(a*x+b*y))) + b * ((3 - y/(a*x+b*y))/(2*√(a*x+b*y))) = (3*(a+b) - (a*x+b*y)/(a*x+b*y))/2 * (1/√(a*x+b*y)) by ring, e, div_self z.ne'] at k
    --> k : (3 * 1 - 1) / 2 * (1 / √(a * x + b * y)) ≤ a * (1 / √x) + b * (1 / √y)
    simp only [smul_eq_mul]; /-> ⊢ a * (c * (1 / √x)) + b * (c * (1 / √y)) ≤ c * (1 / √(a * x + b * y)) -/ linarith [mul_le_mul_of_nonpos_left k h.le]
  --> h : ¬c < 0  ⊢ Cv (fun t => c * ((3 - t / m) / (2 * √m))) fun t => c * (1 / √t)
  · exact ⟨aff fun t => by ring, fun t ht => mul_le_mul_of_nonneg_left (tanS hm ht) (not_lt.1 h)⟩
lemma cvR {c m : ℝ} (h : 0 ≤ c) (hm : 0 < m) : Cv (fun t => c * ((2 - t/m)/m)) fun t => c * (1/t) := ⟨aff fun t => by ring, fun t ht => mul_le_mul_of_nonneg_left (by
  --> ⊢ (2 - t / m) / m ≤ 1 / t
  rw [← sub_nonneg, show 1/t - (2-t/m)/m = (m-t)^2/(t*m^2) by field_simp; ring]; positivity) h⟩
lemma flat2 (a b : ℕ) (f : ℕ → ℕ → ℝ) : ∑ k ∈ range (a*b), f (k/b) (k%b) = ∑ i ∈ range a, ∑ j ∈ range b, f i j := by
  simp only [sum_range]; rw [← Fintype.sum_prod_type']; exact Equiv.sum_comp finProdFinEquiv.symm fun p : Fin a × Fin b => f p.1 p.2
lemma symsum (n : ℕ) (f : ℕ → ℕ → ℝ) (s : ∀ i j, f i j = f j i) : ∑ i ∈ range n, ∑ j ∈ range n, f i j = ∑ i ∈ range n, ∑ j ∈ range (i+1), (if i = j then 1 else 2) * f i j := by
  induction n with
  | zero => simp
  | succ n ih =>
    conv_rhs => rw [sum_range_succ, ← ih, sum_range_succ, sum_congr rfl (g := fun j => 2 * f n j) (f := fun j => (if n = j then 1 else 2) * f n j) fun j h => by simp [(mem_range.1 h).ne']]
    simp only [sum_range_succ, sum_add_distrib, ← mul_sum, s _ n, if_true]; ring
lemma triflat {n : ℕ} {t a b : ℕ → ℕ} (t0 : t 0 = 0) (ts : ∀ i, t (i+1) = t i + (i+1)) (h : ∀ i < n, ∀ j < i+1, a (t i + j) = i ∧ b (t i + j) = j) (f : ℕ → ℕ → ℝ) (s : ∀ i j, f i j = f j i) :
    ∑ i ∈ range n, ∑ j ∈ range n, f i j = ∑ k ∈ range (t n), (if a k = b k then 1 else 2) * f (a k) (b k) := by
  rw [symsum n f s]
  --> ⊢ ∑ i ∈ range n, ∑ j ∈ range (i + 1), (if i = j then 1 else 2) * f i j = …
  induction n with
  --> h : ∀ i < 0, ∀ j < i + 1, a (t i + j) = i ∧ b (t i + j) = j
  --> ⊢ ∑ i ∈ range 0, … = ∑ k ∈ range (t 0), …
  | zero => simp [t0]
  | succ n ih =>
    --> ih : (∀ i < n, ∀ j < i + 1, a (t i + j) = i ∧ b (t i + j) = j) → ∑ i ∈ range n, ∑ j ∈ range (i + 1), (if i = j then 1 else 2) * f i j = ∑ k ∈ range (t n), (if a k = b k then 1 else 2) * f (a k) (b k)
    --> h : ∀ i < n + 1, ∀ j < i + 1, a (t i + j) = i ∧ b (t i + j) = j
    --> ⊢ ∑ i ∈ range (n + 1), … = ∑ k ∈ range (t (n + 1)), …
    rw [sum_range_succ, ih fun i k => h i (by omega), ts, sum_range_add _ (t n)]; congr 1
    --> ⊢ ∑ j ∈ range (n + 1), (if n = j then 1 else 2) * f n j = ∑ x ∈ range (n + 1), (if a (t n + x) = b (t n + x) then 1 else 2) * f (a (t n + x)) (b (t n + x))
    exact sum_congr rfl fun j k => by simp only [h n (by omega) j (mem_range.1 k)]
lemma qf_tri (n) (M : ℕ → ℕ → ℝ) (s : ∀ i j, M i j = M j i) (x) : qf n (fun i j => if i < j then 0 else (if i = j then 1 else 2) * M i j) x = qf n M x := by
  have t (N : ℕ → ℕ → ℝ) : qf n N x = qf n (fun i j => (N i j + N j i)/2) x := by
    rw [qf_div, qf_add, show qf n (fun i j => N j i) x = qf n N x by rw [qf, qf, sum_comm]; congr! 2; ring]; /-> ⊢ qf n N x = (qf n N x + qf n N x) / 2 -/ ring
  rw [t]; congr 1; funext i j; rw [s j i]; /-> i j : ℕ  ⊢ ((if i < j then 0 else (if i = j then 1 else 2) * M i j) + if j < i then 0 else (if j = i then 1 else 2) * M i j) / 2 = M i j -/ split_ifs <;> first | omega | ring
lemma mo_sc (v s : ℝ) (n) : mo (s*v) (s^2) n = s^n * mo v 1 n := by
  induction n using Nat.strong_induction_on with | _ n ih =>
  --> ih : ∀ m < n, mo (s * v) (s ^ 2) m = s ^ m * mo v 1 m
  rcases n with _ | n
  --> ih : ∀ m < 0, mo (s * v) (s ^ 2) m = s ^ m * mo v 1 m  ⊢ mo (s * v) (s ^ 2) 0 = s ^ 0 * mo v 1 0
  · simp [mo]
  --> ih : ∀ m < n + 1, mo (s * v) (s ^ 2) m = s ^ m * mo v 1 m
  --> ⊢ mo (s * v) (s ^ 2) (n + 1) = s ^ (n + 1) * mo v 1 (n + 1)
  rw [mo, mo, ih n (by omega), ih (n-1) (by omega)]; /-> ⊢ s * v * (s ^ n * mo v 1 n) + ↑n * s ^ 2 * (s ^ (n - 1) * mo v 1 (n - 1)) = s ^ (n + 1) * (v * mo v 1 n + ↑n * 1 * mo v 1 (n - 1)) -/ cases n <;> simp <;> ring
lemma mo_bin (v : ℝ) (n) : mo v 1 n = ∑ k ∈ range (n+1), n.choose k * v^k * mo 0 1 (n-k) := by
  have h := one_half_pos (α := ℝ)
  --> h : 0 < 1 / 2
  have := ((HI.sum (range (n+1)) fun k _ => (hi (moI h v v (n-k))).mul (n.choose k * v^k)).cg (g := fun x => (x-0)^n * exp (-(1/2) * (x-v)^2)) (fun x => by
    --> x : ℝ
    --> ⊢ ∑ i ∈ range (n + 1), ↑(n.choose i) * v ^ i * ((x - v) ^ (n - i) * rexp (-(1 / 2) * (x - v) ^ 2)) = (x - 0) ^ n * rexp (-(1 / 2) * (x - v) ^ 2)
    rw [show x - 0 = v + (x-v) by ring, add_pow, sum_mul]; congr! 1; ring) rfl).2
  --> this : ∫ (x : ℝ), (fun x => (x - 0) ^ n * rexp (-(1 / 2) * (x - v) ^ 2)) x = ∑ i ∈ range (n + 1), ↑(n.choose i) * v ^ i * ∫ (x : ℝ), (x - v) ^ (n - i) * rexp (-(1 / 2) * (x - v) ^ 2)
  simp only [moE h, mul_left_comm _ √_, ← mul_sum] at this
  --> this : √(π / (1 / 2)) * mo (v - 0) (1 / (2 * (1 / 2))) n = √(π / (1 / 2)) * ∑ i ∈ range (n + 1), ↑(n.choose i) * v ^ i * mo (v - v) (1 / (2 * (1 / 2))) (n - i)
  simpa using mul_left_cancel₀ (by positivity) this
def cA (i j k : ℕ) := j.choose k * mo 0 1 (j-k) * mo 0 1 (i+k)
def sgm (p : ℝ) := √(1/(2*p))
def pP (a b g h : ℝ) := a+g+h - (g-h)^2/(b+g+h)
def tau (a b g h : ℝ) := (g-h)/(b+g+h) * sgm (pP a b g h) / sgm (b+g+h)
lemma K1 {a b g h : ℝ} (ha : 0 < a) (hb : 0 < b) (hg : 0 ≤ g) (hh : 0 ≤ h) (A i j) :
    ∫ x, ∫ y, g1 a A i x * g1 b A j y * (exp (-g*(x-y)^2) * exp (-(4*h)*((x+y)/2-A)^2)) =
    (√(π/(b+g+h)) * √(π/pP a b g h)) * sgm (pP a b g h)^i * sgm (b+g+h)^j * ∑ k ∈ range (j+1), cA i j k * tau a b g h^k := by
  have q : 0 < b+g+h := by positivity
  have p : 0 < pP a b g h := by rw [show pP a b g h = a + (b*(g+h)+4*g*h)/(b+g+h) by unfold pP; field_simp; ring]; /-> ⊢ 0 < a + (b * (g + h) + 4 * g * h) / (b + g + h) -/ positivity
  have sc {p : ℝ} (h : 0 < p) (u n) : mo u (1/(2*p)) n = sgm p^n * mo (u/sgm p) 1 n := by
    rw [← mo_sc, sgm, sq_sqrt (by positivity), mul_div_cancel₀ _ (by positivity)]
  have e (x y) : g1 a A i x * g1 b A j y * (exp (-g*(x-y)^2) * exp (-(4*h)*((x+y)/2-A)^2)) = g1 (pP a b g h) A i x * ((y-A)^j * exp (-(b+g+h)*(y-((g-h)/(b+g+h)*(x-A)+A))^2)) := by
    rw [g1, g1, g1, mul_mul_mul_comm _ (exp _), mul_mul_mul_comm _ (exp _), mul_assoc]; simp only [← exp_add]; congr 2; unfold pP; field_simp; /-> ⊢ ((-(a * (x - A) ^ 2) + -(b * (y - A) ^ 2)) * 2 ^ 2 + (-(g * (x - y) ^ 2 * 2 ^ 2) + -(4 * h * (x + y - A * 2) ^ 2))) * (b + g + h) = 2 ^ 2 * (-((x - A) ^ 2 * ((a + g + h) * (b + g + h) - (g - h) ^ 2)) + -(y * (b + g + h) - ((x - A) * (g - h) + A * (b + g + h))) ^ 2) -/ ring
  simp only [e, integral_const_mul, moE q, add_sub_cancel_right, sc q]
  --> ⊢ ∫ (x : ℝ), g1 (pP a b g h) A i x * (√(π / (b + g + h)) * (sgm (b + g + h) ^ j * mo ((g - h) / (b + g + h) * (x - A) / sgm (b + g + h)) 1 j)) = …
  refine ((HI.sum (range (j+1)) fun k _ => (hi (moI p A A (i+k))).mul (√(π/(b+g+h)) * sgm (b+g+h)^j * j.choose k * mo 0 1 (j-k) * ((g-h)/(b+g+h)/sgm (b+g+h))^k)).cg (fun x => ?_) ?_).2
  --> x : ℝ
  --> ⊢ ∑ i_1 ∈ range (j + 1), √(π / (b + g + h)) * sgm (b + g + h) ^ j * ↑(j.choose i_1) * mo 0 1 (j - i_1) * ((g - h) / (b + g + h) / sgm (b + g + h)) ^ i_1 * ((x - A) ^ (i + i_1) * rexp (-pP a b g h * (x - A) ^ 2)) = …
  · rw [mo_bin _ j]; simp only [mul_sum, g1]; congr! 1; generalize x - A = z; generalize (g-h)/(b+g+h) = w; /-> a✝ : x✝ ∈ range (j + 1);  z w : ℝ  ⊢ … * ↑(j.choose x✝) * mo 0 1 (j - x✝) * (w / sgm (b + g + h)) ^ x✝ * (z ^ (i + x✝) * rexp (-pP a b g h * z ^ 2)) = z ^ i * rexp (-pP a b g h * z ^ 2) * (√(π / (b + g + h)) * (sgm (b + g + h) ^ j * (↑(j.choose x✝) * (w * z / sgm (b + g + h)) ^ x✝ * mo 0 1 (j - x✝)))) -/ ring
  --> ⊢ ∑ i_1 ∈ range (j + 1), √(π / (b + g + h)) * sgm (b + g + h) ^ j * ↑(j.choose i_1) * mo 0 1 (j - i_1) * ((g - h) / (b + g + h) / sgm (b + g + h)) ^ i_1 * ∫ (x : ℝ), (x - A) ^ (i + i_1) * rexp (-pP a b g h * (x - A) ^ 2) = …
  · rw [mul_sum]; congr! 1; rw [moE p, sc p, sub_self, zero_div, cA, tau]; generalize (g-h)/(b+g+h) = w; /-> a✝ : x✝ ∈ range (j + 1);  w : ℝ  ⊢ … * ↑(j.choose x✝) * mo 0 1 (j - x✝) * (w / sgm (b + g + h)) ^ x✝ * (√(π / pP a b g h) * (sgm (pP a b g h) ^ (i + x✝) * mo 0 1 (i + x✝))) = … * (↑(j.choose x✝) * mo 0 1 (j - x✝) * mo 0 1 (i + x✝) * (w * sgm (pP a b g h) / sgm (b + g + h)) ^ x✝) -/ ring
def mid (z : Space × Space) : Space := WithLp.toLp 2 fun d => (z.1 d + z.2 d)/2
@[fun_prop] lemma mid_c : Continuous mid := by unfold mid; /-> ⊢ Continuous fun z => WithLp.toLp 2 fun d => (z.1.ofLp d + z.2.ofLp d) / 2 -/ fun_prop
def mon (A : Space) (i j k : ℕ) (x : Space) := (x 0 - A 0)^i * (x 1 - A 1)^j * (x 2 - A 2)^k
def ker (A : Space) (a b g h : ℝ) (z : Space × Space) := exp (-a * d2 z.1 A) * exp (-b * d2 z.2 A) * (exp (-g * d2 z.1 z.2) * exp (-(4*h) * d2 (mid z) A))
def rad (a b g h : ℝ) (n m k : ℕ) := (√(π/(b+g+h)) * √(π/pP a b g h))^3 * sgm (pP a b g h)^n * sgm (b+g+h)^m * tau a b g h^k
def Mon (i j l p q r k : ℕ) := ∑ x ∈ range (p+1), ∑ y ∈ range (q+1), ∑ z ∈ range (r+1), if x+y+z = k then cA i p x * cA j q y * cA l r z else 0
def Rep (r : ℕ → ℝ) (f : Space × Space → ℝ) (a : ℕ → ℝ) := HI f (∑ k ∈ range 9, a k * r k)
lemma Rep.sum {r} (n) (c : ℕ → ℝ) {f : ℕ → Space × Space → ℝ} {a : ℕ → ℕ → ℝ} (h : ∀ i < n, Rep r (f i) (a i)) : Rep r (fun z => ∑ i ∈ range n, c i * f i z) fun k => ∑ i ∈ range n, c i * a i k :=
  (HI.sum _ fun i k => HI.mul (h i (mem_range.1 k)) (c i)).cg (fun _ => rfl) (by simp only [sum_mul, mul_sum, mul_assoc]; /-> ⊢ ∑ x ∈ range n, ∑ i ∈ range 9, c x * (a x i * r i) = ∑ x ∈ range 9, ∑ x_1 ∈ range n, c x_1 * (a x_1 x * r x) -/ exact sum_comm)
lemma Rep.sum1 {r} (n) {f : ℕ → Space × Space → ℝ} {a : ℕ → ℕ → ℝ} (h : ∀ i < n, Rep r (f i) (a i)) : Rep r (fun z => ∑ i ∈ range n, f i z) fun k => ∑ i ∈ range n, a i k := by simpa using Rep.sum n (fun _ => 1) h
lemma Rep.cg {r f g a} (h : Rep r f a) (e : ∀ z, f z = g z) : Rep r g a := HI.cg h e rfl
lemma Rep.sw {r f a} (h : Rep r f a) : Rep a f r := HI.cg h (fun _ => rfl) (by simp only [mul_comm])
lemma K3 {a b g h : ℝ} (ha : 0 < a) (hb : 0 < b) (hg : 0 ≤ g) (hh : 0 ≤ h) (A) {n m : ℕ} (i j l p q r : ℕ) (hn : i+j+l = n) (hm : p+q+r = m) (m9 : m < 9) :
    Rep (rad a b g h n m) (fun z => mon A i j l z.1 * mon A p q r z.2 * ker A a b g h z) (Mon i j l p q r) := by
  let F (d : Fin 3) (i j) (x y : ℝ) := g1 a (A d) i x * g1 b (A d) j y * (exp (-g*(x-y)^2) * exp (-(4*h)*((x+y)/2-A d)^2))
  have I : Integrable (fun z => mon A i j l z.1 * mon A p q r z.2 * ker A a b g h z) (volume.prod volume) := by
    refine (((prim a A i j l).integrable.mul_prod (prim b A p q r).integrable).mul_bdd (g := fun z => exp (-g * d2 z.1 z.2) * exp (-(4*h) * d2 (mid z) A)) (c := 1) (Continuous.aestronglyMeasurable (by fun_prop)) (.of_forall fun z => ?_)).congr (.of_forall fun z => ?_)
    --> z : Space × Space  ⊢ ‖rexp (-g * d2 z.1 z.2) * rexp (-(4 * h) * d2 (mid z) A)‖ ≤ 1
    · rw [← exp_add, norm_of_nonneg (exp_pos _).le, exp_le_one_iff]; /-> ⊢ -g * d2 z.1 z.2 + -(4 * h) * d2 (mid z) A ≤ 0 -/ nlinarith [d2_nn z.1 z.2, d2_nn (mid z) A]
    --> z : Space × Space
    --> ⊢ (fun x => (prim a A i j l) x.1 * (prim b A p q r) x.2 * (rexp (-g * d2 x.1 x.2) * rexp (-(4 * h) * d2 (mid x) A))) z = … z
    · simp only [prim_eq ha, prim_eq hb, mon, ker, d2, g1, mul_add, exp_add]; ring
  have e (x y : Space) : mon A i j l x * mon A p q r y * ker A a b g h (x,y) = F 0 i p (x 0) (y 0) * F 1 j q (x 1) (y 1) * F 2 l r (x 2) (y 2) := by
    simp only [F, mon, ker, d2, g1, mid, mul_add, exp_add]; ring
  refine ⟨I, (integral_prod _ I).trans ?_⟩
  --> ⊢ ∫ (x : Space) (y : Space), mon A i j l (x, y).1 * mon A p q r (x, y).2 * ker A a b g h (x, y) = ∑ k ∈ range 9, Mon i j l p q r k * rad a b g h n m k
  simp only [e, int3]; rw [int3 (fun x => ∫ y, F 0 i p x y) (fun x => ∫ y, F 1 j q x y) (fun x => ∫ y, F 2 l r x y)]
  --> ⊢ ((∫ (x : ℝ) (y : ℝ), F 0 i p x y) * ∫ (x : ℝ) (y : ℝ), F 1 j q x y) * ∫ (x : ℝ) (y : ℝ), F 2 l r x y = …
  simp only [F, K1 ha hb hg hh, rad]
  generalize tau a b g h = t
  --> t : ℝ  ⊢ (long)
  have : ∑ k ∈ range 9, Mon i j l p q r k * t^k = (∑ k ∈ range (p+1), cA i p k * t^k) * ((∑ k ∈ range (q+1), cA j q k * t^k) * ∑ k ∈ range (r+1), cA l r k * t^k) := by
    rw [sum_mul_sum, sum_mul_sum]; simp only [Mon, sum_mul, mul_sum, sum_comm (s := range 9)]
    --> ⊢ ∑ x ∈ range (p + 1), ∑ x_1 ∈ range (q + 1), ∑ y ∈ range (r + 1), ∑ x_2 ∈ range 9, (if x + x_1 + y = x_2 then cA i p x * cA j q x_1 * cA l r y else 0) * t ^ x_2 = ∑ x ∈ range (p + 1), ∑ x_1 ∈ range (q + 1), ∑ i_1 ∈ range (r + 1), cA i p x * t ^ x * (cA j q x_1 * t ^ x_1 * (cA l r i_1 * t ^ i_1))
    refine sum_congr rfl fun x hx => sum_congr rfl fun y hy => sum_congr rfl fun z hz => ?_
    --> x : ℕ;  hx : x ∈ range (p + 1);  y : ℕ;  hy : y ∈ range (q + 1);  z : ℕ;  hz : z ∈ range (r + 1)
    --> ⊢ ∑ x_1 ∈ range 9, (if x + y + z = x_1 then cA i p x * cA j q y * cA l r z else 0) * t ^ x_1 = cA i p x * t ^ x * (cA j q y * t ^ y * (cA l r z * t ^ z))
    rw [mem_range] at hx hy hz
    --> hx : x < p + 1;  hy : y < q + 1;  hz : z < r + 1
    simp only [ite_mul, zero_mul, sum_ite_eq, mem_range]; rw [if_pos (by omega)]; /-> ⊢ cA i p x * cA j q y * cA l r z * t ^ (x + y + z) = cA i p x * t ^ x * (cA j q y * t ^ y * (cA l r z * t ^ z)) -/ ring
  simp only [mul_left_comm (Mon _ _ _ _ _ _ _), ← mul_sum]; rw [this, ← hn, ← hm]; ring
lemma sum4 (n1 n2 n3 n4 : ℕ) (c1 c2 c3 c4 f1 f2 f3 f4 : ℕ → ℝ) (K : ℝ) (F : T4) (h : ∀ i j k l, F i j k l = f1 i * f2 j * f3 k * f4 l * K) :
    ∑ i ∈ range n1, c1 i * ∑ j ∈ range n2, c2 j * ∑ k ∈ range n3, c3 k * ∑ l ∈ range n4, c4 l * F i j k l =
    (∑ i ∈ range n1, c1 i * f1 i) * ((∑ i ∈ range n2, c2 i * f2 i) * ((∑ i ∈ range n3, c3 i * f3 i) * ((∑ i ∈ range n4, c4 i * f4 i) * K))) := by
  simp only [sum_mul]; simp only [mul_sum, h]; congr! 4; /-> a✝³ : x✝³ ∈ range n1;  a✝² : x✝² ∈ range n2;  a✝¹ : x✝¹ ∈ range n3;  a✝ : x✝ ∈ range n4  ⊢ c1 x✝³ * (c2 x✝² * (c3 x✝¹ * (c4 x✝ * (f1 x✝³ * f2 x✝² * f3 x✝¹ * f4 x✝ * K)))) = c1 x✝³ * f1 x✝³ * (c2 x✝² * f2 x✝² * (c3 x✝¹ * f3 x✝¹ * (c4 x✝ * f4 x✝ * K))) -/ ring
lemma frob {ι} (s : Finset ι) (E : ι → ι → ℝ) (x : ι → ℝ) {e : ℝ} (he : 0 ≤ e) (h : ∑ i ∈ s, ∑ j ∈ s, E i j^2 ≤ e^2) : ∑ i ∈ s, ∑ j ∈ s, E i j * (x i * x j) ≤ e * ∑ i ∈ s, x i^2 := by
  have := sum_mul_sq_le_sq_mul_sq (s ×ˢ s) (fun p => E p.1 p.2) (fun p => x p.1 * x p.2)
  --> this : (∑ i ∈ s ×ˢ s, E i.1 i.2 * (x i.1 * x i.2)) ^ 2 ≤ (∑ i ∈ s ×ˢ s, E i.1 i.2 ^ 2) * ∑ i ∈ s ×ˢ s, (x i.1 * x i.2) ^ 2
  simp only [sum_product, mul_pow, ← sum_mul_sum] at this
  --> this : (∑ x_1 ∈ s, ∑ x_2 ∈ s, E x_1 x_2 * (x x_1 * x x_2)) ^ 2 ≤ (∑ x ∈ s, ∑ x_1 ∈ s, E x x_1 ^ 2) * ((∑ i ∈ s, x i ^ 2) * ∑ i ∈ s, x i ^ 2)
  exact le_of_sq_le_sq (by nlinarith [mul_le_mul_of_nonneg_right h (mul_self_nonneg (∑ i ∈ s, x i^2))]) (by positivity)
lemma qf_comp (m n) (M X : ℕ → ℕ → ℝ) (y) : qf n M (fun i => ∑ a ∈ range m, y a * X a i) = qf m (fun a b => ∑ i ∈ range n, X a i * ∑ j ∈ range n, M i j * X b j) y := by
  simp only [qf, sum_mul, mul_sum]; simp only [← sum_product']
  --> ⊢ ∑ x ∈ range n ×ˢ range n ×ˢ range m ×ˢ range m, y x.2.2.2 * X x.2.2.2 x.1 * M x.1 x.2.1 * (y x.2.2.1 * X x.2.2.1 x.2.1) = ∑ x ∈ range m ×ˢ range m ×ˢ range n ×ˢ range n, y x.1 * (X x.1 x.2.2.1 * (M x.2.2.1 x.2.2.2 * X x.2.1 x.2.2.2)) * y x.2.1
  exact sum_nbij' (fun p => (p.2.2.2, p.2.2.1, p.1, p.2.1)) (fun p => (p.2.2.1, p.2.2.2, p.2.1, p.1)) (by simp; tauto) (by simp; tauto) (by simp) (by simp) fun _ _ => by ring
theorem bazley {O F : Space × Space → ℝ} (op : ∀ z, 0 < O z) {v} (hF : HI (fun z => 1/O z * (F z * F z)) v) {nj} {nM sz : ℕ → ℕ} {G : ℕ → ℕ → ℕ → Space × Space → ℝ} {y Bd X W : ℕ → ℕ → ℕ → ℝ} {B : ℕ → ℕ → T4} {e : ℝ} (he : 0 ≤ e)
    (hy : ∀ j < nj, ∀ m < nM j, ∀ i < sz j, HI (fun z => G j m i z * F z) (y j m i))
    (hB : ∀ j < nj, ∀ m < nM j, ∀ i < sz j, ∀ j' < nj, ∀ m' < nM j', ∀ i' < sz j', HI (fun z => G j m i z * G j' m' i' z * O z) (B j m i j' m' i'))
    (hE : ∑ j ∈ range nj, ∑ m ∈ range (nM j), ∑ i ∈ range (sz j), ∑ j' ∈ range nj, ∑ m' ∈ range (nM j'), ∑ i' ∈ range (sz j'), (B j m i j' m' i' - if j = j' ∧ m = m' then Bd j i i' else 0)^2 ≤ e^2)
    (hW : ∀ j < nj, ∀ x, 0 ≤ qf (sz j) (fun a b => X j a b + X j a b - (∑ i ∈ range (sz j), X j a i * ∑ k ∈ range (sz j), (Bd j i k + if i = k then e else 0) * X j b k) - W j a b) x) :
    ∑ j ∈ range nj, ∑ m ∈ range (nM j), qf (sz j) (W j) (y j m) ≤ v := by
  obtain ⟨x, hx⟩ : ∃ x : ℕ → ℕ → ℕ → ℝ, ∀ j m, (fun i => ∑ a ∈ range (sz j), y j m a * X j a i) = x j m := ⟨_, fun _ _ => rfl⟩
  let s := (range nj).sigma fun j => range (nM j) ×ˢ range (sz j)
  have ms {k} (h : k ∈ s) : k.1 < nj ∧ k.2.1 < nM k.1 ∧ k.2.2 < sz k.1 := by simpa [s] using h
  have a := ((HI.sum s fun k h => (hy _ (ms h).1 _ (ms h).2.1 _ (ms h).2.2).mul (x k.1 k.2.1 k.2.2)).mul 2).le (hF.add (HI.sum s fun k h => HI.sum s fun l g =>
    (hB _ (ms h).1 _ (ms h).2.1 _ (ms h).2.2 _ (ms g).1 _ (ms g).2.1 _ (ms g).2.2).mul (x k.1 k.2.1 k.2.2 * x l.1 l.2.1 l.2.2))) fun z => by
      --> z : Space × Space
      --> ⊢ 2 * ∑ i ∈ s, x i.fst i.snd.1 i.snd.2 * (G i.fst i.snd.1 i.snd.2 z * F z) ≤ 1 / O z * (F z * F z) + ∑ i ∈ s, ∑ i_1 ∈ s, x i.fst i.snd.1 i.snd.2 * x i_1.fst i_1.snd.1 i_1.snd.2 * (G i.fst i.snd.1 i.snd.2 z * G i_1.fst i_1.snd.1 i_1.snd.2 z * O z)
      have p := op z
      --> p : 0 < O z
      have k (t : ℝ) : 2 * (t * F z) ≤ 1/O z * (F z * F z) + t * t * O z := by
        rw [← sub_nonneg, show 1/O z * (F z * F z) + t * t * O z - 2 * (t * F z) = (F z - t * O z)^2 / O z by field_simp; ring]; /-> ⊢ 0 ≤ (F z - t * O z) ^ 2 / O z -/ positivity
      refine le_trans (le_of_eq ?_) ((k (∑ k ∈ s, x k.1 k.2.1 k.2.2 * G k.1 k.2.1 k.2.2 z)).trans_eq ?_)
      --> ⊢ … = 2 * ((∑ k ∈ s, x k.fst k.snd.1 k.snd.2 * G k.fst k.snd.1 k.snd.2 z) * F z)
      · simp only [sum_mul, mul_assoc]
      --> ⊢ 1 / O z * (F z * F z) + ((∑ k ∈ s, x k.fst k.snd.1 k.snd.2 * G k.fst k.snd.1 k.snd.2 z) * ∑ k ∈ s, x k.fst k.snd.1 k.snd.2 * G k.fst k.snd.1 k.snd.2 z) * O z = …
      · rw [sum_mul_sum]; simp only [sum_mul]; congr! 3; /-> x✝¹ : (_ : ℕ) × ℕ × ℕ;  a✝¹ : x✝¹ ∈ s;  x✝ : (_ : ℕ) × ℕ × ℕ;  a✝ : x✝ ∈ s  ⊢ x x✝¹.fst x✝¹.snd.1 x✝¹.snd.2 * G x✝¹.fst x✝¹.snd.1 x✝¹.snd.2 z * (x x✝.fst x✝.snd.1 x✝.snd.2 * G x✝.fst x✝.snd.1 x✝.snd.2 z) * O z = x x✝¹.fst x✝¹.snd.1 x✝¹.snd.2 * x x✝.fst x✝.snd.1 x✝.snd.2 * (G x✝¹.fst x✝¹.snd.1 x✝¹.snd.2 z * G x✝.fst x✝.snd.1 x✝.snd.2 z * O z) -/ ring
  --> a : 2 * ∑ i ∈ s, x i.fst i.snd.1 i.snd.2 * y i.fst i.snd.1 i.snd.2 ≤ v + ∑ i ∈ s, ∑ i_1 ∈ s, x i.fst i.snd.1 i.snd.2 * x i_1.fst i_1.snd.1 i_1.snd.2 * B i.fst i.snd.1 i.snd.2 i_1.fst i_1.snd.1 i_1.snd.2
  have b := frob s (fun k l => B k.1 k.2.1 k.2.2 l.1 l.2.1 l.2.2 - if k.1 = l.1 ∧ k.2.1 = l.2.1 then Bd k.1 k.2.2 l.2.2 else 0) (fun k => x k.1 k.2.1 k.2.2) he (by simpa only [s, sum_sigma, sum_product] using hE)
  --> b : ∑ i ∈ s, ∑ j ∈ s, (B i.fst i.snd.1 i.snd.2 j.fst j.snd.1 j.snd.2 - if i.fst = j.fst ∧ i.snd.1 = j.snd.1 then Bd i.fst i.snd.2 j.snd.2 else 0) * (x i.fst i.snd.1 i.snd.2 * x j.fst j.snd.1 j.snd.2) ≤ e * ∑ i ∈ s, x i.fst i.snd.1 i.snd.2 ^ 2
  simp only [sub_mul, sum_sub_distrib, mul_comm (B _ _ _ _ _ _)] at b
  --> b : ∑ x_1 ∈ s, ∑ x_2 ∈ s, x x_1.fst x_1.snd.1 x_1.snd.2 * x x_2.fst x_2.snd.1 x_2.snd.2 * B x_1.fst x_1.snd.1 x_1.snd.2 x_2.fst x_2.snd.1 x_2.snd.2 - ∑ x_1 ∈ s, ∑ x_2 ∈ s, (if x_1.fst = x_2.fst ∧ x_1.snd.1 = x_2.snd.1 then Bd x_1.fst x_1.snd.2 x_2.snd.2 else 0) * (x x_1.fst x_1.snd.1 x_1.snd.2 * x x_2.fst x_2.snd.1 x_2.snd.2) ≤ …
  have fin {a b c d w : ℝ} (h : 2*a ≤ v + b) (k : b - c ≤ e*d) (l : w + c + e*d ≤ 2*a) : w ≤ v := by linarith only [h, k, l]
  apply fin a b
  --> ⊢ … + ∑ x_1 ∈ s, ∑ x_2 ∈ s, (if x_1.fst = x_2.fst ∧ x_1.snd.1 = x_2.snd.1 then Bd x_1.fst x_1.snd.2 x_2.snd.2 else 0) * (x x_1.fst x_1.snd.1 x_1.snd.2 * x x_2.fst x_2.snd.1 x_2.snd.2) + e * ∑ i ∈ s, x i.fst i.snd.1 i.snd.2 ^ 2 ≤ 2 * ∑ i ∈ s, x i.fst i.snd.1 i.snd.2 * y i.fst i.snd.1 i.snd.2
  simp only [s, sum_sigma, sum_product]
  --> ⊢ … + ∑ x_1 ∈ range nj, ∑ x_2 ∈ range (nM x_1), ∑ x_3 ∈ range (sz x_1), ∑ x_4 ∈ range nj, ∑ x_5 ∈ range (nM x_4), ∑ x_6 ∈ range (sz x_4), (if x_1 = x_4 ∧ x_2 = x_5 then Bd x_1 x_3 x_6 else 0) * (x x_1 x_2 x_3 * x x_4 x_5 x_6) + e * ∑ x_1 ∈ range nj, ∑ x_2 ∈ range (nM x_1), ∑ x_3 ∈ range (sz x_1), x x_1 x_2 x_3 ^ 2 ≤ 2 * ∑ x_1 ∈ range nj, ∑ x_2 ∈ range (nM x_1), ∑ x_3 ∈ range (sz x_1), x x_1 x_2 x_3 * y x_1 x_2 x_3
  rw [mul_sum, mul_sum, ← sum_add_distrib, ← sum_add_distrib]; refine sum_le_sum fun j hj => ?_
  --> j : ℕ;  hj : j ∈ range nj
  --> ⊢ … + ∑ x_1 ∈ range (nM j), ∑ x_2 ∈ range (sz j), ∑ x_3 ∈ range nj, ∑ x_4 ∈ range (nM x_3), ∑ x_5 ∈ range (sz x_3), (if j = x_3 ∧ x_1 = x_4 then Bd j x_2 x_5 else 0) * (x j x_1 x_2 * x x_3 x_4 x_5) + e * ∑ x_1 ∈ range (nM j), ∑ x_2 ∈ range (sz j), x j x_1 x_2 ^ 2 ≤ 2 * ∑ x_1 ∈ range (nM j), ∑ x_2 ∈ range (sz j), x j x_1 x_2 * y j x_1 x_2
  rw [mul_sum, mul_sum, ← sum_add_distrib, ← sum_add_distrib]; refine sum_le_sum fun m hm => ?_
  --> m : ℕ;  hm : m ∈ range (nM j)
  --> ⊢ qf (sz j) (W j) (y j m) + ∑ x_1 ∈ range (sz j), ∑ x_2 ∈ range nj, ∑ x_3 ∈ range (nM x_2), ∑ x_4 ∈ range (sz x_2), (if j = x_2 ∧ m = x_3 then Bd j x_1 x_4 else 0) * (x j m x_1 * x x_2 x_3 x_4) + e * ∑ x_1 ∈ range (sz j), x j m x_1 ^ 2 ≤ 2 * ∑ x_1 ∈ range (sz j), x j m x_1 * y j m x_1
  have w := hW j (mem_range.1 hj) (y j m)
  --> w : 0 ≤ qf (sz j) (fun a b => X j a b + X j a b - ∑ i ∈ range (sz j), X j a i * ∑ k ∈ range (sz j), (Bd j i k + if i = k then e else 0) * X j b k - W j a b) (y j m)
  rw [qf_sub, qf_sub, qf_add, ← qf_comp, hx, qf_add, qf_diag _ fun _ => e, ← mul_sum] at w
  --> w : 0 ≤ qf (sz j) (X j) (y j m) + qf (sz j) (X j) (y j m) - (qf (sz j) (Bd j) (x j m) + e * ∑ i ∈ range (sz j), x j m i ^ 2) - qf (sz j) (W j) (y j m)
  have c : qf (sz j) (X j) (y j m) = ∑ i ∈ range (sz j), x j m i * y j m i := by simp only [← hx, qf, sum_mul]; /-> ⊢ ∑ i ∈ range (sz j), ∑ j_1 ∈ range (sz j), y j m i * X j i j_1 * y j m j_1 = ∑ x ∈ range (sz j), ∑ i ∈ range (sz j), y j m i * X j i x * y j m x -/ exact sum_comm
  have d : qf (sz j) (Bd j) (x j m) = ∑ i ∈ range (sz j), ∑ k ∈ range (sz j), Bd j i k * (x j m i * x j m k) := by unfold qf; congr! 2; /-> a✝¹ : x✝¹ ∈ range (sz j);  a✝ : x✝ ∈ range (sz j)  ⊢ x j m x✝¹ * Bd j x✝¹ x✝ * x j m x✝ = Bd j x✝¹ x✝ * (x j m x✝¹ * x j m x✝) -/ ring
  simp only [ite_and, ite_mul, zero_mul, sum_ite_irrel, sum_const_zero, sum_ite_eq, hj, hm, if_true]
  --> ⊢ qf (sz j) (W j) (y j m) + ∑ x_1 ∈ range (sz j), ∑ x_2 ∈ range (sz j), Bd j x_1 x_2 * (x j m x_1 * x j m x_2) + … ≤ …
  linarith only [w, c, d]
lemma pushq {M n} (ix : ℕ → ℕ → ℕ) (h : ∀ p q, ix p q < n) (W c : ℕ → ℕ → ℝ) :
    qf n W (fun i => ∑ p ∈ range M, ∑ q ∈ range M, if ix p q = i then c p q else 0) = S4 M fun p q r s => c p q * (c r s * W (ix p q) (ix r s)) := by
  have k (f : ℕ → ℝ) : ∑ i ∈ range n, (∑ p ∈ range M, ∑ q ∈ range M, if ix p q = i then c p q else 0) * f i = ∑ p ∈ range M, ∑ q ∈ range M, c p q * f (ix p q) := by
    simp only [sum_mul]; rw [sum_comm]; congr! 1; rw [sum_comm]; /-> a✝ : x✝ ∈ range M  ⊢ ∑ y ∈ range M, ∑ x ∈ range n, (if ix x✝ y = x then c x✝ y else 0) * f x = ∑ q ∈ range M, c x✝ q * f (ix x✝ q) -/ simp [h]
  have e (x) : qf n W x = ∑ i ∈ range n, x i * ∑ j ∈ range n, x j * W i j := by simp only [qf, mul_sum]; congr! 2; /-> a✝¹ : x✝¹ ∈ range n;  a✝ : x✝ ∈ range n  ⊢ x x✝¹ * W x✝¹ x✝ * x x✝ = x x✝¹ * (x x✝ * W x✝¹ x✝) -/ ring
  simp only [e, k]; /-> ⊢ ∑ p ∈ range M, ∑ q ∈ range M, c p q * ∑ p_1 ∈ range M, ∑ q_1 ∈ range M, c p_1 q_1 * W (ix p q) (ix p_1 q_1) = … -/ simp only [S4, mul_sum]
lemma window {o d M : ℕ} (h : o + d ≤ M) (f : ℕ → ℝ) : ∑ p ∈ range M, (if o ≤ p ∧ p < o + d then f p else 0) = ∑ m ∈ range d, f (o+m) := by
  rw [← sum_filter, show (range M).filter (fun p => o ≤ p ∧ p < o + d) = Ico o (o+d) by ext; simp; omega, sum_Ico_eq_sum_range]; simp
end Q
end
theorem Facts.f_tri (h : Facts) : ((∀ «i» : ℕ, «i» < (200 : ℕ) → (∀ «j» : ℕ, «j» < («i» + (1 : ℕ)) → (((Numerics.«ta» ((Numerics.«tri» «i») + «j»)) = «i») ∧ ((Numerics.«tb» ((Numerics.«tri» «i») + «j»)) = «j»)))) ∧ ((Numerics.«n1» ≤ (200 : ℕ)) ∧ (Numerics.«nh» ≤ (200 : ℕ)))) := h.1
theorem Facts.f_w (h : Facts) : ((∀ «k» : ℕ, «k» < Numerics.«nw» → (((Numerics.«wi» «k») < Numerics.«nws») ∧ ((Numerics.«wj» «k») < Numerics.«nws»))) ∧ (Numerics.psd Numerics.«nws» fun «i» «j» : ℕ => (∑ «k» ∈ Finset.range Numerics.«nw», (if ((Numerics.«wi» «k») = «i») then (if ((Numerics.«wj» «k») = «j») then (Numerics.«wX» «k») else (0 : ℝ)) else (0 : ℝ))))) := h.2.1
theorem Facts.f_om (h : Facts) : (∀ «w» : ℕ, «w» < (4 : ℕ) → (((0 : ℕ) < (Numerics.«nOk» «w»)) ∧ (((Numerics.«oe» «w» (0 : ℕ)) = (0 : ℝ)) ∧ ((∀ «k» : ℕ, «k» < (Numerics.«nOk» «w») → ((0 : ℝ) ≤ (Numerics.«oe» «w» «k»))) ∧ (∀ «i» : ℕ, «i» < (Numerics.«nO» «w») → (∀ «r» : ℕ, «r» < ((Numerics.«on» «w» «i») + (1 : ℕ)) → (((Numerics.«oix» «w» «i» «r») < (Numerics.«nOk» «w»)) ∧ ((Numerics.«oe» «w» (Numerics.«oix» «w» «i» «r»)) = ((Nat.cast «r» : ℝ) * (|(Numerics.«obd» «w» «i»)|)))))))))) := h.2.2.1
theorem Facts.f_part (h : Facts) : (((Numerics.«pg» (0 : ℕ)) = (0 : ℝ)) ∧ ((∀ «i» : ℕ, «i» < (Numerics.«nPg» + (1 : ℕ)) → ((0 : ℝ) ≤ (Numerics.«pg» «i»))) ∧ (((∑ «B» ∈ Finset.range (3 : ℕ), ((1 : ℝ) / (Numerics.«Om» «B» ((Numerics.«pg» Numerics.«nPg») ^ (2 : ℕ))))) ≤ (1 : ℝ)) ∧ (∀ «A» : ℕ, «A» < (3 : ℕ) → (∀ «i» : ℕ, «i» < Numerics.«nPg» → ((∑ «B» ∈ Finset.range (3 : ℕ), ((1 : ℝ) / (Numerics.«Om» «B» ((max (Numerics.«pg» «i») ((Real.sqrt (Numerics.«DD» «A» «B»)) - (Numerics.«pg» («i» + (1 : ℕ))))) ^ (2 : ℕ))))) ≤ (1 : ℝ))))))) := h.2.2.2.1
theorem Facts.f_idx (h : Facts) : ((∀ «k» : ℕ, «k» < Numerics.«nU» → ((Numerics.«uA» «k») < (6 : ℕ))) ∧ (∀ «i» : ℕ, «i» < Numerics.«nq» → ((Numerics.«qA» «i») < (6 : ℕ)))) := h.2.2.2.2.1
theorem Facts.f_dl (h : Facts) : ((Numerics.«dl» (6 : ℕ)) = (0 : ℝ)) := h.2.2.2.2.2.1

-- Left out here: 44 repetitive declarations (f_u2, f_rad, f_ends, …, f_up).
noncomputable section
open MeasureTheory Finset Real Numerics
namespace Q
def pt (f : ℕ → ℝ) : Space := WithLp.toLp 2 fun d => f d.val
def RR (A : ℕ) := pt (Rn A)
lemma DD_eq (A B) : DD A B = d2 (RR A) (RR B) := rfl
lemma mo_eq : Numerics.mo = mo := by
  funext u s n
  --> u s : ℝ;  n : ℕ  ⊢ Numerics.mo u s n = mo u s n
  have k (r k) : Numerics.mt r k (mo u s (k-1)) (mo u s k) u s = mo u s (k+r) := by
    induction r generalizing k with
    --> ⊢ Numerics.mt 0 k (mo u s (k - 1)) (mo u s k) u s = mo u s (k + 0)
    | zero => rw [Numerics.mt]; /-> ⊢ (if 0 = 0 then mo u s k else Numerics.mt (0 - 1) (k + 1) (mo u s k) (u * mo u s k + ↑k * s * mo u s (k - 1)) u s) = mo u s (k + 0) -/ simp
    --> h : ∀ (k : ℕ), Numerics.mt r k (mo u s (k - 1)) (mo u s k) u s = mo u s (k + r)
    --> ⊢ Numerics.mt (r + 1) k (mo u s (k - 1)) (mo u s k) u s = mo u s (k + (r + 1))
    | succ r h => rw [Numerics.mt, if_neg (by omega), show k+(r+1) = k+1+r by omega, ← h (k+1), mo]; /-> ⊢ Numerics.mt (r + 1 - 1) (k + 1) (mo u s k) (u * mo u s k + ↑k * s * mo u s (k - 1)) u s = Numerics.mt r (k + 1) (mo u s (k + 1 - 1)) (u * mo u s k + ↑k * s * mo u s (k - 1)) u s -/ rfl
  cases n with
  --> ⊢ Numerics.mo u s 0 = mo u s 0
  | zero => simp [Numerics.mo, mo]
  --> ⊢ Numerics.mo u s (n + 1) = mo u s (n + 1)
  | succ n => rw [add_comm, ← k n 1]; /-> ⊢ Numerics.mo u s (1 + n) = Numerics.mt n 1 (mo u s (1 - 1)) (mo u s 1) u s -/ simp [Numerics.mo, mo]
lemma J1_eq : Numerics.J1 = J1 := by funext a A b B g C i j; simp only [Numerics.J1, J1a, mo_eq]; /-> a A b B g C : ℝ;  i j : ℕ  ⊢ ∑ x ∈ range (j + 1), ch j x * (A - B) ^ (j - x) * mo ((b * (B - A) + g * (C - A)) / (a + b + g)) (1 / (2 * (a + b + g))) (i + x) = J1 a A b B g C i j -/ rfl
lemma im_eq : Numerics.im = im := by
  funext a x n
  --> a x : ℝ;  n : ℕ  ⊢ Numerics.im a x n = im a x n
  induction n using Nat.strong_induction_on with | _ n h =>
  --> h : ∀ m < n, Numerics.im a x m = im a x m
  rw [Numerics.im]; rcases n with _ | n
  --> h : ∀ m < 0, Numerics.im a x m = im a x m
  --> ⊢ (if 0 = 0 then √π / (2 * √a) * Numerics.erf (√a * x) else (↑(0 - 1) * Numerics.im a x (0 - 1 - 1) - x ^ (0 - 1) * rexp (-a * x ^ 2)) / (2 * a)) = im a x 0
  · rw [im]; /-> ⊢ … = √π / (2 * √a) * erf (√a * x) -/ rfl
  --> h : ∀ m < n + 1, Numerics.im a x m = im a x m
  --> ⊢ (if n + 1 = 0 then √π / (2 * √a) * Numerics.erf (√a * x) else (↑(n + 1 - 1) * Numerics.im a x (n + 1 - 1 - 1) - x ^ (n + 1 - 1) * rexp (-a * x ^ 2)) / (2 * a)) = im a x (n + 1)
  · rw [im, if_neg (by omega), h _ (by omega)]; /-> ⊢ (↑(n + 1 - 1) * im a x (n + 1 - 1 - 1) - x ^ (n + 1 - 1) * rexp (-a * x ^ 2)) / (2 * a) = (↑n * im a x (n - 1) - x ^ n * rexp (-a * x ^ 2)) / (2 * a) -/ rfl
lemma clp (x : ℝ) : 0 < max x 0.000000000000000000000000000001 := lt_max_of_lt_right (by norm_num)
lemma ws_p (i) : 0 < ws i := clp _
lemma ug_p (i) : 0 < ug i := clp _
lemma sE_p (i) : 0 < sE i := clp _
lemma hE_p (i) : 0 < hE i := clp _
lemma qu_p (i) : 0 ≤ qu i := abs_nonneg _
lemma wg_p (k) {u} (h : 0 ≤ u) : 0 < wg k u := by have := ws_p (wi k); have := ws_p (wj k); unfold wg; /-> this✝ : 0 < ws (wi k);  this : 0 < ws (wj k)  ⊢ 0 < 1 / (ws (wi k) + ws (wj k) + u) -/ positivity
lemma Om_b {t : ℝ} (h : 0 ≤ t) (b : ℝ) : 0 ≤ 1 - exp (-|b| * t) := by simpa using mul_nonneg (abs_nonneg b) h
lemma Om_p (w) {t} (h : 0 ≤ t) : 0 < Om w t := add_pos_of_pos_of_nonneg (clp _) (sum_nonneg fun _ _ => mul_nonneg (abs_nonneg _) (pow_nonneg (Om_b h _) _))
lemma Om_m (w) {s t} (h : 0 ≤ s) (k : s ≤ t) : 1/Om w t ≤ 1/Om w s := one_div_le_one_div_of_le (Om_p w h) (add_le_add le_rfl (sum_le_sum fun _ _ =>
  mul_le_mul_of_nonneg_left (pow_le_pow_left₀ (Om_b h _) (by simp only [neg_mul]; gcongr) _) (abs_nonneg _)))
def OO (A) (z : Space × Space) := Om 3 (d2 z.1 z.2) * Om A (d2 (mid z) (RR A))
lemma OO_p (A z) : 0 < OO A z := mul_pos (Om_p _ (d2_nn ..)) (Om_p _ (d2_nn ..))
lemma OO_c (A) : Continuous fun z => 1/OO A z := continuous_const.div (by unfold OO Om; fun_prop) fun z => (OO_p A z).ne'
lemma psd_qf {n M} (h : psd n M) (x) : 0 ≤ qf n M x := h x
def vN (x : Space) := ∑ A ∈ range 6, Zs A * (1/‖x - RR A‖)
def vH (x : Space) := ∑ i ∈ range nq, qq i * Wk (qu i) (d2 x (RR (qA i)))
def VV (z) := ∑ A ∈ range 3, 1/OO A z
def gU (k) := ga (ug k) (RR (uA k))
def Us (o c) := lc c (fun t => uc (o+t)) fun t => gU (o+t)
lemma lc_ap (n c) (f : ℕ → SS) (x) : lc n c f x = ∑ i ∈ range n, c i * f i x := by simp [lc]
lemma gU_eq (k x) : gU k x = exp (-ug k * d2 x (RR (uA k))) := ga_eq (ug_p k) _ _
variable (F : Facts)
include F
lemma Om_flat {w} (h : w < 4) (t) : Om w t = ∑ k ∈ range (nOk w), ow w k * exp (-oe w k * t) := by
  obtain ⟨a, b, -, c⟩ := F.f_om w h
  --> a : 0 < nOk w;  b : oe w 0 = 0
  --> c : ∀ i < nO w, ∀ r < on w i + 1, oix w i r < nOk w ∧ oe w (oix w i r) = ↑r * |obd w i|
  simp only [ow, Om, add_mul, sum_add_distrib, sum_mul, ite_mul, zero_mul]; congr 1
  --> ⊢ o0 w = ∑ x ∈ range (nOk w), if 0 = x then o0 w * rexp (-oe w x * t) else 0
  · rw [sum_ite_eq]; /-> ⊢ o0 w = if 0 ∈ range (nOk w) then o0 w * rexp (-oe w 0 * t) else 0 -/ simp [a, b]
  --> ⊢ ∑ i ∈ range (nO w), |ocd w i| * (1 - rexp (-|obd w i| * t)) ^ on w i = ∑ x ∈ range (nOk w), ∑ x_1 ∈ range (nO w), ∑ x_2 ∈ range (on w x_1 + 1), if oix w x_1 x_2 = x then |ocd w x_1| * ↑((on w x_1).choose x_2) * (-1) ^ x_2 * rexp (-oe w x * t) else 0
  rw [sum_comm]; refine sum_congr rfl fun i hi => ?_
  --> i : ℕ;  hi : i ∈ range (nO w)
  --> ⊢ … = ∑ x ∈ range (nOk w), ∑ x_1 ∈ range (on w i + 1), if oix w i x_1 = x then |ocd w i| * ↑((on w i).choose x_1) * (-1) ^ x_1 * rexp (-oe w x * t) else 0
  rw [sum_comm, sub_eq_neg_add, add_pow, mul_sum]; refine sum_congr rfl fun r hr => ?_
  --> r : ℕ;  hr : r ∈ range (on w i + 1)
  --> ⊢ |ocd w i| * ((-rexp (-|obd w i| * t)) ^ r * 1 ^ (on w i - r) * ↑((on w i).choose r)) = ∑ x ∈ range (nOk w), if oix w i r = x then |ocd w i| * ↑((on w i).choose r) * (-1) ^ r * rexp (-oe w x * t) else 0
  obtain ⟨d, e⟩ := c i (mem_range.1 hi) r (mem_range.1 hr)
  --> d : oix w i r < nOk w;  e : oe w (oix w i r) = ↑r * |obd w i|
  rw [sum_ite_eq, if_pos (mem_range.2 d), e, neg_pow, ← exp_nat_mul]; /-> ⊢ |ocd w i| * ((-1) ^ r * rexp (↑r * (-|obd w i| * t)) * 1 ^ (on w i - r) * ↑((on w i).choose r)) = … * rexp (-(↑r * |obd w i|) * t) -/ ring_nf
lemma part (m : Space) : ∑ B ∈ range 3, 1/Om B (d2 m (RR B)) ≤ 1 := by
  obtain ⟨a, b, c, d⟩ := F.f_part
  --> a : pg 0 = 0;  b : ∀ i < nPg + 1, 0 ≤ pg i;  c : ∑ B ∈ range 3, 1 / Om B (pg nPg ^ 2) ≤ 1
  --> d : ∀ A < 3, ∀ i < nPg, ∑ B ∈ range 3, 1 / Om B (max (pg i) (√(DD A B) - pg (i + 1)) ^ 2) ≤ 1
  obtain ⟨A, hA, k⟩ := exists_min_image (range 3) (fun A => ‖m - RR A‖) (by simp)
  --> A : ℕ;  hA : A ∈ range 3;  k : ∀ x' ∈ range 3, ‖m - RR A‖ ≤ ‖m - RR x'‖
  simp only [d2_eq]
  --> ⊢ ∑ x ∈ range 3, 1 / Om x (‖m - RR x‖ ^ 2) ≤ 1
  rcases grid pg nPg ‖m - RR A‖ with h | h | ⟨i, hi, h, g⟩
  --> h : ‖m - RR A‖ < pg 0
  · linarith [norm_nonneg (m - RR A)]
  --> h : pg nPg ≤ ‖m - RR A‖
  · exact (sum_le_sum fun B hB => Om_m B (sq_nonneg _) (pow_le_pow_left₀ (b _ (by omega)) (h.trans (k B hB)) 2)).trans c
  --> i : ℕ;  hi : i < nPg;  h : pg i ≤ ‖m - RR A‖;  g : ‖m - RR A‖ ≤ pg (i + 1)
  · refine (sum_le_sum fun B hB => Om_m B (sq_nonneg _) (pow_le_pow_left₀ (le_max_of_le_left (b _ (by omega))) (max_le (h.trans (k B hB)) ?_) 2)).trans (d A (mem_range.1 hA) i hi)
    --> B : ℕ;  hB : B ∈ range 3  ⊢ √(DD A B) - pg (i + 1) ≤ ‖m - RR B‖
    rw [DD_eq, d2_sqrt]; /-> ⊢ ‖RR A - RR B‖ - pg (i + 1) ≤ ‖m - RR B‖ -/ linarith [norm_sub_le_norm_sub_add_norm_sub (RR A) m (RR B), norm_sub_rev m (RR A)]
lemma radial {A} (hA : A < 7) {t : ℝ} (ht : 0 < t) : need A t ≤ ∑ k ∈ range (rn A), rc A k * exp (-rg A k * t) + ral A * (1/√t) + |dl A| * (1/t) := by
  have nm {s} (h : 0 ≤ s) (k : s ≤ t) : need A t ≤ need A s := by unfold need; /-> ⊢ (if A = 6 then 1 / Om 3 t else 0) - 1e-5 ≤ (if A = 6 then 1 / Om 3 s else 0) - 1e-5 -/ split_ifs <;> linarith [Om_m 3 h k]
  have ra {s} (k : s ≤ t) : -rabs A s ≤ ∑ k ∈ range (rn A), rc A k * exp (-rg A k * t) := neg_le_of_abs_le ((abs_sum_le_sum_abs _ _).trans (sum_le_sum fun j _ => by
    --> s : ℝ;  k : s ≤ t;  j : ℕ;  x✝ : j ∈ range (rn A)
    --> ⊢ |rc A j * rexp (-rg A j * t)| ≤ |rc A j| * rexp (-rg A j * s)
    have : 0 < rg A j := by unfold rg; split_ifs; /-> h✝ : A = 6  ⊢ 0 < wg (j % nw) 0 -/ exacts [wg_p _ le_rfl, ug_p _, wg_p _ (qu_p _)]
    simp only [abs_mul, abs_exp, neg_mul]; /-> ⊢ |rc A j| * rexp (-(rg A j * t)) ≤ |rc A j| * rexp (-(rg A j * s)) -/ gcongr))
  have p := F.f_rad.1 A hA
  --> p : ∀ i < ntg A + 1, 0 < tg A i
  obtain ⟨a, b, c⟩ := F.f_ends A hA
  --> a : need A (tg A (ntg A)) + rabs A (tg A (ntg A)) + |ral A| * (1 / √(tg A (ntg A))) ≤ 0
  --> b : 0 ≤ ral A + |dl A| * (1 / √(tg A 0))
  --> c : need A 0 + rabs A 0 ≤ (ral A + |dl A| * (1 / √(tg A 0))) * (1 / √(tg A 0))
  rcases grid (tg A) (ntg A) t with h | h | ⟨i, hi, h, g⟩
  --> h : t < tg A 0
  · have l : 1/√(tg A 0) ≤ 1/√t := by gcongr
    have m : ral A + |dl A| * (1/√(tg A 0)) ≤ ral A + |dl A| * (1/√t) := by gcongr
    rw [show 1/t = (1/√t)^2 by rw [one_div_pow, sq_sqrt ht.le]]
    --> ⊢ need A t ≤ ∑ k ∈ range (rn A), rc A k * rexp (-rg A k * t) + ral A * (1 / √t) + |dl A| * (1 / √t) ^ 2
    linarith [mul_le_mul m l (by positivity) (b.trans m), nm le_rfl ht.le, ra ht.le]
  --> h : tg A (ntg A) ≤ t
  · have q := p (ntg A) (by omega)
    --> q : 0 < tg A (ntg A)
    have : |ral A * (1/√t)| ≤ |ral A| * (1/√(tg A (ntg A))) := by rw [abs_mul, abs_of_pos (a := 1/√t) (by positivity)]; /-> ⊢ |ral A| * (1 / √t) ≤ |ral A| * (1 / √(tg A (ntg A))) -/ gcongr
    linarith [neg_le_of_abs_le this, nm q.le h, ra h, show 0 ≤ |dl A| * (1/t) by positivity]
  --> i : ℕ;  hi : i < ntg A;  h : tg A i ≤ t;  g : t ≤ tg A (i + 1)
  · have q := p i (by omega)
    --> q : 0 < tg A i
    have m := half_pos (add_pos q (p (i+1) (by omega)))
    --> m : 0 < (tg A i + tg A (i + 1)) / 2
    exact (nm q.le h).trans ((((Cv.sum (rn A) fun k => cvE (rc A k) (rg A k) ((tg A i + tg A (i+1))/2)).add (cvS (ral A) m)).add (cvR (abs_nonneg (dl A)) m)).use q h g (F.f_rad.2 A hA i hi 0 (by omega)) (F.f_rad.2 A hA i hi 1 (by omega)))
lemma pairle {x y : Space} (h : x ≠ y) : VV (x,y) + Wk 0 (d2 x y) - 0.00001 ≤ 1/‖x-y‖ := by
  have r := radial F (show 6 < 7 by omega) (t := d2 x y) (by rw [d2_eq]; /-> ⊢ 0 < ‖x - y‖ ^ 2 -/ exact pow_pos (norm_pos_iff.2 (sub_ne_zero.2 h)) _)
  --> r : need 6 (d2 x y) ≤ ∑ k ∈ range (rn 6), rc 6 k * rexp (-rg 6 k * d2 x y) + ral 6 * (1 / √(d2 x y)) + |dl 6| * (1 / d2 x y)
  have a : ∑ k ∈ range (rn 6), rc 6 k * exp (-rg 6 k * d2 x y) = -Wk 0 (d2 x y) := by
    rw [Wk, ← sum_neg_distrib]; /-> ⊢ … = ∑ x_1 ∈ range nw, -(wc x_1 0 * rexp (-wg x_1 0 * d2 x y)) -/ exact sum_congr rfl fun k hk => by simp [rc, rg, Nat.mod_eq_of_lt (show k < nw from mem_range.1 hk)]
  have b := mul_le_mul_of_nonneg_left (part F (mid (x,y))) (one_div_pos.2 (Om_p 3 (d2_nn x y))).le
  --> b : 1 / Om 3 (d2 x y) * ∑ B ∈ range 3, 1 / Om B (d2 (mid (x, y)) (RR B)) ≤ 1 / Om 3 (d2 x y) * 1
  simp only [a, need, ral, if_true, F.f_dl, abs_zero, d2_sqrt] at r
  --> r : 1 / Om 3 (d2 x y) - 1e-5 ≤ -Wk 0 (d2 x y) + 1 * (1 / ‖x - y‖) + 0 * (1 / d2 x y)
  simp only [VV, OO, ← one_div_mul_one_div, ← mul_sum]; /-> ⊢ 1 / Om 3 (d2 x y) * ∑ i ∈ range 3, 1 / Om i (d2 (mid (x, y)) (RR i)) + Wk 0 (d2 x y) - 1e-5 ≤ 1 / ‖x - y‖ -/ linarith
lemma potle {x : Space} (h : ∀ A, 0 < d2 x (RR A)) : vN x ≤ Us 0 n1 x + Us n1 (nU-n1) x + vH x + ∑ A ∈ range 6, |dl A| * (1/d2 x (RR A)) + 0.00006 := by
  have k (A) (hA : A ∈ range 6) : Zs A * (1/‖x - RR A‖) ≤ (∑ k ∈ range nU, if uA k = A then uc k * gU k x else 0) + (∑ i ∈ range nq, if qA i = A then qq i * Wk (qu i) (d2 x (RR (qA i))) else 0) + |dl A| * (1/d2 x (RR A)) + 0.00001 := by
    rw [mem_range] at hA
    --> hA : A < 6
    have r := radial F (show A < 7 by omega) (h A)
    --> r : need A (d2 x (RR A)) ≤ ∑ k ∈ range (rn A), rc A k * rexp (-rg A k * d2 x (RR A)) + ral A * (1 / √(d2 x (RR A))) + |dl A| * (1 / d2 x (RR A))
    simp only [need, rn, ral, if_neg hA.ne, d2_sqrt, sum_range_add] at r
    --> r : 0 - 1e-5 ≤ ∑ x_1 ∈ range nU, rc A x_1 * rexp (-rg A x_1 * d2 x (RR A)) + ∑ x_1 ∈ range (nq * nw), rc A (nU + x_1) * rexp (-rg A (nU + x_1) * d2 x (RR A)) + -Zs A * (1 / ‖x - RR A‖) + |dl A| * (1 / d2 x (RR A))
    have a : ∑ k ∈ range nU, rc A k * exp (-rg A k * d2 x (RR A)) = ∑ k ∈ range nU, if uA k = A then uc k * gU k x else 0 := sum_congr rfl fun k hk => by
      --> k : ℕ;  hk : k ∈ range nU
      --> ⊢ rc A k * rexp (-rg A k * d2 x (RR A)) = if uA k = A then uc k * (gU k) x else 0
      by_cases e : uA k = A <;> simp [rc, rg, hA.ne, mem_range.1 hk, gU_eq, e]
    have b : ∑ k ∈ range (nq*nw), rc A (nU+k) * exp (-rg A (nU+k) * d2 x (RR A)) = ∑ i ∈ range nq, if qA i = A then qq i * Wk (qu i) (d2 x (RR (qA i))) else 0 := by
      refine Eq.trans (by simp [rc, rg, hA.ne]) ((flat2 nq nw fun i k => (if qA i = A then qq i * wc k (qu i) else 0) * exp (-wg k (qu i) * d2 x (RR A))).trans (sum_congr rfl fun i _ => ?_))
      --> i : ℕ;  x✝ : i ∈ range nq
      --> ⊢ ∑ j ∈ range nw, (if qA i = A then qq i * wc j (qu i) else 0) * rexp (-wg j (qu i) * d2 x (RR A)) = …
      by_cases e : qA i = A <;> simp [e, Wk, mul_sum, mul_assoc]
    linarith
  refine (sum_le_sum k).trans_eq ?_
  --> ⊢ ∑ i ∈ range 6, (((∑ k ∈ range nU, if uA k = i then uc k * (gU k) x else 0) + ∑ i_1 ∈ range nq, if qA i_1 = i then qq i_1 * Wk (qu i_1) (d2 x (RR (qA i_1))) else 0) + |dl i| * (1 / d2 x (RR i)) + 1e-5) = …
  simp only [sum_add_distrib, sum_comm (s := range 6), sum_ite_eq]
  --> ⊢ ((∑ x_1 ∈ range nU, if uA x_1 ∈ range 6 then uc x_1 * (gU x_1) x else 0) + ∑ x_1 ∈ range nq, if qA x_1 ∈ range 6 then qq x_1 * Wk (qu x_1) (d2 x (RR (qA x_1))) else 0) + ∑ x_1 ∈ range 6, |dl x_1| * (1 / d2 x (RR x_1)) + ∑ x ∈ range 6, 1e-5 = … + ∑ x_1 ∈ range 6, |dl x_1| * (1 / d2 x (RR x_1)) + 6e-5
  rw [sum_ite_of_true fun k h => mem_range.2 (F.f_idx.1 k (mem_range.1 h)), sum_ite_of_true fun k h => mem_range.2 (F.f_idx.2 k (mem_range.1 h))]
  --> ⊢ ∑ x_1 ∈ range nU, uc x_1 * (gU x_1) x + ∑ x_1 ∈ range nq, … + … + ∑ x ∈ range 6, 1e-5 = …
  congr 1; swap; /-> ⊢ ∑ x ∈ range 6, 1e-5 = 6e-5 -/ norm_num
  --> ⊢ ∑ x_1 ∈ range nU, uc x_1 * (gU x_1) x + ∑ x_1 ∈ range nq, qq x_1 * Wk (qu x_1) (d2 x (RR (qA x_1))) + ∑ x_1 ∈ range 6, |dl x_1| * (1 / d2 x (RR x_1)) = (Us 0 n1) x + (Us n1 (nU - n1)) x + vH x + ∑ x_1 ∈ range 6, |dl x_1| * (1 / d2 x (RR x_1))
  congr 2; simp only [Us, lc_ap, zero_add]; /-> ⊢ … = ∑ x_1 ∈ range n1, uc x_1 * (gU x_1) x + ∑ i ∈ range (nU - n1), uc (n1 + i) * (gU (n1 + i)) x -/ rw [← sum_range_add (fun k => uc k * gU k x), Nat.add_sub_cancel' F.f_par.2.2.2.2.2.2.2.1]
lemma onsager (x : Cf 28) : ∑ i, vH (x i) - Jq/2 - 14 * Wk 0 0 ≤ 1/2 * off fun i j => Wk 0 (d2 (x i) (x j)) := by
  have e (u t) : ∑ k ∈ range nw, wX k * kk (ws (wi k) + ws (wj k) + u) t = Wk u t := by simp only [Wk, wc, wg, kk, mul_assoc]
  have := wPD ((univ : Finset (Fin 28)).disjSum (range nq)) (Sum.elim (fun _ => -1) qq) (Sum.elim (fun _ => 0) qu) (Sum.elim x fun i => RR (qA i)) (by simp [qu_p]) (n := nw) (X := wX) (a := wi) (b := wj) ws_p fun y => (F.f_w.2 y).trans_eq (by
    --> y : ℕ → ℝ
    --> ⊢ ∑ i ∈ range nws, ∑ j ∈ range nws, y i * (fun i j => ∑ k ∈ range nw, if wi k = i then if wj k = j then wX k else 0 else 0) i j * y j = ∑ k ∈ range nw, wX k * (y (wi k) * y (wj k))
    simp only [mul_sum, sum_mul, sum_comm (s := range nws) (t := range nw)]
    --> ⊢ ∑ y_1 ∈ range nw, ∑ x ∈ range nws, ∑ x_1 ∈ range nws, (y x * if wi y_1 = x then if wj y_1 = x_1 then wX y_1 else 0 else 0) * y x_1 = …
    refine sum_congr rfl fun k hk => ?_
    --> k : ℕ;  hk : k ∈ range nw
    --> ⊢ ∑ x ∈ range nws, ∑ x_1 ∈ range nws, (y x * if wi k = x then if wj k = x_1 then wX k else 0 else 0) * y x_1 = wX k * (y (wi k) * y (wj k))
    simp [F.f_w.1 k (mem_range.1 hk)]; /-> ⊢ y (wi k) * wX k * y (wj k) = wX k * (y (wi k) * y (wj k)) -/ ring)
  --> this : 0 ≤ ∑ i ∈ univ.disjSum (range nq), ∑ j ∈ univ.disjSum (range nq), Sum.elim (fun x => -1) qq i * Sum.elim (fun x => -1) qq j * ∑ k ∈ range nw, wX k * kk (ws (wi k) + ws (wj k) + (Sum.elim (fun x => 0) qu i + Sum.elim (fun x => 0) qu j)) (d2 (Sum.elim x (fun i => RR (qA i)) i) (Sum.elim x (fun i => RR (qA i)) j))
  simp only [e] at this
  --> this : 0 ≤ ∑ x_1 ∈ univ.disjSum (range nq), ∑ x_2 ∈ univ.disjSum (range nq), Sum.elim (fun x => -1) qq x_1 * Sum.elim (fun x => -1) qq x_2 * Wk (Sum.elim (fun x => 0) qu x_1 + Sum.elim (fun x => 0) qu x_2) (d2 (Sum.elim x (fun i => RR (qA i)) x_1) (Sum.elim x (fun i => RR (qA i)) x_2))
  simp only [sum_disjSum, Sum.elim_inl, Sum.elim_inr, sum_add_distrib, zero_add, add_zero, neg_mul, mul_neg, one_mul, mul_one, neg_neg, sum_neg_distrib, d2_sy (RR _) (x _), sum_comm (s := range nq) (t := (univ : Finset (Fin 28)))] at this
  --> this : 0 ≤ -(-∑ x_1, ∑ x_2, Wk 0 (d2 (x x_1) (x x_2)) + ∑ y, ∑ x_1 ∈ range nq, qq x_1 * Wk (qu x_1) (d2 (x y) (RR (qA x_1)))) + (-∑ y, ∑ x_1 ∈ range nq, qq x_1 * Wk (qu x_1) (d2 (x y) (RR (qA x_1))) + ∑ x ∈ range nq, ∑ x_1 ∈ range nq, qq x * qq x_1 * Wk (qu x + qu x_1) (d2 (RR (qA x)) (RR (qA x_1))))
  have z : ∑ i, Wk 0 (d2 (x i) (x i)) = 28 * Wk 0 0 := by simp [d2]
  simp only [off_eq, z, vH, Jq, DD_eq]; /-> ⊢ ∑ i, ∑ i_1 ∈ range nq, qq i_1 * Wk (qu i_1) (d2 (x i) (RR (qA i_1))) - (∑ i ∈ range nq, ∑ j ∈ range nq, qq i * qq j * Wk (qu i + qu j) (d2 (RR (qA i)) (RR (qA j)))) / 2 - 14 * Wk 0 0 ≤ 1 / 2 * (∑ i, ∑ j, Wk 0 (d2 (x i) (x j)) - 28 * Wk 0 0) -/ linarith
omit F in
lemma ub_le {i x} (h : inB (nlo i ·) (nhi i ·) x) : lc nU u2c gU x ≤ ub i := by
  have e (A) : d2 x (RR A) = ∑ d : Fin 3, (x d - Rn A d)^2 := by rw [Fin.sum_univ_three]; /-> ⊢ d2 x (RR A) = (x.ofLp 0 - Rn A ↑0) ^ 2 + (x.ofLp 1 - Rn A ↑1) ^ 2 + (x.ofLp 2 - Rn A ↑2) ^ 2 -/ rfl
  rw [lc_ap]; refine sum_le_sum fun k _ => ?_
  --> k : ℕ;  x✝ : k ∈ range nU
  --> ⊢ u2c k * (gU k) x ≤ u2c k * rexp (-ug k * if u2c k < 0 then dmax i (uA k) else dmin i (uA k))
  have p := ug_p k
  --> p : 0 < ug k
  simp only [gU_eq, neg_mul]; split_ifs with c
  --> c : u2c k < 0  ⊢ u2c k * rexp (-(ug k * d2 x (RR (uA k)))) ≤ u2c k * rexp (-(ug k * dmax i (uA k)))
  · refine mul_le_mul_of_nonpos_left ?_ c.le; gcongr
    --> ⊢ d2 x (RR (uA k)) ≤ dmax i (uA k)
    rw [e, dmax, sum_range]; /-> ⊢ ∑ d, (x.ofLp d - Rn (uA k) ↑d) ^ 2 ≤ ∑ i_1, max (nhi i ↑i_1 - Rn (uA k) ↑i_1) (Rn (uA k) ↑i_1 - nlo i ↑i_1) ^ 2 -/ refine sum_le_sum fun d _ => sq_le_sq' (neg_le.1 (le_max_of_le_right ?_)) (le_max_of_le_left ?_) <;> linarith [(h d).1, (h d).2]
  --> c : ¬u2c k < 0  ⊢ u2c k * rexp (-(ug k * d2 x (RR (uA k)))) ≤ u2c k * rexp (-(ug k * dmin i (uA k)))
  · refine mul_le_mul_of_nonneg_left ?_ (not_lt.1 c); gcongr
    --> ⊢ dmin i (uA k) ≤ d2 x (RR (uA k))
    rw [e, dmin, sum_range]; /-> ⊢ ∑ i_1, max 0 (max (nlo i ↑i_1 - Rn (uA k) ↑i_1) (Rn (uA k) ↑i_1 - nhi i ↑i_1)) ^ 2 ≤ ∑ d, (x.ofLp d - Rn (uA k) ↑d) ^ 2 -/ refine sum_le_sum fun d _ => (pow_le_pow_left₀ (le_max_left _ _) (max_le (abs_nonneg _) (max_le (le_abs.2 (.inl ?_)) (le_abs.2 (.inr ?_)))) 2).trans_eq (sq_abs _) <;> linarith [(h d).1, (h d).2]
def cl (c) (d : Fin 3) := il (iv c d)
def chh (c) (d : Fin 3) := ih (iv c d)
lemma tree (x) : lc nU u2c gU x ≤ k1 + ∑ c ∈ range nC, Uc c * bx (cl c) (chh c) x := by
  have nn (c) (h : c ∈ range nC) : 0 ≤ Uc c * bx (cl c) (chh c) x := mul_nonneg (F.f_cell c (mem_range.1 h)).1.le (by rcases bx_c (cl c) (chh c) x with h | h <;> simp [h.2])
  by_cases r : inB (nlo 0 ·) (nhi 0 ·) x
  --> r : inB (fun x => nlo 0 ↑x) (fun x => nhi 0 ↑x) x
  · suffices ∀ m i, nN - i ≤ m → i < nN → inB (nlo i ·) (nhi i ·) x → lc nU u2c gU x ≤ k1 + ∑ c ∈ range nC, Uc c * bx (cl c) (chh c) x from this _ 0 le_rfl F.f_root.1 r
    --> ⊢ ∀ (m i : ℕ), nN - i ≤ m → i < nN → inB (fun x => nlo i ↑x) (fun x => nhi i ↑x) x → …
    intro m; induction m with
    --> ⊢ ∀ (i : ℕ), nN - i ≤ 0 → …
    | zero => omega
    | succ m H =>
      --> m : ℕ
      --> H : ∀ (i : ℕ), nN - i ≤ m → i < nN → inB (fun x => nlo i ↑x) (fun x => nhi i ↑x) x → (lc nU u2c gU) x ≤ k1 + ∑ c ∈ range nC, Uc c * bx (cl c) (chh c) x
      --> ⊢ ∀ (i : ℕ), nN - i ≤ m + 1 → …
      intro i a b h; have t := F.f_tree i b; split_ifs at t with p q
      --> i : ℕ;  a : nN - i ≤ m + 1;  b : i < nN;  h : inB (fun x => nlo i ↑x) (fun x => nhi i ↑x) x
      --> p : kind i < 3
      --> t : i + 1 < nN ∧ i < nxt i ∧ nxt i < nN ∧ nlo (nxt i) (kind i) ≤ nhi (i + 1) (kind i) ∧ ∀ d < 3, nlo (i + 1) d ≤ nlo i d ∧ nhi i d ≤ nhi (nxt i) d ∧ (d = kind i ∨ nhi i d ≤ nhi (i + 1) d ∧ nlo (nxt i) d ≤ nlo i d)
      · obtain ⟨t1, t2, t3, t4, t⟩ := t
        --> t1 : i + 1 < nN;  t2 : i < nxt i;  t3 : nxt i < nN;  t4 : nlo (nxt i) (kind i) ≤ nhi (i + 1) (kind i)
        --> t : ∀ d < 3, nlo (i + 1) d ≤ nlo i d ∧ nhi i d ≤ nhi (nxt i) d ∧ (d = kind i ∨ nhi i d ≤ nhi (i + 1) d ∧ nlo (nxt i) d ≤ nlo i d)
        by_cases s : x ⟨kind i, p⟩ ≤ nhi (i+1) (kind i)
        --> s : x.ofLp ⟨kind i, p⟩ ≤ nhi (i + 1) (kind i)
        · refine H (i+1) (by omega) t1 fun ⟨d, hd⟩ => ⟨(t d hd).1.trans_lt (h ⟨d,hd⟩).1, ?_⟩
          --> x✝ : Fin 3;  d : ℕ;  hd : d < 3  ⊢ x.ofLp ⟨d, hd⟩ ≤ (fun x => nhi (i + 1) ↑x) ⟨d, hd⟩
          rcases (t d hd).2.2 with rfl | k; /-> hd : kind i < 3  ⊢ x.ofLp ⟨kind i, hd⟩ ≤ (fun x => nhi (i + 1) ↑x) ⟨kind i, hd⟩ -/ exacts [s, (h ⟨d,hd⟩).2.trans k.1]
        --> s : ¬x.ofLp ⟨kind i, p⟩ ≤ nhi (i + 1) (kind i)
        · refine H (nxt i) (by omega) t3 fun ⟨d, hd⟩ => ⟨?_, (h ⟨d,hd⟩).2.trans (t d hd).2.1⟩
          --> x✝ : Fin 3;  d : ℕ;  hd : d < 3  ⊢ (fun x => nlo (nxt i) ↑x) ⟨d, hd⟩ < x.ofLp ⟨d, hd⟩
          rcases (t d hd).2.2 with rfl | k; /-> hd : kind i < 3  ⊢ (fun x => nlo (nxt i) ↑x) ⟨kind i, hd⟩ < x.ofLp ⟨kind i, hd⟩ -/ exacts [t4.trans_lt (not_le.1 s), k.2.trans_lt (h ⟨d,hd⟩).1]
      --> i : ℕ;  a : nN - i ≤ m + 1;  b : i < nN;  h : inB (fun x => nlo i ↑x) (fun x => nhi i ↑x) x
      --> p : ¬kind i < 3;  q : kind i = 3;  t : ub i ≤ k1
      · linarith [ub_le h, sum_nonneg nn]
      --> i : ℕ;  a : nN - i ≤ m + 1;  b : i < nN;  h : inB (fun x => nlo i ↑x) (fun x => nhi i ↑x) x
      --> p : ¬kind i < 3;  q : ¬kind i = 3
      --> t : nxt i < nC ∧ ub i ≤ k1 + Uc (nxt i) ∧ ∀ d < 3, il (iv (nxt i) d) ≤ nlo i d ∧ nhi i d ≤ ih (iv (nxt i) d)
      · have := single_le_sum nn (mem_range.2 t.1)
        --> this : Uc (nxt i) * bx (cl (nxt i)) (chh (nxt i)) x ≤ ∑ x_1 ∈ range nC, Uc x_1 * bx (cl x_1) (chh x_1) x
        rw [((bx_c (cl (nxt i)) (chh (nxt i)) x).resolve_right fun z => z.1 fun d => ⟨(t.2.2 d d.2).1.trans_lt (h d).1, (h d).2.trans (t.2.2 d d.2).2⟩).2] at this
        --> this : Uc (nxt i) * 1 ≤ ∑ x_1 ∈ range nC, Uc x_1 * bx (cl x_1) (chh x_1) x
        linarith [ub_le h, t.2.1]
  --> r : ¬inB (fun x => nlo 0 ↑x) (fun x => nhi 0 ↑x) x
  · refine le_add_of_le_of_nonneg (le_trans ?_ F.f_root.2.2) (sum_nonneg nn)
    --> ⊢ (lc nU u2c gU) x ≤ ∑ k ∈ range nU, |u2c k| * rexp (-ug k * 136900)
    rw [lc_ap]; refine sum_le_sum fun k hk => ?_
    --> k : ℕ;  hk : k ∈ range nU  ⊢ u2c k * (gU k) x ≤ |u2c k| * rexp (-ug k * 136900)
    have p := ug_p k
    --> p : 0 < ug k
    simp only [gU_eq, neg_mul]; gcongr; /-> ⊢ u2c k ≤ |u2c k| -/ exact le_abs_self _
    --> ⊢ 136900 ≤ d2 x (RR (uA k))
    obtain ⟨d, hd⟩ := not_forall.1 r
    --> d : Fin 3;  hd : ¬((fun x => nlo 0 ↑x) d < x.ofLp d ∧ x.ofLp d ≤ (fun x => nhi 0 ↑x) d)
    obtain ⟨a, b⟩ := F.f_root.2.1 _ (F.f_idx.1 k (mem_range.1 hk)) d d.2
    --> a : nlo 0 ↑d + 370 ≤ Rn (uA k) ↑d;  b : Rn (uA k) ↑d + 370 ≤ nhi 0 ↑d
    refine le_trans ?_ ((single_le_sum (f := fun d : Fin 3 => (x d - Rn (uA k) d)^2) (fun _ _ => sq_nonneg _) (mem_univ d)).trans_eq (by rw [Fin.sum_univ_three]; /-> ⊢ (x.ofLp 0 - Rn (uA k) ↑0) ^ 2 + (x.ofLp 1 - Rn (uA k) ↑1) ^ 2 + (x.ofLp 2 - Rn (uA k) ↑2) ^ 2 = d2 x (RR (uA k)) -/ rfl))
    --> ⊢ 136900 ≤ (x.ofLp d - Rn (uA k) ↑d) ^ 2
    simp only [not_and_or, not_lt, not_le] at hd ⊢; /-> hd : x.ofLp d ≤ nlo 0 ↑d ∨ nhi 0 ↑d < x.ofLp d -/ rcases hd with h | h <;> nlinarith
lemma triF {n} (h : n ≤ 200) (f : ℕ → ℕ → ℝ) (s : ∀ i j, f i j = f j i) : ∑ i ∈ range n, ∑ j ∈ range n, f i j = ∑ k ∈ range (tri n), (if ta k = tb k then 1 else 2) * f (ta k) (tb k) :=
  triflat (t := tri) rfl (fun i => sum_range_succ _ i) (fun i k => F.f_tri.1 i (by omega)) f s
end Q
end
noncomputable section
open MeasureTheory Finset Real Numerics
namespace Q
def pe (e i j k) := prim (sE e) (RR (sA e)) i j k
def sph (e a) := lc (HN a) (HC a) fun t => pe e (Numerics.lp (hl a t) 0) (Numerics.lp (hl a t) 1) (Numerics.lp (hl a t) 2)
def Ph (n) := sph (bS n) (bA n)
lemma ov_eq (e i j k f l m n) : ov e i j k f l m n = ip (pe e i j k) (pe f l m n) := by
  have := J3E (sE_p e) (sE_p f) le_rfl (RR (sA e)) (RR (sA f)) (RR 0) i j k l m n
  --> this : ∫ (x : Space), (prim (sE e) (RR (sA e)) i j k) x * (rexp (-0 * d2 x (RR 0)) * (prim (sE f) (RR (sA f)) l m n) x) = J3 (sE e) (RR (sA e)) (sE f) (RR (sA f)) 0 (RR 0) i j k l m n
  simp only [neg_zero, zero_mul, exp_zero, one_mul] at this
  --> this : ∫ (x : Space), (prim (sE e) (RR (sA e)) i j k) x * (prim (sE f) (RR (sA f)) l m n) x = …
  simp only [ov, I0, J1_eq]; /-> ⊢ P0 e f * J1 (sE e) (Rn (sA e) 0) (sE f) (Rn (sA f) 0) 0 (Rn 0 0) i l * J1 (sE e) (Rn (sA e) 1) (sE f) (Rn (sA f) 1) 0 (Rn 0 1) j m * J1 (sE e) (Rn (sA e) 2) (sE f) (Rn (sA f) 2) 0 (Rn 0 2) k n = (ip (pe e i j k)) (pe f l m n) -/ exact this.symm
lemma lif (l : ℕ) (x : ℝ) : (if l < 2 then 0 else ((l*(l-1):ℕ):ℝ) * x) = ((l*(l-1):ℕ):ℝ) * x := by
  split_ifs with h; interval_cases l <;> simp; rfl
lemma ovT_eq (e i j k f l m n) : ovT e i j k f l m n = ip (pe e i j k) (T (pe f l m n)) := by
  simp only [ovT, ov_eq, lif]; exact (primT (sE_p f) ..).symm
lemma ovTT_eq (e i j k f l m n) : ovTT e i j k f l m n = ip (T (pe e i j k)) (T (pe f l m n)) := by
  simp only [ovTT, ovT_eq, lif, ipB.sy (pe _ _ _ _) (T _)]; /-> ⊢ sE f * ↑(2 * (l + m + n) + 3) * (ip (T (pe e i j k))) (pe f l m n) - 2 * sE f * sE f * ((ip (T (pe e i j k))) (pe f (l + 2) m n) + (ip (T (pe e i j k))) (pe f l (m + 2) n) + (ip (T (pe e i j k))) (pe f l m (n + 2))) - (↑(l * (l - 1)) * (ip (T (pe e i j k))) (pe f (l - 1 - 1) m n) + ↑(m * (m - 1)) * (ip (T (pe e i j k))) (pe f l (m - 1 - 1) n) + ↑(n * (n - 1)) * (ip (T (pe e i j k))) (pe f l m (n - 1 - 1))) / 2 = … -/ exact (primT (sE_p f) ..).symm
lemma Sm_eq (a b) : Sm a b = ip (Ph a) (Ph b) := by simp only [Sm, ov_eq, ← lcr, ← lcl]; /-> ⊢ (ip (lc (HN (bA a)) (HC (bA a)) fun i => pe (bS a) (Numerics.lp (hl (bA a) i) 0) (Numerics.lp (hl (bA a) i) 1) (Numerics.lp (hl (bA a) i) 2))) (lc (HN (bA b)) (HC (bA b)) fun i => pe (bS b) (Numerics.lp (hl (bA b) i) 0) (Numerics.lp (hl (bA b) i) 1) (Numerics.lp (hl (bA b) i) 2)) = (ip (Ph a)) (Ph b) -/ rfl
lemma Tm_eq (a b) : Tm a b = ip (Ph a) (T (Ph b)) := by simp only [Tm, ovT_eq, ← lcr, ← lcl, ← lcmap]; /-> ⊢ (ip (lc (HN (bA a)) (HC (bA a)) fun i => pe (bS a) (Numerics.lp (hl (bA a) i) 0) (Numerics.lp (hl (bA a) i) 1) (Numerics.lp (hl (bA a) i) 2))) (T (lc (HN (bA b)) (HC (bA b)) fun i => pe (bS b) (Numerics.lp (hl (bA b) i) 0) (Numerics.lp (hl (bA b) i) 1) (Numerics.lp (hl (bA b) i) 2))) = (ip (Ph a)) (T (Ph b)) -/ rfl
def AO : SS →ₗ[ℝ] SS := T + dk2 • LinearMap.id
lemma AO_eq (f g) : ip f (AO g) = ip f (T g) + dk2 * ip f g := by simp [AO]
lemma Asy (f g) : ip f (AO g) = ip g (AO f) := by rw [AO_eq, AO_eq, Tsy, ipB.sy f g]
lemma Am_eq (a b) : Am a b = ip (Ph a) (AO (Ph b)) := by rw [Am, Sm_eq, Tm_eq, AO_eq]
lemma AAm_eq (a b) : AAm a b = ip (AO (Ph a)) (AO (Ph b)) := by
  have k (a b) (h : ¬ a < b) : T2l a b = ip (T (Ph a)) (T (Ph b)) := by simp only [T2l, if_neg h, ovTT_eq, ← lcr, ← lcl, ← lcmap]; /-> ⊢ (ip (T (lc (HN (bA a)) (HC (bA a)) fun i => pe (bS a) (Numerics.lp (hl (bA a) i) 0) (Numerics.lp (hl (bA a) i) 1) (Numerics.lp (hl (bA a) i) 2)))) (T (lc (HN (bA b)) (HC (bA b)) fun i => pe (bS b) (Numerics.lp (hl (bA b) i) 0) (Numerics.lp (hl (bA b) i) 1) (Numerics.lp (hl (bA b) i) 2))) = (ip (T (Ph a))) (T (Ph b)) -/ rfl
  rw [AAm, Am_eq, Tm_eq]; split_ifs with h
  --> h : a < b
  --> ⊢ T2l b a + dk2 * ((ip (Ph a)) (T (Ph b)) + (ip (Ph a)) (AO (Ph b))) = (ip (AO (Ph a))) (AO (Ph b))
  · rw [k b a (by omega), ipB.sy]; simp [AO, ipB.sy (T (Ph a)) (Ph b), Tsy (Ph b) (Ph a)]; /-> ⊢ (ip (T (Ph a))) (T (Ph b)) + dk2 * ((ip (Ph a)) (T (Ph b)) + ((ip (Ph a)) (T (Ph b)) + dk2 * (ip (Ph a)) (Ph b))) = (ip (T (Ph a))) (T (Ph b)) + dk2 * (ip (Ph a)) (T (Ph b)) + dk2 * ((ip (Ph a)) (T (Ph b)) + dk2 * (ip (Ph a)) (Ph b)) -/ ring
  --> h : ¬a < b
  --> ⊢ T2l a b + dk2 * ((ip (Ph a)) (T (Ph b)) + (ip (Ph a)) (AO (Ph b))) = (ip (AO (Ph a))) (AO (Ph b))
  · rw [k a b h]; simp [AO, ipB.sy (T (Ph a)) (Ph b), Tsy (Ph b) (Ph a)]; ring
lemma gHI (f g : SS) {a} (h : 0 < a) (C) : HI (fun x => f x * (exp (-a * d2 x C) * g x)) (∫ x, f x * (exp (-a * d2 x C) * g x)) := hi (by simpa only [ml_eq, ga_eq h] using i2 f (ml (ga a C) g))
lemma udir_eq (o c e i j k f l m n) : udir o c e i j k f l m n = ip (pe e i j k) (ml (Us o c) (pe f l m n)) := by
  refine ((HI.sum (range c) fun t _ => (gHI (pe e i j k) (pe f l m n) (ug_p (o+t)) (RR (uA (o+t)))).mul (uc (o+t))).cg (fun x => ?_) (sum_congr rfl fun t _ => ?_)).2.symm
  --> x : Space
  --> ⊢ ∑ i_1 ∈ range c, uc (o + i_1) * ((pe e i j k) x * (rexp (-ug (o + i_1) * d2 x (RR (uA (o + i_1)))) * (pe f l m n) x)) = (pe e i j k) x * ((ml (Us o c)) (pe f l m n)) x
  · simp only [ml_eq, Us, lc_ap, gU_eq, sum_mul, mul_sum]; congr! 1; /-> a✝ : x✝ ∈ range c  ⊢ uc (o + x✝) * ((pe e i j k) x * (rexp (-ug (o + x✝) * d2 x (RR (uA (o + x✝)))) * (pe f l m n) x)) = (pe e i j k) x * (uc (o + x✝) * rexp (-ug (o + x✝) * d2 x (RR (uA (o + x✝)))) * (pe f l m n) x) -/ ring
  --> t : ℕ;  x✝ : t ∈ range c
  --> ⊢ uc (o + t) * ∫ (x : Space), (pe e i j k) x * (rexp (-ug (o + t) * d2 x (RR (uA (o + t)))) * (pe f l m n) x) = Pk e f (o + t) * Ik e i f l 0 (o + t) * Ik e j f m 1 (o + t) * Ik e k f n 2 (o + t)
  · rw [pe, pe, J3E (sE_p e) (sE_p f) (ug_p _).le]; simp only [Pk, Ik, J1_eq, J3, mul_assoc]; rfl
def U1 := ml (Us 0 n1)
def U2 := ml (Us n1 (nU-n1))
lemma ou_eq (e i j k f l m n) : ou e i j k f l m n = ip (pe e i j k) (U1 (pe f l m n)) := by
  rw [U1, ← udir_eq, ou, ite_eq_right_iff]; simp only [okc, ite_eq_left_iff, zero_ne_one, imp_false, not_not]; intro h
  --> h : (ys (yi e i j k) = e ∧ xs (y1 (yi e i j k) 0) = e ∧ xs (y1 (yi e i j k) 1) = e ∧ xs (y1 (yi e i j k) 2) = e ∧ xp (y1 (yi e i j k) 0) = i ∧ xp (y1 (yi e i j k) 1) = j ∧ xp (y1 (yi e i j k) 2) = k) ∧ ys (yi f l m n) = f ∧ xs (y1 (yi f l m n) 0) = f ∧ xs (y1 (yi f l m n) 1) = f ∧ xs (y1 (yi f l m n) 2) = f ∧ xp (y1 (yi f l m n) 0) = l ∧ xp (y1 (yi f l m n) 1) = m ∧ xp (y1 (yi f l m n) 2) = n
  --> ⊢ C1 (yi e i j k) (yi f l m n) = udir 0 n1 e i j k f l m n
  simp only [C1, I1, h, udir, zero_add]
lemma ou2_eq (e i j k f l m n) : ou2 e i j k f l m n = ip (pe e i j k) (U2 (pe f l m n)) := by
  rw [U2, ← udir_eq, ou2, ite_eq_right_iff]; simp only [okc, ite_eq_left_iff, zero_ne_one, imp_false, not_not]; intro h
  --> h : (ys (yi e i j k) = e ∧ xs (y1 (yi e i j k) 0) = e ∧ xs (y1 (yi e i j k) 1) = e ∧ xs (y1 (yi e i j k) 2) = e ∧ xp (y1 (yi e i j k) 0) = i ∧ xp (y1 (yi e i j k) 1) = j ∧ xp (y1 (yi e i j k) 2) = k) ∧ ys (yi f l m n) = f ∧ xs (y1 (yi f l m n) 0) = f ∧ xs (y1 (yi f l m n) 1) = f ∧ xs (y1 (yi f l m n) 2) = f ∧ xp (y1 (yi f l m n) 0) = l ∧ xp (y1 (yi f l m n) 1) = m ∧ xp (y1 (yi f l m n) 2) = n
  --> ⊢ C2 (yi e i j k) (yi f l m n) = udir n1 (nU - n1) e i j k f l m n
  simp only [C2, I2, h, udir]
lemma ouT_eq (e i j k f l m n) : ouT e i j k f l m n = ip (U1 (pe e i j k)) (T (pe f l m n)) := by
  have s (f g) : ip f (U1 g) = ip (U1 f) g := (ml_sy ..).trans (ipB.sy ..)
  simp only [ouT, ou_eq, lif, s]; exact (primT (sE_p f) ..).symm
lemma U1m_eq (a b) : U1m a b = ip (Ph a) (U1 (Ph b)) := by simp only [U1m, ou_eq, ← lcr, ← lcl, ← lcmap]; /-> ⊢ (ip (lc (HN (bA a)) (HC (bA a)) fun i => pe (bS a) (Numerics.lp (hl (bA a) i) 0) (Numerics.lp (hl (bA a) i) 1) (Numerics.lp (hl (bA a) i) 2))) (U1 (lc (HN (bA b)) (HC (bA b)) fun i => pe (bS b) (Numerics.lp (hl (bA b) i) 0) (Numerics.lp (hl (bA b) i) 1) (Numerics.lp (hl (bA b) i) 2))) = (ip (Ph a)) (U1 (Ph b)) -/ rfl
lemma U2m_eq (a b) : U2m a b = ip (Ph a) (U2 (Ph b)) := by simp only [U2m, ou2_eq, ← lcr, ← lcl, ← lcmap]; /-> ⊢ (ip (lc (HN (bA a)) (HC (bA a)) fun i => pe (bS a) (Numerics.lp (hl (bA a) i) 0) (Numerics.lp (hl (bA a) i) 1) (Numerics.lp (hl (bA a) i) 2))) (U2 (lc (HN (bA b)) (HC (bA b)) fun i => pe (bS b) (Numerics.lp (hl (bA b) i) 0) (Numerics.lp (hl (bA b) i) 1) (Numerics.lp (hl (bA b) i) 2))) = (ip (Ph a)) (U2 (Ph b)) -/ rfl
lemma U1sy (f g) : ip f (U1 g) = ip g (U1 f) := ml_sy ..
lemma UAm_eq (a b) : UAm a b = ip (AO (Ph b)) (U1 (Ph a)) := by
  rw [ipB.sy, AO_eq, ipB.sy _ (Ph b), U1sy]; simp only [UAm, U1m_eq, ouT_eq, ← lcr, ← lcl, ← lcmap]; /-> ⊢ (ip (U1 (lc (HN (bA a)) (HC (bA a)) fun i => pe (bS a) (Numerics.lp (hl (bA a) i) 0) (Numerics.lp (hl (bA a) i) 1) (Numerics.lp (hl (bA a) i) 2)))) (T (lc (HN (bA b)) (HC (bA b)) fun i => pe (bS b) (Numerics.lp (hl (bA b) i) 0) (Numerics.lp (hl (bA b) i) 1) (Numerics.lp (hl (bA b) i) 2))) + dk2 * (ip (Ph a)) (U1 (Ph b)) = (ip (U1 (Ph a))) (T (Ph b)) + dk2 * (ip (Ph a)) (U1 (Ph b)) -/ rfl
def ph (a) := lc n0 (Y0d a) Ph
lemma lcl1 (L : SS →ₗ[ℝ] ℝ) (n c f) : L (lc n c f) = ∑ i ∈ range n, c i * L (f i) := by simp [lc]
lemma lclc (m n c) (X : ℕ → ℕ → ℝ) (f : ℕ → SS) : lc m c (fun a => lc n (X a) f) = lc n (fun i => ∑ a ∈ range m, c a * X a i) f := by
  simp only [lc, smul_sum, sum_smul, mul_smul]; /-> ⊢ ∑ i ∈ range m, ∑ x ∈ range n, c i • X i x • f x = ∑ x ∈ range n, ∑ x_1 ∈ range m, c x_1 • X x_1 x • f x -/ exact sum_comm
variable (F : Facts)
include F
lemma UU_eq {a b} (ha : a < n0) (hb : b < n0) : |ip (U1 (Ph a)) (U1 (Ph b)) - UUm a b| ≤ ue a * ue b := by
  wlog o : bS b ≤ bS a generalizing a b
  --> this : ∀ {a b : ℕ}, a < n0 → b < n0 → bS b ≤ bS a → |(ip (U1 (Ph a))) (U1 (Ph b)) - UUm a b| ≤ ue a * ue b
  --> o : ¬bS b ≤ bS a
  · rw [ipB.sy, mul_comm, UUm, max_comm, min_comm]; /-> ⊢ |(ip (U1 (Ph b))) (U1 (Ph a)) - UUd (max b a) (min b a)| ≤ ue b * ue a -/ exact this hb ha (by omega)
  --> o : bS b ≤ bS a
  obtain ⟨a1, a2, a3⟩ := F.f_fi a ha; obtain ⟨b1, b2, b3⟩ := F.f_fi b hb
  --> a1 : fi (bS a) (bA a) = a;  a2 : bS a < ns;  a3 : bA a < sL0 (bS a) ^ 2;  b1 : fi (bS b) (bA b) = b
  --> b2 : bS b < ns;  b3 : bA b < sL0 (bS b) ^ 2
  have h := F.f_uu (bS b + ns * bS a) (by nlinarith)
  --> h : (bS b + ns * bS a) / ns < (bS b + ns * bS a) % ns ∨ sL0 ((bS b + ns * bS a) / ns) = 0 ∨ sL0 ((bS b + ns * bS a) % ns) = 0 ∨ uubad ((bS b + ns * bS a) / ns) ((bS b + ns * bS a) % ns) = 0
  rw [Nat.add_mul_mod_self_left, Nat.mod_eq_of_lt b2, Nat.add_mul_div_left _ _ (by omega), Nat.div_eq_of_lt b2, zero_add] at h
  --> h : bS a < bS b ∨ sL0 (bS a) = 0 ∨ sL0 (bS b) = 0 ∨ uubad (bS a) (bS b) = 0
  have h := ((h.resolve_left (by omega)).resolve_left fun z => by simp [z] at a3).resolve_left fun z => by simp [z] at b3
  --> h : uubad (bS a) (bS b) = 0
  have h := sum_eq_zero_iff.1 (sum_eq_zero_iff.1 h _ (mem_range.2 a3)) _ (mem_range.2 b3)
  simp only [ite_eq_left_iff, one_ne_zero, imp_false, not_not, a1, b1, mo_eq] at h
  refine le_trans (le_of_eq ?_) h; congr 2
  simp only [Ph, sph, lcmap]; rw [lcl]; refine sum_congr rfl fun t _ => congrArg _ ?_
  --> t : ℕ;  x✝ : t ∈ range (HN (bA a))  ⊢ (long)
  rw [lcr]; refine sum_congr rfl fun w _ => congrArg _ ?_
  --> w : ℕ;  x✝ : w ∈ range (HN (bA b))  ⊢ (long)
  clear * - F
  have p (t) : 0 < qg t := add_pos (ug_p _) (ug_p _)
  have s (x) : Us 0 n1 x * Us 0 n1 x = ∑ t ∈ range np, qc t * exp (-qg t * d2 x (pt (qC t))) := by
    rw [Us, lc_ap, sum_mul_sum, triF F F.f_tri.2.1 _ fun _ _ => mul_comm _ _]
    --> ⊢ ∑ k ∈ range (tri n1), (if ta k = tb k then 1 else 2) * (uc (0 + ta k) * (gU (0 + ta k)) x * (uc (0 + tb k) * (gU (0 + tb k)) x)) = …
    refine sum_congr rfl fun t _ => ?_
    --> x✝ : t ∈ range np
    --> ⊢ (if ta t = tb t then 1 else 2) * (uc (0 + ta t) * (gU (0 + ta t)) x * (uc (0 + tb t) * (gU (0 + tb t)) x)) = …
    simp only [zero_add, gU_eq]; rw [mul_mul_mul_comm (uc _), gprod (p t)]; simp only [qc, mul_assoc]; rfl
  have k (f g : SS) : ip (U1 f) (U1 g) = _ := ((HI.sum (range np) fun t _ => (gHI f g (p t) (pt (qC t))).mul (qc t)).cg (fun x => by
    --> f g : SS;  x : Space
    --> ⊢ ∑ i ∈ range np, qc i * (f x * (rexp (-qg i * d2 x (pt (qC i))) * g x)) = (U1 f) x * (U1 g) x
    rw [U1, ml_eq, ml_eq, mul_mul_mul_comm, s, sum_mul]; congr! 1; ring) rfl).2
  --> k : ∀ (f g : SS), (ip (U1 f)) (U1 g) = ∑ i ∈ range np, qc i * ∫ (x : Space), f x * (rexp (-qg i * d2 x (pt (qC i))) * g x)
  --> ⊢ (long)
  rw [k]; refine sum_congr rfl fun t _ => ?_
  --> x✝ : t ∈ range np  ⊢ (long)
  rw [pe, pe, J3E (sE_p _) (sE_p _) (p t).le, J3, ← mul_assoc, ← mul_assoc, ← mul_assoc]; rfl
lemma UU_le (c) : ip (U1 (lc n0 c Ph)) (U1 (lc n0 c Ph)) ≤ qf n0 UUp c := by
  unfold UUp; rw [lcmap, lcq, qf_add, qf_diag, ← sub_le_iff_le_add', ← qf_sub]
  --> ⊢ qf n0 (fun i j => (ip (U1 (Ph i))) (U1 (Ph j)) - UUm i j) c ≤ ∑ i ∈ range n0, ↑n0 * ue i ^ 2 * c i ^ 2
  refine le_trans ?_ ((sq_sum_le_card_mul_sum_sq (s := range n0) (f := fun a => ue a * |c a|)).trans_eq (by simp [mul_sum, mul_pow, mul_assoc]))
  --> ⊢ qf n0 (fun i j => (ip (U1 (Ph i))) (U1 (Ph j)) - UUm i j) c ≤ (∑ i ∈ range n0, ue i * |c i|) ^ 2
  rw [sq, sum_mul_sum]; refine sum_le_sum fun a ha => sum_le_sum fun b hb => (le_abs_self _).trans ?_
  --> a : ℕ;  ha : a ∈ range n0;  b : ℕ;  hb : b ∈ range n0
  --> ⊢ |c a * (fun i j => (ip (U1 (Ph i))) (U1 (Ph j)) - UUm i j) a b * c b| ≤ ue a * |c a| * (ue b * |c b|)
  simp only [abs_mul]; /-> ⊢ |c a| * |(ip (U1 (Ph a))) (U1 (Ph b)) - UUm a b| * |c b| ≤ ue a * |c a| * (ue b * |c b|) -/ linarith [mul_le_mul_of_nonneg_left (UU_eq F (mem_range.1 ha) (mem_range.1 hb)) (mul_nonneg (abs_nonneg (c a)) (abs_nonneg (c b)))]
lemma AB : PB (ip.compl₂ AO) := ⟨Asy, fun f => (add_nonneg (Tnn f) (mul_nonneg F.f_par.1.le (ipB.nn f))).trans_eq (AO_eq f f).symm⟩
lemma compl (g : SS) (o : ∀ a < mc, ip (ph a) (AO g) = 0) : ip g (U1 g) + 2 * ip g (U2 g) ≤ k1 * ip g g + (dth1+dth2) * ip g (AO g) := by
  obtain ⟨p1, p2, p3, p4, p5, p6, p7, p8, -⟩ := F.f_par
  --> p1 : 0 < dk2;  p2 : 0 < deta;  p3 : 0 < dth1;  p4 : 0 < dth2;  p5 : 0 < dth3;  p6 : 0 ≤ geps
  --> p7 : dth1 + dth2 + dth3 ≤ Numerics.tau;  p8 : n1 ≤ nU
  have lo (c) (h : c < nC) (d : Fin 3) : cl c d < chh c d := ((F.f_cell c h).2 d d.2).1
  have dj (c) (hc : c < nC) (e) (he : e < nC) (x) (a : inB (cl c) (chh c) x) (b : inB (cl e) (chh e) x) : c = e := by
    have k (d : Fin 3) : Numerics.sep c e d ≠ 1 := by
      rw [Numerics.sep, if_neg]; simp; /-> ⊢ ¬(ih (iv c ↑d) ≤ il (iv e ↑d) ∨ ih (iv e ↑d) ≤ il (iv c ↑d)) -/ exact not_or.2 ⟨not_le.2 ((b d).1.trans_le (a d).2), not_le.2 ((a d).1.trans_le (b d).2)⟩
    rcases F.f_dj c hc e he with h | h | h | h; /-> h : c = e -/ exacts [h, (k 0 h).elim, (k 1 h).elim, (k 2 h).elim]
  have a := cellP lo dj p3 (fun c h => ⟨(F.f_cell c h).1, fun d => ((F.f_cell c h).2 d d.2).2⟩) _ g (tree F)
  --> a : (ip g) ((ml (lc nU u2c gU)) g) ≤ k1 * (ip g) g + dth1 * (ip g) (T g) + ∑ c ∈ range nC, Uc c * ((li (cl c) (chh c)) g ^ 2 / vo (cl c) (chh c))
  have e : ip g (ml (lc nU u2c gU) g) = ip g (U1 g) + 2 * ip g (U2 g) := (((hip _ _).add ((hip _ _).mul 2)).cg (fun x => by
    --> x : Space  ⊢ g x * (U1 g) x + 2 * (g x * (U2 g) x) = g x * ((ml (lc nU u2c gU)) g) x
    have : lc nU u2c gU x = Us 0 n1 x + 2 * Us n1 (nU-n1) x := by
      conv_lhs => rw [← Nat.add_sub_cancel' p8]
      --> ⊢ (lc (n1 + (nU - n1)) u2c gU) x = (Us 0 n1) x + 2 * (Us n1 (nU - n1)) x
      simp only [Us, lc_ap, sum_range_add, mul_sum]; congr 1 <;> refine sum_congr rfl fun k h => ?_
      --> k : ℕ;  h : k ∈ range n1  ⊢ u2c k * (gU k) x = uc (0 + k) * (gU (0 + k)) x
      · simp [u2c, mem_range.1 h]
      --> k : ℕ;  h : k ∈ range (nU - n1)
      --> ⊢ u2c (n1 + k) * (gU (n1 + k)) x = 2 * (uc (n1 + k) * (gU (n1 + k)) x)
      · simp [u2c, mul_assoc]
    simp only [U1, U2, ml_eq, this]; ring) rfl).2
  let y (c) := Uc c * li (cl c) (chh c) g / (vo (cl c) (chh c) * dth2)
  let z (a) := ∑ c ∈ range nC, y c * Ft c a
  have ft (c) (h : c < nC) (a) : li (cl c) (chh c) (ph a) = Ft c a := by
    have k (e i j k) : li (cl c) (chh c) (pe e i j k) = _ := bx_prim (sE_p e) (lo c h) ..
    --> k : ∀ (e i j k : ℕ), (li (cl c) (chh c)) (pe e i j k) = (im (sE e) (chh c 0 - (RR (sA e)).ofLp 0) i - im (sE e) (cl c 0 - (RR (sA e)).ofLp 0) i) * (im (sE e) (chh c 1 - (RR (sA e)).ofLp 1) j - im (sE e) (cl c 1 - (RR (sA e)).ofLp 1) j) * (im (sE e) (chh c 2 - (RR (sA e)).ofLp 2) k - im (sE e) (cl c 2 - (RR (sA e)).ofLp 2) k)
    simp only [ph, Ph, sph, lcl1, k, Ft, Fc, IM, im_eq]; rfl
  have G := cellG lo dj y (g + lc mc z ph) (c := gc) p6 p1 (fun j h => (F.f_gr.1 j h).1) fun t ht => by
    --> t : ℝ;  ht : 0 ≤ t  ⊢ 1 ≤ (2 * t + dk2) * (geps + ∑ j ∈ range nG, gc j * rexp (-t / gad j))
    obtain ⟨a, b, c, d⟩ := F.f_gr
    --> a : ∀ j < nG, 0 < gad j ∧ 0 ≤ gc j;  b : gg0 0 = 0;  c : 1 ≤ 2 * gg0 nGg * geps
    --> d : ∀ i < nGg, 1 ≤ (2 * gg0 i + dk2) * (geps + ∑ j ∈ range nG, gc j * rexp (-gg0 (i + 1) / gad j))
    have n (t) : 0 ≤ ∑ j ∈ range nG, gc j * exp (-t / gad j) := sum_nonneg fun j h => mul_nonneg (a j (mem_range.1 h)).2 (exp_pos _).le
    rcases grid gg0 nGg t with h | h | ⟨i, hi, h, k⟩
    --> h : t < gg0 0
    · linarith
    --> h : gg0 nGg ≤ t
    · exact c.trans (mul_le_mul (by linarith) (by linarith [n t]) p6 (by linarith))
    --> i : ℕ;  hi : i < nGg;  h : gg0 i ≤ t;  k : t ≤ gg0 (i + 1)
    · refine (d i hi).trans (mul_le_mul (by linarith) (add_le_add le_rfl (sum_le_sum fun j h => ?_)) (add_nonneg p6 (n _)) (by linarith))
      --> j : ℕ;  h : j ∈ range nG  ⊢ gc j * rexp (-gg0 (i + 1) / gad j) ≤ gc j * rexp (-t / gad j)
      obtain ⟨_, _⟩ := a j (mem_range.1 h); /-> left✝ : 0 < gad j;  right✝ : 0 ≤ gc j -/ gcongr
  --> G : 2 * ∑ p ∈ range nC, y p * (li (cl p) (chh p)) (g + lc mc z ph) ≤ (ip (g + lc mc z ph)) (T (g + lc mc z ph)) + dk2 * (ip (g + lc mc z ph)) (g + lc mc z ph) + geps * ∑ p ∈ range nC, y p ^ 2 * vo (cl p) (chh p) + qf nC (fun p q => ∑ j ∈ range nG, gc j * √(gad j / π) ^ 3 * GG (gad j) (bx (cl p) (chh p)) (bx (cl q) (chh q))) y
  have o1 : ip (lc mc z ph) (AO g) = 0 := by rw [lcl]; /-> ⊢ ∑ i ∈ range mc, z i * (ip (ph i)) (AO g) = 0 -/ exact sum_eq_zero fun a h => by rw [o a (mem_range.1 h), mul_zero]
  have y1 := psd_qf F.f_yay z
  --> y1 : 0 ≤ qf mc (fun a b => (if a = b then 1 else 0) - YAY a b) z
  have ya (a b) : YAY a b = ip (ph a) (AO (ph b)) := by simp only [YAY, AY0, Am_eq, ← lcr, ← lcl, ← lcmap]; /-> ⊢ (ip (lc n0 (Y0d a) Ph)) (AO (lc n0 (Y0d b) Ph)) = (ip (ph a)) (AO (ph b)) -/ rfl
  simp only [ya] at y1; rw [qf_sub, qf_diag _ fun _ => 1, ← lcq, ← lcmap] at y1; simp only [one_mul] at y1
  --> y1 : 0 ≤ ∑ x ∈ range mc, z x ^ 2 - (ip (lc mc z ph)) (AO (lc mc z ph))
  have y2 : ∑ c ∈ range nC, y c * li (cl c) (chh c) (lc mc z ph) = ∑ a ∈ range mc, z a^2 := by
    simp only [lcl1, mul_sum]; rw [sum_comm]; refine sum_congr rfl fun a _ => ?_
    --> a : ℕ;  x✝ : a ∈ range mc  ⊢ ∑ x ∈ range nC, y x * (z a * (li (cl x) (chh x)) (ph a)) = z a ^ 2
    rw [sq]; refine Eq.trans (sum_congr rfl fun c h => ?_) (mul_sum _ _ _).symm; rw [ft c (mem_range.1 h)]; /-> c : ℕ;  h : c ∈ range nC  ⊢ y c * (z a * Ft c a) = z a * (y c * Ft c a) -/ ring
  have P := psd_qf F.f_green y
  --> P : 0 ≤ qf nC (fun c e => ((if c = e then (dth2 / Uc c - geps) * vol c else 0) + if c < e then 0 else (if c = e then 1 else 2) * ∑ a ∈ range mc, Ft c a * Ft e a) - ∑ j ∈ range nG, gw j * (BB (iv c 0) (iv e 0) j * BB (iv c 1) (iv e 1) j * BB (iv c 2) (iv e 2) j)) y
  rw [qf_sub, qf_add, qf_diag, qf_tri _ _ (fun _ _ => by simp only [mul_comm])] at P
  --> P : 0 ≤ ∑ i ∈ range nC, (dth2 / Uc i - geps) * vol i * y i ^ 2 + qf nC (fun c e => ∑ a ∈ range mc, Ft c a * Ft e a) y - qf nC (fun c e => …) y
  have y3 : qf nC (fun c e => ∑ a ∈ range mc, Ft c a * Ft e a) y = ∑ a ∈ range mc, z a^2 := by
    simp only [z, sq, sum_mul_sum]; simp only [qf, mul_sum, sum_mul, sum_comm (s := range nC) (t := range mc)]; congr! 3; /-> x✝² : ℕ;  a✝² : x✝² ∈ range mc;  x✝¹ : ℕ;  a✝¹ : x✝¹ ∈ range nC;  x✝ : ℕ;  a✝ : x✝ ∈ range nC  ⊢ y x✝¹ * (Ft x✝¹ x✝² * Ft x✝ x✝²) * y x✝ = y x✝¹ * Ft x✝¹ x✝² * (y x✝ * Ft x✝ x✝²) -/ ring
  have y4 : qf nC (fun p q => ∑ j ∈ range nG, gc j * √(gad j/π)^3 * GG (gad j) (bx (cl p) (chh p)) (bx (cl q) (chh q))) y = qf nC (fun c e => ∑ j ∈ range nG, gw j * (BB (iv c 0) (iv e 0) j * BB (iv c 1) (iv e 1) j * BB (iv c 2) (iv e 2) j)) y := by
    refine sum_congr rfl fun c hc => sum_congr rfl fun e he => ?_
    --> c : ℕ;  hc : c ∈ range nC;  e : ℕ;  he : e ∈ range nC  ⊢ y c * … c e * y e = y c * … c e * y e
    congr 2; refine sum_congr rfl fun j hj => ?_
    --> j : ℕ;  hj : j ∈ range nG
    --> ⊢ gc j * √(gad j / π) ^ 3 * GG (gad j) (bx (cl c) (chh c)) (bx (cl e) (chh e)) = …
    rw [bx_bx (F.f_gr.1 j (mem_range.1 hj)).1 (lo c (mem_range.1 hc)) (lo e (mem_range.1 he))]; simp only [BB, Numerics.e2, im_eq]; rfl
  rw [← AO_eq, y4] at G; rw [y3] at P
  --> G : … ≤ (ip (g + lc mc z ph)) (AO (g + lc mc z ph)) + … + qf nC (fun c e => ∑ j ∈ range nG, gw j * (BB (iv c 0) (iv e 0) j * BB (iv c 1) (iv e 1) j * BB (iv c 2) (iv e 2) j)) y
  --> P : 0 ≤ … + ∑ a ∈ range mc, z a ^ 2 - …
  simp only [map_add, LinearMap.add_apply, Asy g (lc _ _ _), o1, mul_add (y _), sum_add_distrib, y2] at G
  --> G : 2 * (∑ x ∈ range nC, y x * (li (cl x) (chh x)) g + ∑ a ∈ range mc, z a ^ 2) ≤ (ip g) (AO g) + 0 + (0 + (ip (lc mc z ph)) (AO (lc mc z ph))) + … + …
  have y5 : ∑ c ∈ range nC, Uc c * (li (cl c) (chh c) g^2 / vo (cl c) (chh c)) = dth2 * (2 * ∑ c ∈ range nC, y c * li (cl c) (chh c) g - geps * ∑ c ∈ range nC, y c^2 * vo (cl c) (chh c) - ∑ c ∈ range nC, (dth2/Uc c - geps) * vol c * y c^2) := by
    simp only [mul_sum, ← sum_sub_distrib]; refine sum_congr rfl fun c h => ?_
    --> c : ℕ;  h : c ∈ range nC
    --> ⊢ … = dth2 * (2 * (y c * (li (cl c) (chh c)) g) - geps * (y c ^ 2 * vo (cl c) (chh c)) - …)
    have := vo_p (lo c (mem_range.1 h)); have := (F.f_cell c (mem_range.1 h)).1
    --> this✝ : 0 < vo (cl c) (chh c);  this : 0 < Uc c
    rw [show vol c = vo (cl c) (chh c) from rfl]; simp only [y]; field_simp; /-> ⊢ (li (cl c) (chh c)) g ^ 2 * dth2 = (li (cl c) (chh c)) g ^ 2 * (dth2 * 2 - Uc c * geps - (dth2 - Uc c * geps)) -/ ring
  have y6 := y5.trans_le (mul_le_mul_of_nonneg_left (c := ip g (AO g)) (by linarith only [G, P, y1]) p4.le)
  --> y6 : ∑ c ∈ range nC, Uc c * ((li (cl c) (chh c)) g ^ 2 / vo (cl c) (chh c)) ≤ dth2 * (ip g) (AO g)
  have := mul_nonneg p3.le (mul_nonneg p1.le (ipB.nn g))
  --> this : 0 ≤ dth1 * (dk2 * (ip g) g)
  rw [AO_eq] at y6 ⊢; /-> y6 : … ≤ dth2 * ((ip g) (T g) + dk2 * (ip g) g)  ⊢ (ip g) (U1 g) + 2 * (ip g) (U2 g) ≤ k1 * (ip g) g + (dth1 + dth2) * ((ip g) (T g) + dk2 * (ip g) g) -/ linarith only [a, e, y6, this]
lemma U2B : PB (ip.compl₂ U2) := ⟨ml_sy _, fun f => integral_nonneg fun x => by
  --> ⊢ 0 x ≤ f x * (U2 f) x
  show 0 ≤ f x * U2 f x
  rw [U2, ml_eq, mul_left_comm, Us, lc_ap]; /-> ⊢ 0 ≤ (∑ i ∈ range (nU - n1), uc (n1 + i) * (gU (n1 + i)) x) * (f x * f x) -/ exact mul_nonneg (sum_nonneg fun t h => mul_nonneg (F.f_u2 t (mem_range.1 h)) (by rw [gU_eq]; positivity)) (mul_self_nonneg _)⟩
omit F in
lemma cut {m M : ℕ} (h : m ≤ M) {V} [AddCommMonoid V] (f g : ℕ → V) : ∑ a ∈ range M, (if a < m then f a else g a) = ∑ a ∈ range m, f a + ∑ a ∈ range (M-m), g (m+a) := by
  conv_lhs => rw [← Nat.add_sub_cancel' h, sum_range_add, sum_ite_of_true (fun _ => mem_range.1), sum_ite_of_false (by simp)]
theorem onebody (f : SS) : 0 ≤ Numerics.tau * ip f (AO f) + kp * ip f f - ip f (U1 f) - ip f (U2 f) + qf n0 Os fun n => ip (Ph n) f := by
  obtain ⟨p1, p2, p3, p4, p5, p6, p7, p8, p9, p10⟩ := F.f_par
  --> p1 : 0 < dk2;  p2 : 0 < deta;  p3 : 0 < dth1;  p4 : 0 < dth2;  p5 : 0 < dth3;  p6 : 0 ≤ geps
  --> p7 : dth1 + dth2 + dth3 ≤ Numerics.tau;  p8 : n1 ≤ nU;  p9 : mc ≤ Mc;  p10 : n0 ≤ nb
  obtain ⟨c, o⟩ := (AB F).proj ph mc f
  --> c : ℕ → ℝ;  o : ∀ i < mc, ((ip.compl₂ AO) (ph i)) (f - lc mc c ph) = 0
  obtain ⟨p, hp⟩ : ∃ p, lc mc c ph = p := ⟨_, rfl⟩
  obtain ⟨g, rfl⟩ : ∃ g, f = p + g := ⟨f - p, by simp⟩
  --> ⊢ 0 ≤ Numerics.tau * (ip (p + g)) (AO (p + g)) + kp * (ip (p + g)) (p + g) - (ip (p + g)) (U1 (p + g)) - (ip (p + g)) (U2 (p + g)) + qf n0 Os fun n => (ip (Ph n)) (p + g)
  simp only [hp, add_sub_cancel_left, LinearMap.compl₂_apply] at o
  --> o : ∀ i < mc, (ip (ph i)) (AO g) = 0
  let b (r) := ∑ n ∈ range n0, Ed r n * ip (Ph n) g
  obtain ⟨x, hx⟩ : ∃ x : ℕ → ℝ, ∀ a, x a = if a < mc then c a else b (a-mc) := ⟨_, fun _ => rfl⟩
  have xp : lc mc x ph = p := hp ▸ sum_congr rfl fun a h => by rw [hx, if_pos (mem_range.1 h)]
  have xb (a) : x (mc+a) = b a := by simp [hx]
  obtain ⟨v, hv⟩ : ∃ v, lc Mc x (fun a => lc n0 (Vv a) Ph) = v := ⟨_, rfl⟩
  obtain ⟨w, hw⟩ : ∃ v, lc Mc x (fun a => lc nb (Yd a) Ph) = v := ⟨_, rfl⟩
  obtain ⟨u, hu⟩ : ∃ v, lc Mc x (fun a => lc nb (Ww a) Ph) = v := ⟨_, rfl⟩
  have e1 : ip u (AO g) = ip w (AO g) := by
    rw [← hu, ← hw, lcl, lcl]; refine sum_congr rfl fun a _ => congrArg _ ?_
    --> a : ℕ;  x✝ : a ∈ range Mc  ⊢ (ip (lc nb (Ww a) Ph)) (AO g) = (ip (lc nb (Yd a) Ph)) (AO g)
    have : ip (lc mc (Zd a) ph) (AO g) = 0 := by rw [lcl]; /-> ⊢ ∑ i ∈ range mc, Zd a i * (ip (ph i)) (AO g) = 0 -/ exact sum_eq_zero fun a h => by rw [o a (mem_range.1 h), mul_zero]
    unfold ph at this; rw [lclc, lcl] at this
    --> this : ∑ i ∈ range n0, (∑ a_1 ∈ range mc, Zd a a_1 * Y0d a_1 i) * (ip (Ph i)) (AO g) = 0
    simp only [lcl, Ww, sub_mul, sum_sub_distrib, ite_mul, zero_mul, cut p10, this]; /-> ⊢ ∑ x ∈ range nb, Yd a x * (ip (Ph x)) (AO g) - (0 + ∑ a ∈ range (nb - n0), 0) = ∑ i ∈ range nb, Yd a i * (ip (Ph i)) (AO g) -/ simp
  have sy (a n) : SY a n = ip (Ph n) (ph a) := by simp only [SY, Sm_eq, ← lcr]; /-> ⊢ (ip (Ph n)) (lc n0 (Y0d a) Ph) = (ip (Ph n)) (ph a) -/ rfl
  have sp (n) : ∑ a ∈ range mc, x a * SY a n = ip (Ph n) p := by simp only [sy, ← lcr, xp]
  have e2 : ip v g = kp * ip p g + S2 n0 (fun n m => ip (Ph n) g * Os n m * ip (Ph m) p) - ∑ r ∈ range (Mc-mc), b r^2 := by
    have k (a) : x a * ip (lc n0 (Vv a) Ph) g = if a < mc then kp * (x a * ip (ph a) g) + S2 n0 (fun n m => ip (Ph n) g * Os n m * (x a * SY a m)) else -(x a * b (a-mc)) := by
      simp only [ph, lcl, Vv, b]; split_ifs
      --> h✝ : a < mc
      --> ⊢ x a * ∑ x ∈ range n0, (kp * Y0d a x + OY a x) * (ip (Ph x)) g = kp * (x a * ∑ i ∈ range n0, Y0d a i * (ip (Ph i)) g) + …
      · simp only [S2, OY, add_mul, sum_add_distrib, mul_add, sum_mul, mul_sum]; congr 1
        --> ⊢ ∑ i ∈ range n0, x a * (kp * Y0d a i * (ip (Ph i)) g) = ∑ i ∈ range n0, kp * (x a * (Y0d a i * (ip (Ph i)) g))
        · congr! 1; /-> a✝ : x✝ ∈ range n0  ⊢ x a * (kp * Y0d a x✝ * (ip (Ph x✝)) g) = kp * (x a * (Y0d a x✝ * (ip (Ph x✝)) g)) -/ ring
        --> ⊢ ∑ x_1 ∈ range n0, ∑ i ∈ range n0, x a * (Os x_1 i * SY a i * (ip (Ph x_1)) g) = ∑ x_1 ∈ range n0, ∑ x_2 ∈ range n0, (ip (Ph x_1)) g * Os x_1 x_2 * (x a * SY a x_2)
        · congr! 2; /-> a✝¹ : x✝¹ ∈ range n0;  a✝ : x✝ ∈ range n0  ⊢ x a * (Os x✝¹ x✝ * SY a x✝ * (ip (Ph x✝¹)) g) = (ip (Ph x✝¹)) g * Os x✝¹ x✝ * (x a * SY a x✝) -/ ring
      --> h✝ : ¬a < mc
      --> ⊢ x a * ∑ x ∈ range n0, -Ed (a - mc) x * (ip (Ph x)) g = -(x a * ∑ n ∈ range n0, Ed (a - mc) n * (ip (Ph n)) g)
      · simp
    rw [← hv, lcl]; simp only [k, cut p9, xb, Nat.add_sub_cancel_left, sum_neg_distrib, sum_add_distrib, S2, sum_comm (s := range mc), ← mul_sum, sp, ← lcl, xp, sq]; /-> ⊢ kp * (ip p) g + ∑ x ∈ range n0, (ip (lc n0 (fun i => (ip (Ph x)) g * Os x i) Ph)) p + -∑ x ∈ range (Mc - mc), b x * b x = kp * (ip p) g + ∑ x ∈ range n0, (ip (lc n0 (fun i => (ip (Ph x)) g * Os x i) Ph)) p - ∑ x ∈ range (Mc - mc), b x * b x -/ ring
  have e3 : qf n0 Os (fun n => ip (Ph n) (p+g)) = qf n0 Os (fun n => ip (Ph n) p) + qf n0 Os (fun n => ip (Ph n) g) + 2 * S2 n0 (fun n m => ip (Ph n) g * Os n m * ip (Ph m) p) := by
    rw [two_mul]; unfold S2; nth_rw 1 [sum_comm]; simp only [qf, ← sum_add_distrib, map_add, Os]; congr! 2; ring
  have e4 : 0 ≤ qf n0 Os (fun n => ip (Ph n) g) + ∑ r ∈ range (Mc-mc), b r^2 := (psd_qf F.f_oe fun n => ip (Ph n) g).trans_eq (by
    --> ⊢ (qf n0 (fun a b => Os a b + ∑ r ∈ range (Mc - mc), Ed r a * Ed r b) fun n => (ip (Ph n)) g) = (qf n0 Os fun n => (ip (Ph n)) g) + ∑ r ∈ range (Mc - mc), b r ^ 2
    rw [qf_add]; congr 1; simp only [b, sq, sum_mul_sum]; simp only [qf, mul_sum, sum_mul, sum_comm (s := range n0) (t := range (Mc-mc))]; congr! 3; /-> x✝² : ℕ;  a✝² : x✝² ∈ range (Mc - mc);  x✝¹ : ℕ;  a✝¹ : x✝¹ ∈ range n0;  x✝ : ℕ;  a✝ : x✝ ∈ range n0  ⊢ (ip (Ph x✝¹)) g * (Ed x✝² x✝¹ * Ed x✝² x✝) * (ip (Ph x✝)) g = Ed x✝² x✝¹ * (ip (Ph x✝¹)) g * (Ed x✝² x✝ * (ip (Ph x✝)) g) -/ ring)
  have phd (a) : lc n0 (Y0d a) Ph = ph a := rfl
  have q2 (n M) (t : ℝ) : qf n (fun i j => t * M i j) x = t * qf n M x := by simp only [qf, mul_sum]; congr! 2; /-> a✝¹ : x✝¹ ∈ range n;  a✝ : x✝ ∈ range n  ⊢ x x✝¹ * (t * M x✝¹ x✝) * x x✝ = t * (x x✝¹ * M x✝¹ x✝ * x x✝) -/ ring
  have m3 : qf Mc M3 x = (ip v v + 2 * ip v (AO w) + ip (AO w) (AO w))/deta + ip u (AO u)/dth3 := by
    unfold M3; /-> ⊢ qf Mc (fun a b => (∑ n ∈ range n0, Vv a n * R1 b n + ∑ n ∈ range nb, Yd a n * R3 b n) / deta + (∑ n ∈ range nb, Ww a n * AW b n) / dth3) x = … -/ simp only [R1, R3, AW, Sm_eq, Am_eq, AAm_eq, ← lcr, mul_add, sum_add_distrib, mul_left_comm _ (2:ℝ), ← mul_sum, ← lcl, ← lcmap, qf_add, qf_div, q2, ← lcq, hv, hw, hu]
  have m2 : qf Mc (fun a b => if a < mc then M2 a b else 0) x = ip v (U1 p) + ip (AO w) (U1 p) := by
    have k (a b) : x a * M2 a b * x b = x a * (x b * ip (lc n0 (Vv b) Ph) (U1 (ph a))) + x a * (x b * ip (AO (lc nb (Yd b) Ph)) (U1 (ph a))) := by
      simp only [M2, UY, UAY, UAt, U1m_eq, UAm_eq, ← lcr, ← lcl, ← lcmap, phd]; /-> ⊢ x a * ((ip (lc n0 (Vv b) Ph)) (U1 (ph a)) + …) * x b = x a * (x b * (ip (lc n0 (Vv b) Ph)) (U1 (ph a))) + x a * (x b * (ip (AO (lc nb (Yd b) Ph))) (U1 (ph a))) -/ ring
    simp only [qf, mul_ite, ite_mul, mul_zero, zero_mul, sum_ite_irrel, sum_const_zero, cut p9, add_zero, k, sum_add_distrib, ← mul_sum, ← lcl, ← lcr, ← lcmap, hv, hw, xp]
  have m0 : qf Mc (fun a b => if a < mc then if b < mc then M1 a b else 0 else 0) x = qf mc M1 x := by
    simp only [qf, mul_ite, ite_mul, mul_zero, zero_mul, sum_ite_irrel, sum_const_zero, cut p9, add_zero]
  have m1 : qf mc M1 x ≤ Numerics.tau * ip p (AO p) + kp * ip p p - ip p (U1 p) - 2 * ip p (U2 p) + qf n0 Os (fun n => ip (Ph n) p) - ip (U1 p) (U1 p)/deta := by
    obtain ⟨K, hK⟩ : ∃ K : SS →ₗ[ℝ] SS, ∀ p q, Numerics.tau * ip p (AO q) + kp * ip p q - ip p (U1 q) - 2 * ip p (U2 q) = ip p (K q) := ⟨Numerics.tau • AO + kp • LinearMap.id - U1 - (2:ℝ) • U2, by simp⟩
    unfold M1; rw [qf_sub, qf_add, qf_div]; unfold OY UUY; rw [← qf_comp, ← qf_comp]
    --> ⊢ (qf mc (fun a b => ∑ n ∈ range n0, Y0d a n * KY b n) x + qf n0 Os fun i => ∑ a ∈ range mc, x a * SY a i) - (qf n0 UUp fun i => ∑ a ∈ range mc, x a * Y0d a i) / deta ≤ …
    simp only [sp, KY, Km, Am_eq, Sm_eq, U1m_eq, U2m_eq, hK, ← lcr, ← lcl, ← lcmap, phd, ← lcq, xp]
    --> ⊢ ((ip p) (K p) + qf n0 Os fun i => (ip (Ph i)) p) - … ≤ ((ip p) (K p) + qf n0 Os fun i => (ip (Ph i)) p) - (ip (U1 p)) (U1 p) / deta
    have := UU_le F fun i => ∑ a ∈ range mc, x a * Y0d a i
    --> this : (ip (U1 (lc n0 (fun i => ∑ a ∈ range mc, x a * Y0d a i) Ph))) (U1 (lc n0 (fun i => ∑ a ∈ range mc, x a * Y0d a i) Ph)) ≤ qf n0 UUp fun i => ∑ a ∈ range mc, x a * Y0d a i
    rw [← lclc] at this; simp only [phd, xp] at this; /-> this : (ip (U1 p)) (U1 p) ≤ qf n0 UUp fun i => ∑ a ∈ range mc, x a * Y0d a i -/ gcongr
  have P := psd_qf F.f_fin x
  --> P : 0 ≤ qf Mc (fun a b => ((if a < mc then if b < mc then M1 a b else 0 else 0) + (if a < mc then M2 a b else 0) / (deta / 2) + if a = b then if a < mc then 0 else 1 else 0) - M3 a b) x
  rw [qf_sub, qf_add, qf_add, qf_div, qf_diag, m0, m2, m3] at P
  --> P : 0 ≤ qf mc M1 x + ((ip v) (U1 p) + (ip (AO w)) (U1 p)) / (deta / 2) + ∑ i ∈ range Mc, (if i < mc then 0 else 1) * x i ^ 2 - (((ip v) v + 2 * (ip v) (AO w) + (ip (AO w)) (AO w)) / deta + (ip u) (AO u) / dth3)
  simp only [ite_mul, zero_mul, one_mul, cut p9, sum_const_zero, xb] at P
  --> P : 0 ≤ … + (0 + ∑ x ∈ range (Mc - mc), b x ^ 2) - …
  have a1 := neg_le_of_abs_le (ipB.am (v + AO w - U1 p) g p2)
  --> a1 : -((ip (v + AO w - U1 p)) (v + AO w - U1 p) / deta + deta * (ip g) g) ≤ 2 * (ip (v + AO w - U1 p)) g
  have a2 := le_of_abs_le ((AB F).am u g p5)
  --> a2 : 2 * ((ip.compl₂ AO) u) g ≤ ((ip.compl₂ AO) u) u / dth3 + dth3 * ((ip.compl₂ AO) g) g
  have a3 := (U2B F).nn (p - g)
  --> a3 : 0 ≤ ((ip.compl₂ U2) (p - g)) (p - g)
  have a4 := compl F g o
  --> a4 : (ip g) (U1 g) + 2 * (ip g) (U2 g) ≤ k1 * (ip g) g + (dth1 + dth2) * (ip g) (AO g)
  have a5 : ip p (AO g) = 0 := by rw [← hp, lcl]; /-> ⊢ ∑ i ∈ range mc, c i * (ip (ph i)) (AO g) = 0 -/ exact sum_eq_zero fun a h => by rw [o a (mem_range.1 h), mul_zero]
  have a6 := mul_le_mul_of_nonneg_right p7 ((AB F).nn g)
  --> a6 : (dth1 + dth2 + dth3) * ((ip.compl₂ AO) g) g ≤ Numerics.tau * ((ip.compl₂ AO) g) g
  rw [e3]; rw [k1] at a4; rw [div_div_eq_mul_div] at P
  --> P : 0 ≤ qf mc M1 x + … * 2 / deta + … - …
  --> a4 : (ip g) (U1 g) + 2 * (ip g) (U2 g) ≤ (kp - deta) * (ip g) g + (dth1 + dth2) * (ip g) (AO g)
  --> ⊢ 0 ≤ … + (((qf n0 Os fun n => (ip (Ph n)) p) + qf n0 Os fun n => (ip (Ph n)) g) + 2 * S2 n0 fun n m => (ip (Ph n)) g * Os n m * (ip (Ph m)) p)
  simp only [LinearMap.compl₂_apply, map_add, map_sub, LinearMap.add_apply, LinearMap.sub_apply, e1, ipB.sy (AO w) v, ipB.sy (U1 p) v, ipB.sy (U1 p) (AO w), ipB.sy (U1 p) g, ipB.sy (AO w) g, Asy g w, Asy g p, a5, ipB.sy g p, U1sy g p] at a1 a2 a3 a6 ⊢
  --> a6 : (dth1 + dth2 + dth3) * (ip g) (AO g) ≤ Numerics.tau * (ip g) (AO g)
  --> a1 : -(((ip v) v + (ip v) (AO w) - (ip v) (U1 p) + ((ip v) (AO w) + (ip (AO w)) (AO w) - (ip (AO w)) (U1 p)) - ((ip v) (U1 p) + (ip (AO w)) (U1 p) - (ip (U1 p)) (U1 p))) / deta + deta * (ip g) g) ≤ 2 * ((ip v) g + (ip w) (AO g) - (ip p) (U1 g))
  --> a2 : 2 * (ip w) (AO g) ≤ (ip u) (AO u) / dth3 + dth3 * (ip g) (AO g)
  --> a3 : 0 ≤ (ip p) (U2 p) - (ip g) (U2 p) - ((ip p) (U2 g) - (ip g) (U2 g))
  --> ⊢ 0 ≤ Numerics.tau * ((ip p) (AO p) + 0 + (0 + (ip g) (AO g))) + kp * ((ip p) p + (ip p) g + ((ip p) g + (ip g) g)) - ((ip p) (U1 p) + (ip p) (U1 g) + ((ip p) (U1 g) + (ip g) (U1 g))) - ((ip p) (U2 p) + (ip g) (U2 p) + ((ip p) (U2 g) + (ip g) (U2 g))) + …
  linear_combination P + m1 + a1 + a2 + a3 + a4 + a6 + e4 + 2 * e2
end Q
end
noncomputable section
open MeasureTheory Finset Real Numerics
namespace Q
def YH (A : Space) (a) (x) := ∑ t ∈ range (HN a), HC a t * mon A (HP a t 0) (HP a t 1) (HP a t 2) x
lemma sph_eq (e a x) : sph e a x = exp (-sE e * d2 x (RR (sA e))) * YH (RR (sA e)) a x := by
  rw [sph, lc_ap, YH, mul_sum]; refine sum_congr rfl fun _ _ => ?_
  --> x✝ : x✝¹ ∈ range (HN a)
  --> ⊢ HC a x✝¹ * (pe e (Numerics.lp (hl a x✝¹) 0) (Numerics.lp (hl a x✝¹) 1) (Numerics.lp (hl a x✝¹) 2)) x = rexp (-sE e * d2 x (RR (sA e))) * (HC a x✝¹ * mon (RR (sA e)) (HP a x✝¹ 0) (HP a x✝¹ 1) (HP a x✝¹ 2) x)
  simp only [pe, prim_eq (sE_p e), HP, mon, g1, d2, mul_add, exp_add]; ring
def YC (A x) (z : Space × Space) := ∑ m ∈ range (da x), ∑ n ∈ range (db x), Cc x m n * (YH A (xa x+m) z.1 * YH A (xb x+n) z.2)
variable (F : Facts)
include F
lemma RepA {a b g h : ℝ} (ha : 0 < a) (hb : 0 < b) (hg : 0 ≤ g) (hh : 0 ≤ h) (A) {p q r s i j k l} (hp : p < 25 ∧ LA p = i) (hq : q < 25 ∧ LA q = j) (hr : r < 25 ∧ LA r = k) (hs : s < 25 ∧ LA s = l) :
    Rep (rad a b g h (i+k) (j+l)) (fun z => YH A p z.1 * (YH A q z.2 * (YH A r z.1 * (YH A s z.2 * ker A a b g h z)))) (Ang p q r s) := by
  have P := F.f_hp p hp.1; have Q := F.f_hp q hq.1; have R := F.f_hp r hr.1; have S := F.f_hp s hs.1
  --> P : LA p < 5 ∧ ∀ t < HN p, HP p t 0 + HP p t 1 + HP p t 2 = LA p
  --> Q : LA q < 5 ∧ ∀ t < HN q, HP q t 0 + HP q t 1 + HP q t 2 = LA q
  --> R : LA r < 5 ∧ ∀ t < HN r, HP r t 0 + HP r t 1 + HP r t 2 = LA r
  --> S : LA s < 5 ∧ ∀ t < HN s, HP s t 0 + HP s t 1 + HP s t 2 = LA s
  have e : Numerics.Mon = Mon := by funext _ _ _ _ _ _ _; simp only [Numerics.Mon, Numerics.cA, mo_eq]; /-> ⊢ (∑ x ∈ range (x✝³ + 1), ∑ x_1 ∈ range (x✝² + 1), ∑ x_2 ∈ range (x✝¹ + 1), if x + x_1 + x_2 = x✝ then ↑(x✝³.choose x) * mo 0 1 (x✝³ - x) * mo 0 1 (x✝⁶ + x) * (↑(x✝².choose x_1) * mo 0 1 (x✝² - x_1) * mo 0 1 (x✝⁵ + x_1)) * (↑(x✝¹.choose x_2) * mo 0 1 (x✝¹ - x_2) * mo 0 1 (x✝⁴ + x_2)) else 0) = Mon x✝⁶ x✝⁵ x✝⁴ x✝³ x✝² x✝¹ x✝ -/ rfl
  unfold Ang; rw [e]
  --> ⊢ Rep (rad a b g h (i + k) (j + l)) … fun k => ∑ t ∈ range (HN p), HC p t * ∑ u ∈ range (HN q), HC q u * ∑ v ∈ range (HN r), HC r v * ∑ w ∈ range (HN s), HC s w * Mon (HP p t 0 + HP r v 0) (HP p t 1 + HP r v 1) (HP p t 2 + HP r v 2) (HP q u 0 + HP s w 0) (HP q u 1 + HP s w 1) (HP q u 2 + HP s w 2) k
  refine (Rep.sum _ (HC p) fun t ht => Rep.sum _ (HC q) fun u hu => Rep.sum _ (HC r) fun v hv => Rep.sum _ (HC s) fun w hw =>
    K3 ha hb hg hh A (n := i+k) (m := j+l) (HP p t 0 + HP r v 0) (HP p t 1 + HP r v 1) (HP p t 2 + HP r v 2) (HP q u 0 + HP s w 0) (HP q u 1 + HP s w 1) (HP q u 2 + HP s w 2) (by have := P.2 t ht; have := R.2 v hv; omega) (by have := Q.2 u hu; have := S.2 w hw; omega) (by omega)).cg fun z => ?_
  --> z : Space × Space
  --> ⊢ ∑ i ∈ range (HN p), HC p i * ∑ i_1 ∈ range (HN q), HC q i_1 * ∑ i_2 ∈ range (HN r), HC r i_2 * ∑ i_3 ∈ range (HN s), HC s i_3 * (mon A (HP p i 0 + HP r i_2 0) (HP p i 1 + HP r i_2 1) (HP p i 2 + HP r i_2 2) z.1 * mon A (HP q i_1 0 + HP s i_3 0) (HP q i_1 1 + HP s i_3 1) (HP q i_1 2 + HP s i_3 2) z.2 * ker A a b g h z) = …
  apply sum4; intros; simp only [mon, pow_add]; ring
lemma RepC {a b g h : ℝ} (ha : 0 < a) (hb : 0 < b) (hg : 0 ≤ g) (hh : 0 ≤ h) (A) {x y} (hx : x < nX) (hy : y < nX) :
    Rep (AC x y) (fun z => YC A x z * (YC A y z * ker A a b g h z)) (rad a b g h (xla x+xla y) (xlb x+xlb y)) := by
  have X := F.f_xx x hx; have Y := F.f_xx y hy
  --> X : (∀ m < da x, xa x + m < 25 ∧ LA (xa x + m) = xla x) ∧ ∀ m < db x, xb x + m < 25 ∧ LA (xb x + m) = xlb x
  --> Y : (∀ m < da y, xa y + m < 25 ∧ LA (xa y + m) = xla y) ∧ ∀ m < db y, xb y + m < 25 ∧ LA (xb y + m) = xlb y
  have := Rep.sum1 (da x) fun m hm => Rep.sum (db x) (Cc x m) fun n hn => Rep.sum1 (da y) fun k hk => Rep.sum (db y) (Cc y k) fun l hl => RepA F ha hb hg hh A (X.1 m hm) (X.2 n hn) (Y.1 k hk) (Y.2 l hl)
  refine Rep.sw (this.cg fun z => ?_)
  --> z : Space × Space
  --> ⊢ ∑ i ∈ range (da x), ∑ i_1 ∈ range (db x), Cc x i i_1 * ∑ i_2 ∈ range (da y), ∑ i_3 ∈ range (db y), Cc y i_2 i_3 * (YH A (xa x + i) z.1 * (YH A (xb x + i_1) z.2 * (YH A (xa y + i_2) z.1 * (YH A (xb y + i_3) z.2 * ker A a b g h z)))) = …
  simp only [YC, sum_mul, mul_assoc]; simp only [mul_sum]; congr! 4; /-> a✝³ : x✝³ ∈ range (da x);  a✝² : x✝² ∈ range (db x);  a✝¹ : x✝¹ ∈ range (da y);  a✝ : x✝ ∈ range (db y)  ⊢ Cc x x✝³ x✝² * (Cc y x✝¹ x✝ * (YH A (xa x + x✝³) z.1 * (YH A (xb x + x✝²) z.2 * (YH A (xa y + x✝¹) z.1 * (YH A (xb y + x✝) z.2 * ker A a b g h z))))) = Cc x x✝³ x✝² * (YH A (xa x + x✝³) z.1 * (YH A (xb x + x✝²) z.2 * (Cc y x✝¹ x✝ * (YH A (xa y + x✝¹) z.1 * (YH A (xb y + x✝) z.2 * ker A a b g h z))))) -/ ring
lemma RepO {a b : ℝ} (ha : 0 < a) (hb : 0 < b) {A} (hA : A < 4) {x y} (hx : x < nX) (hy : y < nX) :
    Rep (AC x y) (fun z => exp (-a * d2 z.1 (RR A)) * exp (-b * d2 z.2 (RR A)) * (YC (RR A) x z * YC (RR A) y z * OO A z))
      fun k => ∑ t ∈ range (nOk 3), ow 3 t * ∑ u ∈ range (nOk A), ow A u * rad a b (oe 3 t) (oe A u/4) (xla x+xla y) (xlb x+xlb y) k := by
  refine (Rep.sum (nOk 3) (ow 3) fun t ht => Rep.sum (nOk A) (ow A) fun u hu => RepC F ha hb ((F.f_om 3 (by omega)).2.2.1 t ht) (div_nonneg ((F.f_om A hA).2.2.1 u hu) zero_le_four) (RR A) hx hy).cg fun z => ?_
  --> z : Space × Space
  --> ⊢ ∑ i ∈ range (nOk 3), ow 3 i * ∑ i_1 ∈ range (nOk A), ow A i_1 * (YC (RR A) x z * (YC (RR A) y z * ker (RR A) a b (oe 3 i) (oe A i_1 / 4) z)) = …
  rw [OO, Om_flat F hA, Om_flat F (show 3 < 4 by omega), sum_mul_sum]; simp only [mul_sum, ker]; congr! 2; /-> a✝¹ : x✝¹ ∈ range (nOk 3);  a✝ : x✝ ∈ range (nOk A)  ⊢ ow 3 x✝¹ * (ow A x✝ * (YC (RR A) x z * (YC (RR A) y z * (… * (rexp (-oe 3 x✝¹ * d2 z.1 z.2) * rexp (-(4 * (oe A x✝ / 4)) * d2 (mid z) (RR A))))))) = rexp (-a * d2 z.1 (RR A)) * rexp (-b * d2 z.2 (RR A)) * (YC (RR A) x z * YC (RR A) y z * (ow 3 x✝¹ * rexp (-oe 3 x✝¹ * d2 z.1 z.2) * (ow A x✝ * rexp (-oe A x✝ * d2 (mid z) (RR A))))) -/ ring_nf
lemma trix {e f} (a : e < 200) (b : f < 200) (g : ℕ → ℝ) : g (ta (tri (max e f) + min e f)) + g (tb (tri (max e f) + min e f)) = g e + g f := by
  simp only [F.f_tri.1 (max e f) (by omega) (min e f) (by omega)]
  --> ⊢ g (max e f) + g (min e f) = g e + g f
  rcases le_total e f with h | h <;> simp [h, add_comm]
end Q
end
noncomputable section
open MeasureTheory Finset Real Numerics
namespace Q
def ou_0 (p) := lc n0 (Uo_0 p) Ph
def ra_0 (a) (x : Space) := ∑ e ∈ range ne_0, cf_0 a e * exp (-sE (pe_0 e) * d2 x (RR 0))
variable (F : Facts)
include F
lemma orb_0 {p} (h : p < M_0) (x) : ou_0 p x = ra_0 (shd_0 p) x * YH (RR 0) (an_0 p) x := by
  simp only [ou_0, lc_ap, Uo_0, ra_0, sum_mul]; rw [sum_comm]; refine sum_congr rfl fun e he => ?_
  --> e : ℕ;  he : e ∈ range ne_0
  --> ⊢ ∑ x_1 ∈ range n0, (if fi (pe_0 e) (an_0 p) = x_1 then cf_0 (shd_0 p) e else 0) * (Ph x_1) x = cf_0 (shd_0 p) e * rexp (-sE (pe_0 e) * d2 x (RR 0)) * YH (RR 0) (an_0 p) x
  simp only [ite_mul, zero_mul, sum_ite_eq, mem_range]
  --> ⊢ (if fi (pe_0 e) (an_0 p) < n0 then cf_0 (shd_0 p) e * (Ph (fi (pe_0 e) (an_0 p))) x else 0) = …
  rcases F.f_orb_0.2.2.2 p h e (mem_range.1 he) with k | k
  --> k : cf_0 (shd_0 p) e = 0
  · simp [k]
  --> k : sA (pe_0 e) = 0 ∧ fi (pe_0 e) (an_0 p) < n0 ∧ bS (fi (pe_0 e) (an_0 p)) = pe_0 e ∧ bA (fi (pe_0 e) (an_0 p)) = an_0 p
  · simp only [Ph, k, sph_eq, if_true, mul_assoc]
lemma exE_0 (w p q r s) : ex_0 w p q r s = ∑ j ∈ range nj_0, Zm_0 w j (ix_0 p q j) (ix_0 r s j) * TT (an_0 p) (an_0 q) (an_0 r) (an_0 s) j := by
  have a (p) : an_0 p < 25 := Nat.mod_lt _ (by omega)
  refine (sum_Ico_eq_sum_range (fun j => Zm_0 w j (ix_0 p q j) (ix_0 r s j) * TT (an_0 p) (an_0 q) (an_0 r) (an_0 s) j) _ _).symm.trans (sum_subset (fun j h => by rw [mem_Ico] at h; rw [mem_range]; omega) fun j h k => ?_)
  --> j : ℕ;  h : j ∈ range nj_0
  --> k : j ∉ Ico (min (jlo (an_0 p) (an_0 q) (an_0 r) (an_0 s)) nj_0) (min (jhi (an_0 p) (an_0 q) (an_0 r) (an_0 s)) nj_0)
  --> ⊢ Zm_0 w j (ix_0 p q j) (ix_0 r s j) * TT (an_0 p) (an_0 q) (an_0 r) (an_0 s) j = 0
  rw [mem_range] at h; rw [mem_Ico] at k
  --> h : j < nj_0;  k : ¬(min … nj_0 ≤ j ∧ j < min … nj_0)
  rw [(F.f_tt _ (a p) _ (a q) _ (a r) _ (a s) j (h.trans_le F.f_orb_0.1)).resolve_left (by omega), mul_zero]
lemma ixl_0 {j} (h : j ∈ range nj_0) (p q) : ix_0 p q j < sz_0 j := Nat.mod_lt _ (F.f_orb_0.2.2.1 j (mem_range.1 h))
lemma exP_0 (w) (h : w < 3) : P4 (ex_0 w) := by
  simp only [P4, exE_0 F]
  --> ⊢ PK fun i j => ∑ j_1 ∈ range nj_0, Zm_0 w j_1 (ix_0 i.1 i.2 j_1) (ix_0 j.1 j.2 j_1) * TT (an_0 i.1) (an_0 i.2) (an_0 j.1) (an_0 j.2) j_1
  exact PK.sum _ fun j hj => (PK.of (psd_qf (F.f_z_0 w h j (mem_range.1 hj))) (fun a b => by simp only [Zm_0, max_comm, min_comm]) (fun i : ℕ × ℕ => ix_0 i.1 i.2 j) fun _ => ixl_0 F hj _ _).mul (PK.sum _ fun m _ => PK.one fun i : ℕ × ℕ => CG j m (an_0 i.1) (an_0 i.2))
lemma BxE_0 {a b x c d y} (hx : x < nX) (hy : y < nX) (ha : sl_0 a = xla x) (hb : sl_0 b = xlb x) (hc : sl_0 c = xla y) (hd : sl_0 d = xlb y) :
    HI (fun z : Space × Space => (ra_0 a z.1 * ra_0 b z.2 * YC (RR 0) x z) * (ra_0 c z.1 * ra_0 d z.2 * YC (RR 0) y z) * OO 0 z) (Bx_0 a b x c d y) := by
  have p (e f) := add_pos (sE_p (pe_0 e)) (sE_p (pe_0 f))
  --> p : ∀ (e f : ℕ), 0 < sE (pe_0 e) + sE (pe_0 f)
  refine HI.cg (Rep.sum ne_0 (cf_0 a) fun e _ => Rep.sum ne_0 (cf_0 c) fun f _ => Rep.sum ne_0 (cf_0 b) fun g _ => Rep.sum ne_0 (cf_0 d) fun h _ => RepO F (p e f) (p g h) (show 0 < 4 by omega) hx hy) (fun z => ?_) (sum_congr rfl fun k _ => ?_)
  --> z : Space × Space
  --> ⊢ ∑ i ∈ range ne_0, cf_0 a i * ∑ i_1 ∈ range ne_0, cf_0 c i_1 * ∑ i_2 ∈ range ne_0, cf_0 b i_2 * ∑ i_3 ∈ range ne_0, cf_0 d i_3 * (rexp (-(sE (pe_0 i) + sE (pe_0 i_1)) * d2 z.1 (RR 0)) * rexp (-(sE (pe_0 i_2) + sE (pe_0 i_3)) * d2 z.2 (RR 0)) * (YC (RR 0) x z * YC (RR 0) y z * OO 0 z)) = …
  · let E (x e) := exp (-sE (pe_0 e) * d2 x (RR 0))
    refine (sum4 _ _ _ _ _ _ _ _ (E z.1) (E z.1) (E z.2) (E z.2) (YC (RR 0) x z * YC (RR 0) y z * OO 0 z) _ fun _ _ _ _ => ?_).trans ?_
    --> ⊢ rexp (-(sE (pe_0 x✝³) + sE (pe_0 x✝²)) * d2 z.1 (RR 0)) * rexp (-(sE (pe_0 x✝¹) + sE (pe_0 x✝)) * d2 z.2 (RR 0)) * … = E z.1 x✝³ * E z.1 x✝² * E z.2 x✝¹ * E z.2 x✝ * (YC (RR 0) x z * YC (RR 0) y z * OO 0 z)
    · simp only [E, neg_add, add_mul, exp_add, mul_assoc]
    --> ⊢ (∑ i ∈ range ne_0, cf_0 a i * E z.1 i) * ((∑ i ∈ range ne_0, cf_0 c i * E z.1 i) * ((∑ i ∈ range ne_0, cf_0 b i * E z.2 i) * ((∑ i ∈ range ne_0, cf_0 d i * E z.2 i) * …))) = …
    · change ra_0 a z.1 * (ra_0 c z.1 * (ra_0 b z.2 * (ra_0 d z.2 * _))) = _; /-> ⊢ ra_0 a z.1 * (ra_0 c z.1 * (ra_0 b z.2 * (ra_0 d z.2 * …))) = … -/ ring
  --> k : ℕ;  x✝ : k ∈ range 9
  --> ⊢ (fun k => ∑ i ∈ range ne_0, cf_0 a i * ∑ i_1 ∈ range ne_0, cf_0 c i_1 * ∑ i_2 ∈ range ne_0, cf_0 b i_2 * ∑ i_3 ∈ range ne_0, cf_0 d i_3 * ∑ t ∈ range (nOk 3), ow 3 t * ∑ u ∈ range (nOk 0), ow 0 u * rad (sE (pe_0 i) + sE (pe_0 i_1)) (sE (pe_0 i_2) + sE (pe_0 i_3)) (oe 3 t) (oe 0 u / 4) (xla x + xla y) (xlb x + xlb y) k) k * AC x y k = AC x y k * Rc_0 a b c d k
  rcases F.f_ac x hx y hy k (mem_range.1 ‹_›) with h | h
  swap; /-> h : AC x y k = 0 -/ simp only [h, mul_zero, zero_mul]
  --> h : okk (xla x + xla y) (xlb x + xlb y) k = 1
  rw [mul_comm]; congr 1; simp only [Rc_0, Rb_0, Ra_0, ha, hb, hc, hd, h, if_true]
  have t {e f} (a : e ∈ range ne_0) (b : f ∈ range ne_0) := trix F ((mem_range.1 a).trans_le F.f_orb_0.2.1) ((mem_range.1 b).trans_le F.f_orb_0.2.1) fun e => sE (pe_0 e)
  --> t : ∀ {e f : ℕ}, e ∈ range ne_0 → f ∈ range ne_0 → sE (pe_0 (ta (tri (max e f) + min e f))) + sE (pe_0 (tb (tri (max e f) + min e f))) = sE (pe_0 e) + sE (pe_0 f)
  --> ⊢ (long)
  refine sum_congr rfl fun e he => congrArg _ (sum_congr rfl fun f hf => congrArg _ (sum_congr rfl fun g hg => congrArg _ (sum_congr rfl fun i hi => congrArg _ ?_)))
  --> e : ℕ;  he : e ∈ range ne_0;  f : ℕ;  hf : f ∈ range ne_0;  g : ℕ;  hg : g ∈ range ne_0;  i : ℕ
  --> hi : i ∈ range ne_0  ⊢ (long)
  rw [← t he hf, ← t hg hi]; rfl
lemma baz_0 (G) (c : CC G) : S4 M_0 (fun p q r s => ex_0 3 p q r s * (pr G (ou_0 p) (ou_0 q) * pr G (ou_0 r) (ou_0 s))) ≤ ∫ z, 1/OO 0 z * (G z * G z) := by
  have I : Integrable fun z => 1/OO 0 z * (G z * G z) := by simpa only [Pi.mul_apply, mul_assoc] using c.i ((OO_c 0).mul c.1)
  refine le_trans (le_of_eq ?_) (bazley (OO_p 0) (hi I) (B := B_0) (Bd := Bd_0) (X := Zm_0 4) (W := Zm_0 3) (G := fun j m i z => ra_0 (pa_0 j i) z.1 * ra_0 (pb_0 j i) z.2 * YC (RR 0) (cx_0 j m i) z)
    (y := fun j m i => ∑ p ∈ range M_0, ∑ q ∈ range M_0, if ix_0 p q j = i then CG j m (an_0 p) (an_0 q) * pr G (ou_0 p) (ou_0 q) else 0) (by norm_num) ?_ ?_ F.f_frob_0 F.f_baz_0)
  --> ⊢ … = ∑ j ∈ range nj_0, ∑ m ∈ range (nM j), qf (sz_0 j) (Zm_0 3 j) fun i => ∑ p ∈ range M_0, ∑ q ∈ range M_0, if ix_0 p q j = i then CG j m (an_0 p) (an_0 q) * pr G (ou_0 p) (ou_0 q) else 0
  · rw [sum_congr rfl fun j hj => sum_congr rfl fun m _ => pushq (fun p q => ix_0 p q j) (ixl_0 F hj) _ _]
    --> ⊢ … = ∑ j ∈ range nj_0, ∑ m ∈ range (nM j), S4 M_0 fun p q r s => … * (CG j m (an_0 r) (an_0 s) * pr G (ou_0 r) (ou_0 s) * Zm_0 3 j (ix_0 p q j) (ix_0 r s j))
    simp only [S4, exE_0 F, TT, mul_sum, sum_mul, sum_comm (s := range M_0) (t := range nj_0)]
    refine sum_congr rfl fun j _ => ?_
    --> j : ℕ;  x✝ : j ∈ range nj_0  ⊢ (long)
    simp only [sum_comm (s := range M_0) (t := range (nM j))]; congr! 5; ring
  --> ⊢ ∀ j < nj_0, ∀ m < nM j, ∀ i < sz_0 j, HI (fun z => ra_0 (pa_0 j i) z.1 * ra_0 (pb_0 j i) z.2 * YC (RR 0) (cx_0 j m i) z * G z) (∑ p ∈ range M_0, ∑ q ∈ range M_0, if ix_0 p q j = i then CG j m (an_0 p) (an_0 q) * pr G (ou_0 p) (ou_0 q) else 0)
  · intro j hj m hm i h
    --> j : ℕ;  hj : j < nj_0;  m : ℕ;  hm : m < nM j;  i : ℕ;  h : i < sz_0 j
    obtain ⟨-, -, -, a, b, u, v, e⟩ := F.f_cpl_0 j hj m hm i h
    --> a : so_0 (pa_0 j i) + da (cx_0 j m i) ≤ M_0;  b : so_0 (pb_0 j i) + db (cx_0 j m i) ≤ M_0
    --> u : ∀ t < da (cx_0 j m i), shd_0 (so_0 (pa_0 j i) + t) = pa_0 j i ∧ an_0 (so_0 (pa_0 j i) + t) = xa (cx_0 j m i) + t
    --> v : ∀ t < db (cx_0 j m i), shd_0 (so_0 (pb_0 j i) + t) = pb_0 j i ∧ an_0 (so_0 (pb_0 j i) + t) = xb (cx_0 j m i) + t
    --> e : ∀ p < M_0, ∀ q < M_0, (if ix_0 p q j = i then CG j m (an_0 p) (an_0 q) else 0) = if so_0 (pa_0 j i) ≤ p ∧ p < so_0 (pa_0 j i) + da (cx_0 j m i) then if so_0 (pb_0 j i) ≤ q ∧ q < so_0 (pb_0 j i) + db (cx_0 j m i) then Cc (cx_0 j m i) (p - so_0 (pa_0 j i)) (q - so_0 (pb_0 j i)) else 0 else 0
    have k (p q) : HI (fun z : Space × Space => ou_0 p z.1 * ou_0 q z.2 * G z) (pr G (ou_0 p) (ou_0 q)) := hi (c.i (by fun_prop))
    refine (HI.sum (range M_0) fun p _ => HI.sum (range M_0) fun q _ => (k p q).mul (if ix_0 p q j = i then CG j m (an_0 p) (an_0 q) else 0)).cg (fun z => ?_) (by simp only [ite_mul, zero_mul])
    --> z : Space × Space
    --> ⊢ ∑ i_1 ∈ range M_0, ∑ i_2 ∈ range M_0, (if ix_0 i_1 i_2 j = i then CG j m (an_0 i_1) (an_0 i_2) else 0) * ((ou_0 i_1) z.1 * (ou_0 i_2) z.2 * G z) = …
    rw [sum_congr rfl fun p hp => sum_congr rfl fun q hq => by rw [e p (mem_range.1 hp) q (mem_range.1 hq)]]
    --> ⊢ ∑ p ∈ range M_0, ∑ q ∈ range M_0, (if so_0 (pa_0 j i) ≤ p ∧ p < so_0 (pa_0 j i) + da (cx_0 j m i) then if so_0 (pb_0 j i) ≤ q ∧ q < so_0 (pb_0 j i) + db (cx_0 j m i) then Cc (cx_0 j m i) (p - so_0 (pa_0 j i)) (q - so_0 (pb_0 j i)) else 0 else 0) * ((ou_0 p) z.1 * (ou_0 q) z.2 * G z) = …
    simp only [ite_mul, zero_mul, sum_ite_irrel, sum_const_zero, window a, window b, YC, mul_sum, sum_mul, Nat.add_sub_cancel_left]
    --> ⊢ ∑ x ∈ range (da (cx_0 j m i)), ∑ x_1 ∈ range (db (cx_0 j m i)), Cc (cx_0 j m i) x x_1 * ((ou_0 (so_0 (pa_0 j i) + x)) z.1 * (ou_0 (so_0 (pb_0 j i) + x_1)) z.2 * G z) = ∑ x ∈ range (da (cx_0 j m i)), ∑ i_1 ∈ range (db (cx_0 j m i)), … * (Cc (cx_0 j m i) x i_1 * (YH (RR 0) (xa (cx_0 j m i) + x) z.1 * YH (RR 0) (xb (cx_0 j m i) + i_1) z.2)) * G z
    refine sum_congr rfl fun p hp => sum_congr rfl fun q hq => ?_
    --> p : ℕ;  hp : p ∈ range (da (cx_0 j m i));  q : ℕ;  hq : q ∈ range (db (cx_0 j m i))
    --> ⊢ Cc (cx_0 j m i) p q * ((ou_0 (so_0 (pa_0 j i) + p)) z.1 * (ou_0 (so_0 (pb_0 j i) + q)) z.2 * G z) = … * (Cc (cx_0 j m i) p q * (YH (RR 0) (xa (cx_0 j m i) + p) z.1 * YH (RR 0) (xb (cx_0 j m i) + q) z.2)) * G z
    rw [mem_range] at hp hq
    --> hp : p < da (cx_0 j m i);  hq : q < db (cx_0 j m i)
    rw [orb_0 F (by omega), orb_0 F (by omega)]; simp only [u p hp, v q hq]; /-> ⊢ Cc (cx_0 j m i) p q * (ra_0 (pa_0 j i) z.1 * YH (RR 0) (xa (cx_0 j m i) + p) z.1 * (ra_0 (pb_0 j i) z.2 * YH (RR 0) (xb (cx_0 j m i) + q) z.2) * G z) = … -/ ring
  --> ⊢ ∀ j < nj_0, ∀ m < nM j, ∀ i < sz_0 j, ∀ j' < nj_0, ∀ m' < nM j', ∀ i' < sz_0 j', HI (fun z => ra_0 (pa_0 j i) z.1 * ra_0 (pb_0 j i) z.2 * YC (RR 0) (cx_0 j m i) z * (ra_0 (pa_0 j' i') z.1 * ra_0 (pb_0 j' i') z.2 * YC (RR 0) (cx_0 j' m' i') z) * OO 0 z) (B_0 j m i j' m' i')
  · intro j hj m hm i h j' hj' m' hm' i' h'
    --> j : ℕ;  hj : j < nj_0;  m : ℕ;  hm : m < nM j;  i : ℕ;  h : i < sz_0 j;  j' : ℕ;  hj' : j' < nj_0
    --> m' : ℕ;  hm' : m' < nM j';  i' : ℕ;  h' : i' < sz_0 j'
    obtain ⟨a, b, c, -⟩ := F.f_cpl_0 j hj m hm i h
    --> a : cx_0 j m i < nX;  b : sl_0 (pa_0 j i) = xla (cx_0 j m i);  c : sl_0 (pb_0 j i) = xlb (cx_0 j m i)
    obtain ⟨a', b', c', -⟩ := F.f_cpl_0 j' hj' m' hm' i' h'
    --> a' : cx_0 j' m' i' < nX;  b' : sl_0 (pa_0 j' i') = xla (cx_0 j' m' i')
    --> c' : sl_0 (pb_0 j' i') = xlb (cx_0 j' m' i')
    exact BxE_0 F a a' b c b' c'
lemma exZ_0 {t} (h : pmask t = 0) (w p q r s) (e : pc_0 p + pc_0 q + pc_0 r + pc_0 s = t) : ex_0 w p q r s = 0 := by
  have a (p) : an_0 p < 25 := Nat.mod_lt _ (by omega)
  subst e
  --> h : pmask (pc_0 p + pc_0 q + pc_0 r + pc_0 s) = 0
  have := (F.f_pm _ (a p) _ (a q) _ (a r) _ (a s)).resolve_right fun k => k.ne' h
  --> this : jhi (an_0 p) (an_0 q) (an_0 r) (an_0 s) = 0
  simp [ex_0, this]
lemma kkZ_0 {t} (h : pmask t = 0) (p q r s) (hp : p ∈ range M_0) (hq : q ∈ range M_0) (hr : r ∈ range M_0) (hs : s ∈ range M_0) (e : pc_0 p + pc_0 q + pc_0 r + pc_0 s = t) : kk_0 p q * kk_0 r s = 0 := by
  subst e; rw [mem_range] at hp hq hr hs
  --> hp : p < M_0;  hq : q < M_0;  hr : r < M_0;  hs : s < M_0
  --> h : pmask (pc_0 p + pc_0 q + pc_0 r + pc_0 s) = 0
  exact mul_eq_zero.2 ((F.f_km_0 p hp q hq).imp_right fun k => (k r hr s hs).resolve_right fun k => k.ne' h)
lemma zbE_0 : zerob M_0 S_0 kk_0 k0_0 (ex_0 0) (ex_0 1) (ex_0 2) (ex_0 3) = zb_0 := by
  refine congrArg (k0_0 * k0_0 + ·) (sum_congr rfl fun p hp => sum_congr rfl fun q hq => sum_congr rfl fun r hr => sum_congr rfl fun s hs => ?_)
  --> p : ℕ;  hp : p ∈ range M_0;  q : ℕ;  hq : q ∈ range M_0;  r : ℕ;  hr : r ∈ range M_0;  s : ℕ
  --> hs : s ∈ range M_0
  --> ⊢ (fun p q r s => ex_0 2 p q r s * (4 * S_0 q s * S_0 p r - 2 * S_0 s p * S_0 q r) + 8 * |twob kk_0 (ex_0 0) (ex_0 1) (ex_0 2) (ex_0 3) p q r s + twob kk_0 (ex_0 0) (ex_0 1) (ex_0 2) (ex_0 3) q p s r|) p q r s = if pmask (pc_0 p + pc_0 q + pc_0 r + pc_0 s) = 0 then 0 else ex_0 2 p q r s * (4 * S_0 q s * S_0 p r - 2 * S_0 s p * S_0 q r) + 8 * |tw_0 p q r s + tw_0 q p s r|
  split_ifs with h; swap; /-> h : ¬pmask (pc_0 p + pc_0 q + pc_0 r + pc_0 s) = 0  ⊢ (fun p q r s => ex_0 2 p q r s * (4 * S_0 q s * S_0 p r - 2 * S_0 s p * S_0 q r) + 8 * |twob kk_0 (ex_0 0) (ex_0 1) (ex_0 2) (ex_0 3) p q r s + twob kk_0 (ex_0 0) (ex_0 1) (ex_0 2) (ex_0 3) q p s r|) p q r s = ex_0 2 p q r s * (4 * S_0 q s * S_0 p r - 2 * S_0 s p * S_0 q r) + 8 * |tw_0 p q r s + tw_0 q p s r| -/ rfl
  --> h : pmask (pc_0 p + pc_0 q + pc_0 r + pc_0 s) = 0
  --> ⊢ (fun p q r s => ex_0 2 p q r s * (4 * S_0 q s * S_0 p r - 2 * S_0 s p * S_0 q r) + 8 * |twob kk_0 (ex_0 0) (ex_0 1) (ex_0 2) (ex_0 3) p q r s + twob kk_0 (ex_0 0) (ex_0 1) (ex_0 2) (ex_0 3) q p s r|) p q r s = 0
  simp (disch := omega) only [twob, exZ_0 F h, kkZ_0 F h r p q s hr hp hq hs (by omega), kkZ_0 F h s q p r hs hq hp hr (by omega)]; /-> ⊢ 0 * … + 8 * |0 + 0 - 2 * 0 - 0 + 0 - 0 / 2 + (0 + 0 - 2 * 0 - 0 + 0 - 0 / 2)| = 0 -/ simp
lemma obE_0 {p q} (hp : p ∈ range M_0) (hq : q ∈ range M_0) : oneb M_0 S_0 kk_0 k0_0 (ex_0 0) (ex_0 1) (ex_0 2) p q = ob_0 p q := by
  refine congrArg (2 * k0_0 * kk_0 p q + ·) (sum_congr rfl fun r hr => sum_congr rfl fun s hs => ?_)
  --> r : ℕ;  hr : r ∈ range M_0;  s : ℕ;  hs : s ∈ range M_0
  --> ⊢ S_0 r s * (ex_0 0 r p s q + kk_0 r p * kk_0 s q + 3 * ex_0 1 r p s q - 2 * (ex_0 2 q r p s + ex_0 2 r q s p) + ex_0 2 s p q r + ex_0 2 q r s p) = if pmask (pc_0 p + pc_0 q + pc_0 r + pc_0 s) = 0 then 0 else S_0 r s * (ex_0 0 r p s q + kk_0 r p * kk_0 s q + 3 * ex_0 1 r p s q - 2 * (ex_0 2 q r p s + ex_0 2 r q s p) + ex_0 2 s p q r + ex_0 2 q r s p)
  split_ifs with h; swap; /-> h : ¬pmask (pc_0 p + pc_0 q + pc_0 r + pc_0 s) = 0  ⊢ S_0 r s * (ex_0 0 r p s q + kk_0 r p * kk_0 s q + 3 * ex_0 1 r p s q - 2 * (ex_0 2 q r p s + ex_0 2 r q s p) + ex_0 2 s p q r + ex_0 2 q r s p) = S_0 r s * (ex_0 0 r p s q + kk_0 r p * kk_0 s q + 3 * ex_0 1 r p s q - 2 * (ex_0 2 q r p s + ex_0 2 r q s p) + ex_0 2 s p q r + ex_0 2 q r s p) -/ rfl
  --> h : pmask (pc_0 p + pc_0 q + pc_0 r + pc_0 s) = 0
  --> ⊢ S_0 r s * (ex_0 0 r p s q + kk_0 r p * kk_0 s q + 3 * ex_0 1 r p s q - 2 * (ex_0 2 q r p s + ex_0 2 r q s p) + ex_0 2 s p q r + ex_0 2 q r s p) = 0
  simp (disch := omega) only [exZ_0 F h, kkZ_0 F h r p s q hr hp hs hq (by omega)]; /-> ⊢ S_0 r s * (0 + 0 + 3 * 0 - 2 * (0 + 0) + 0 + 0) = 0 -/ simp
lemma site_0 {n} (P : WF (n+2)) : 0 ≤ P.pair (fun z => 1/OO 0 z) / n.factorial / 2 + S2 n0 (fun a b => Oa_0 a b * gam P.v (Ph a) (Ph b)) + zb_0 * fp P.v P.v := by
  have s (p q) : ip (ou_0 p) (ou_0 q) = S_0 p q := by simp only [S_0, US_0, Sm_eq, ← lcr, ← lcl]; /-> ⊢ (ip (ou_0 p)) (ou_0 q) = (ip (lc n0 (Uo_0 p) Ph)) (lc n0 (Uo_0 q) Ph) -/ rfl
  have a := P.baz (OO_c 0) (baz_0 F)
  --> a : (↑n.factorial * S4 M_0 fun p q r s => ex_0 3 p q r s * Gam P.v (ou_0 p) (ou_0 q) (ou_0 r) (ou_0 s)) ≤ P.pair fun z => 1 / OO 0 z
  have b := sos P.v ou_0 M_0 kk_0 k0_0 (ex_0 3) (exP_0 F 0 (by omega)) (exP_0 F 1 (by omega)) (exP_0 F 2 (by omega)) fun p h => (s p p).trans_le (F.f_nrm_0 p h)
  --> b : 0 ≤ (S4 M_0 fun p q r s => ex_0 3 p q r s * Gam P.v (ou_0 p) (ou_0 q) (ou_0 r) (ou_0 s)) / 2 + ∑ p ∈ range M_0, ∑ q ∈ range M_0, oneb M_0 (fun p q => (ip (ou_0 p)) (ou_0 q)) kk_0 k0_0 (ex_0 0) (ex_0 1) (ex_0 2) p q * gam P.v (ou_0 p) (ou_0 q) + zerob M_0 (fun p q => (ip (ou_0 p)) (ou_0 q)) kk_0 k0_0 (ex_0 0) (ex_0 1) (ex_0 2) (ex_0 3) * (fp P.v) P.v
  simp only [s] at b
  --> b : 0 ≤ … + ∑ x ∈ range M_0, ∑ x_1 ∈ range M_0, oneb M_0 (fun p q => S_0 p q) kk_0 k0_0 (ex_0 0) (ex_0 1) (ex_0 2) x x_1 * gam P.v (ou_0 x) (ou_0 x_1) + zerob M_0 (fun p q => S_0 p q) kk_0 k0_0 (ex_0 0) (ex_0 1) (ex_0 2) (ex_0 3) * (fp P.v) P.v
  refine b.trans (add_le_add (add_le_add (div_le_div_of_nonneg_right ((le_div_iff₀' (by positivity)).2 a) two_pos.le) (le_of_eq ?_)) (congrArg (· * fp P.v P.v) (zbE_0 F)).le)
  --> ⊢ ∑ x ∈ range M_0, ∑ x_1 ∈ range M_0, oneb M_0 (fun p q => S_0 p q) kk_0 k0_0 (ex_0 0) (ex_0 1) (ex_0 2) x x_1 * gam P.v (ou_0 x) (ou_0 x_1) = …
  rw [sum_congr rfl fun p hp => sum_congr rfl fun q hq => by rw [obE_0 F hp hq]]
  --> ⊢ ∑ p ∈ range M_0, ∑ q ∈ range M_0, ob_0 p q * gam P.v (ou_0 p) (ou_0 q) = …
  simp only [ou_0, gam_lc2, S2, Oa_0, oU_0, mul_sum, sum_mul, sum_comm (s := range n0) (t := range M_0)]; congr! 4; /-> a✝³ : x✝³ ∈ range M_0;  a✝² : x✝² ∈ range M_0;  a✝¹ : x✝¹ ∈ range n0;  a✝ : x✝ ∈ range n0  ⊢ ob_0 x✝³ x✝² * (Uo_0 x✝³ x✝¹ * (Uo_0 x✝² x✝ * gam P.v (Ph x✝¹) (Ph x✝))) = Uo_0 x✝³ x✝¹ * (ob_0 x✝³ x✝² * Uo_0 x✝² x✝) * gam P.v (Ph x✝¹) (Ph x✝) -/ ring

-- Left out here: 26 repetitive declarations (ou_1, ra_1, orb_1, …, site_2).
end Q
namespace Q
def hg (a) := ga (hE a) (pt (hP a))
def hv (p) := lc nh (hC p) hg
def gv (k i) := lc 14 (GS k i) hv
def mo14 (i) := lc nh (hO i) hg
lemma hg_p (a) : hg a = prim (hE a) (pt (hP a)) 0 0 0 := by
  ext x; simp only [hg, ga_eq (hE_p a), prim_eq (hE_p a), g1, d2, mul_add, exp_add]; /-> x : Space  ⊢ (long) -/ ring
lemma hov_eq (e f l m n) : hov e f l m n = ip (hg e) (prim (hE f) (pt (hP f)) l m n) := by
  have := J3E (hE_p e) (hE_p f) le_rfl (pt (hP e)) (pt (hP f)) (pt (hP f)) 0 0 0 l m n
  --> this : ∫ (x : Space), (prim (hE e) (pt (hP e)) 0 0 0) x * (rexp (-0 * d2 x (pt (hP f))) * (prim (hE f) (pt (hP f)) l m n) x) = J3 (hE e) (pt (hP e)) (hE f) (pt (hP f)) 0 (pt (hP f)) 0 0 0 l m n
  simp only [neg_zero, zero_mul, exp_zero, one_mul] at this
  --> this : ∫ (x : Space), (prim (hE e) (pt (hP e)) 0 0 0) x * (prim (hE f) (pt (hP f)) l m n) x = …
  simp only [hov, J1_eq, hg_p]; /-> ⊢ Numerics.pre (hE e) (hE f) 0 (hD e f) (hD e f) (hD f f) * J1 (hE e) (hP e 0) (hE f) (hP f 0) 0 (hP f 0) 0 l * J1 (hE e) (hP e 1) (hE f) (hP f 1) 0 (hP f 1) 0 m * J1 (hE e) (hP e 2) (hE f) (hP f 2) 0 (hP f 2) 0 n = (ip (prim (hE e) (pt (hP e)) 0 0 0)) (prim (hE f) (pt (hP f)) l m n) -/ exact this.symm
lemma hT_eq (a b) : hovT a b 0 0 0 = ip (hg a) (T (hg b)) := by
  have k (l m n) : hovT a b l m n = ip (hg a) (T (prim (hE b) (pt (hP b)) l m n)) := by simp only [hovT, hov_eq, lif]; exact (primT (hE_p b) ..).symm
  rw [k, ← hg_p]
lemma hS2_eq (a b) : hS2 a b = ip (hv a) (hv b) := by simp only [hS2, hS, hov_eq, ← hg_p, ← lcr, ← lcl]; /-> ⊢ (ip (lc nh (hC a) hg)) (lc nh (hC b) hg) = (ip (hv a)) (hv b) -/ rfl
lemma ortho (F : Facts) (i j : Fin 14) : ip (mo14 i) (mo14 j) = if i = j then 1 else 0 := by
  have n (k i) : GN k i = ip (gv k i) (gv k i) := by simp only [GN, hS2_eq, ← lcr, ← lcl]; /-> ⊢ (ip (lc 14 (GS k i) hv)) (lc 14 (GS k i) hv) = (ip (gv k i)) (gv k i) -/ rfl
  have s (k i) : gv (k+1) i = if i = k then gv k i else gv k i - (ip (gv k i) (gv k k) / ip (gv k k) (gv k k)) • gv k k := by
    have : GS (k+1) i = fun p => if i = k then GS k i p else GS k i p - ip (gv k i) (gv k k) / ip (gv k k) (gv k k) * GS k k p := by
      funext p; rw [GS, if_neg (by omega)]; simp only [Nat.add_sub_cancel, hS2_eq, ← lcr, ← lcl]; /-> p : ℕ  ⊢ (if i = k then GS k i p else GS k i p - (ip (lc 14 (GS k i) hv)) (lc 14 (GS k k) hv) / (ip (lc 14 (GS k k) hv)) (lc 14 (GS k k) hv) * GS k k p) = … -/ rfl
    rw [gv, this]; generalize ip _ _ / _ = t
    --> t : ℝ
    --> ⊢ lc 14 (fun p => if i = k then GS k i p else GS k i p - t * GS k k p) hv = if i = k then gv k i else gv k i - t • gv k k
    split_ifs; rfl; /-> h✝ : ¬i = k  ⊢ lc 14 (fun p => GS k i p - t * GS k k p) hv = gv k i - t • gv k k -/ simp only [gv, lc, sub_smul, mul_smul, sum_sub_distrib, smul_sum]
  have o (k) : k < 15 → ∀ j < k, ∀ i, i ≠ j → ip (gv k i) (gv k j) = 0 := by
    induction k with
    --> ⊢ 0 < 15 → ∀ j < 0, ∀ (i : ℕ), i ≠ j → (ip (gv 0 i)) (gv 0 j) = 0
    | zero => simp
    | succ k H =>
      --> H : k < 15 → ∀ j < k, ∀ (i : ℕ), i ≠ j → (ip (gv k i)) (gv k j) = 0
      --> ⊢ k + 1 < 15 → ∀ j < k + 1, ∀ (i : ℕ), i ≠ j → (ip (gv (k + 1) i)) (gv (k + 1) j) = 0
      intro hk j hj i ne; have H := H (by omega); have p := F.f_gs k (by omega) k (by omega); rw [n] at p
      --> hk : k + 1 < 15;  j : ℕ;  hj : j < k + 1;  i : ℕ;  ne : i ≠ j
      --> H : ∀ j < k, ∀ (i : ℕ), i ≠ j → (ip (gv k i)) (gv k j) = 0;  p : 0 < (ip (gv k k)) (gv k k)
      rcases Nat.lt_succ_iff_lt_or_eq.1 hj with h | rfl
      --> h : j < k
      · have z := H j h k h.ne'
        --> z : (ip (gv k k)) (gv k j) = 0
        rw [s k j, if_neg h.ne, ipB.sy (gv k j), z, s]; /-> ⊢ (ip (if i = k then gv k i else gv k i - ((ip (gv k i)) (gv k k) / (ip (gv k k)) (gv k k)) • gv k k)) (gv k j - (0 / (ip (gv k k)) (gv k k)) • gv k k) = 0 -/ split_ifs <;> simp [z, H j h i ne]
      --> H✝ : j < 15 → ∀ j_1 < j, ∀ (i : ℕ), i ≠ j_1 → (ip (gv j i)) (gv j j_1) = 0;  hk : j + 1 < 15
      --> hj : j < j + 1;  H : ∀ j_1 < j, ∀ (i : ℕ), i ≠ j_1 → (ip (gv j i)) (gv j j_1) = 0
      --> p : 0 < (ip (gv j j)) (gv j j)  ⊢ (ip (gv (j + 1) i)) (gv (j + 1) j) = 0
      · simp [s, ne, p.ne']
  have e (i) : mo14 i = (1/√(GN 14 i)) • gv 14 i := by unfold gv hv; rw [lclc]; /-> ⊢ mo14 i = (1 / √(GN 14 i)) • lc nh (fun i_1 => ∑ a ∈ range 14, GS 14 i a * hC a i_1) hg -/ simp only [mo14, lc, hO, mul_smul, smul_sum]
  simp only [e, map_smul, LinearMap.smul_apply, smul_eq_mul]; split_ifs with h
  --> h : i = j  ⊢ 1 / √(GN 14 ↑j) * (1 / √(GN 14 ↑i) * (ip (gv 14 ↑i)) (gv 14 ↑j)) = 1
  · have p := F.f_gs 14 (by omega) j j.2
    --> p : 0 < GN 14 ↑j
    rw [h, ← n]; field_simp; /-> ⊢ GN 14 ↑j = √(GN 14 ↑j) ^ 2 -/ rw [sq_sqrt p.le]
  --> h : ¬i = j  ⊢ 1 / √(GN 14 ↑j) * (1 / √(GN 14 ↑i) * (ip (gv 14 ↑i)) (gv 14 ↑j)) = 0
  · rw [o 14 (by omega) j j.2 i (Fin.val_ne_of_ne h)]; /-> ⊢ 1 / √(GN 14 ↑j) * (1 / √(GN 14 ↑i) * 0) = 0 -/ simp
lemma cou_eq {a : ℝ} (h : 0 < a) (r) : cou a r = 2/√π * √a * F0 (a*r) := by
  unfold cou; split_ifs with k
  --> k : r < 1e-24  ⊢ 2 / √π * √a * boys 0 (a * r) = 2 / √π * √a * F0 (a * r)
  · simp [boys, F0]
  --> k : ¬r < 1e-24  ⊢ Numerics.erf √(a * r) / √r = 2 / √π * √a * F0 (a * r)
  have p : 0 < r := lt_of_lt_of_le (by norm_num) (not_lt.1 k)
  have := intervalIntegral.smul_integral_comp_mul_left (a := 0) (b := 1) (fun t => exp (-t^2)) √(a*r)
  --> this : √(a * r) • ∫ (x : ℝ) in 0..1, rexp (-(√(a * r) * x) ^ 2) = ∫ (x : ℝ) in √(a * r) * 0..√(a * r) * 1, rexp (-x ^ 2)
  simp only [mul_zero, mul_one, mul_pow, sq_sqrt (mul_pos h p).le, smul_eq_mul] at this
  --> this : √(a * r) * ∫ (x : ℝ) in 0..1, rexp (-(a * r * x ^ 2)) = ∫ (x : ℝ) in 0..√(a * r), rexp (-x ^ 2)
  rw [Numerics.erf, ← this, sqrt_mul h.le]; simp only [F0, neg_mul]; /-> ⊢ 2 / √π * (√a * √r * ∫ (x : ℝ) in 0..1, rexp (-(a * r * x ^ 2))) / √r = 2 / √π * √a * ∫ (t : ℝ) in 0..1, rexp (-(a * r * t ^ 2)) -/ field_simp
lemma hp_p (a b) : 0 < hp a b := add_pos (hE_p a) (hE_p b)
lemma hgg (a b x) : hg a x * hg b x = exp (-(hE a * hE b/hp a b) * hD a b) * exp (-hp a b * d2 x (pt (hQ a b))) := by
  simp only [hg, ga_eq (hE_p _)]; /-> ⊢ rexp (-hE a * d2 x (pt (hP a))) * rexp (-hE b * d2 x (pt (hP b))) = … -/ exact gprod (hp_p a b) ..
lemma hV_eq (a b A) : HI (fun x => 1/‖x - RR A‖ * (hg a x * hg b x)) (hV a b A) :=
  ((nucI (hp_p a b) (pt (hQ a b)) (RR A)).mul (exp (-(hE a * hE b/hp a b) * hD a b))).cg (fun x => by rw [hgg]; ring) (by
    --> ⊢ rexp (-(hE a * hE b / hp a b) * hD a b) * (2 / √π * √(π / hp a b) ^ 3 * √(hp a b) * F0 (hp a b * d2 (pt (hQ a b)) (RR A))) = hV a b A
    change _ = hK a b * cou _ (d2 (pt (hQ a b)) (RR A)); rw [cou_eq (hp_p a b), hK]; /-> ⊢ … = rexp (-(hE a * hE b / hp a b) * hD a b) * √(π / hp a b) ^ 3 * (2 / √π * √(hp a b) * F0 (hp a b * d2 (pt (hQ a b)) (RR A))) -/ ring)
lemma hG_d (a b c d) : hG a b c d = hK a b * hK c d * cou (hp a b * hp c d/(hp a b + hp c d)) (d2 (pt (hQ a b)) (pt (hQ c d))) := rfl
lemma hG_eq (a b c d) : HI (fun z : Space × Space => 1/‖z.1 - z.2‖ * ((hg a z.1 * hg b z.1) * (hg c z.2 * hg d z.2))) (hG a b c d) :=
  (((eriI (hp_p a b) (hp_p c d) (pt (hQ a b)) (pt (hQ c d))).mul (exp (-(hE a * hE b/hp a b) * hD a b))).mul (exp (-(hE c * hE d/hp c d) * hD c d))).cg (fun x => by rw [hgg, hgg]; ring) (by
    --> ⊢ rexp (-(hE c * hE d / hp c d) * hD c d) * (rexp (-(hE a * hE b / hp a b) * hD a b) * (2 / √π * (√(π / hp a b) ^ 3 * √(π / hp c d) ^ 3) * √(hp a b * hp c d / (hp a b + hp c d)) * F0 (hp a b * hp c d / (hp a b + hp c d) * d2 (pt (hQ a b)) (pt (hQ c d))))) = hG a b c d
    have := hp_p a b; have := hp_p c d; rw [hG_d, cou_eq (by positivity), hK, hK]; /-> this✝ : 0 < hp a b;  this : 0 < hp c d  ⊢ … = rexp (-(hE a * hE b / hp a b) * hD a b) * √(π / hp a b) ^ 3 * (rexp (-(hE c * hE d / hp c d) * hD c d) * √(π / hp c d) ^ 3) * (2 / √π * √(hp a b * hp c d / (hp a b + hp c d)) * F0 (hp a b * hp c d / (hp a b + hp c d) * d2 (pt (hQ a b)) (pt (hQ c d)))) -/ ring)
lemma hG_s (a b c d) : hG a b c d = hG c d a b := by rw [hG_d, hG_d, d2_sy, mul_comm (hK a b), mul_comm (hp a b), add_comm]
lemma hG_t (a b c d) : hG a b c d = hG a b d c := (hG_eq ..).2.symm.trans ((hG_eq a b d c).cg (fun _ => by ring) rfl).2
lemma moV (i j) : HI (fun x => vN x * (mo14 i x * mo14 j x)) (∑ a ∈ range nh, hO i a * ∑ b ∈ range nh, hO j b * ∑ A ∈ range 6, Zs A * hV a b A) :=
  (HI.sum _ fun a _ => (HI.sum _ fun b _ => (HI.sum _ fun A _ => (hV_eq a b A).mul (Zs A)).mul (hO j b)).mul (hO i a)).cg (fun x => by
    --> ⊢ ∑ i_1 ∈ range nh, hO i i_1 * ∑ i ∈ range nh, hO j i * ∑ i_2 ∈ range 6, Zs i_2 * (1 / ‖x - RR i_2‖ * ((hg i_1) x * (hg i) x)) = vN x * ((mo14 i) x * (mo14 j) x)
    simp only [mo14, lc_ap]; rw [sum_mul_sum]; simp only [mul_sum]; simp only [vN, sum_mul]; congr! 3; ring) rfl
lemma moG (i j k l) : HI (fun z : Space × Space => 1/‖z.1 - z.2‖ * ((mo14 i z.1 * mo14 j z.1) * (mo14 k z.2 * mo14 l z.2))) (S4 nh fun a b c d => hO i a * (hO j b * (hO k c * (hO l d * hG a b c d)))) :=
  (HI.sum (range nh) fun a _ => (HI.sum (range nh) fun b _ => (HI.sum (range nh) fun c _ => (HI.sum (range nh) fun d _ => (hG_eq a b c d).mul (hO l d)).mul (hO k c)).mul (hO j b)).mul (hO i a)).cg (fun z => by
    --> ⊢ ∑ i_1 ∈ range nh, hO i i_1 * ∑ i ∈ range nh, hO j i * ∑ i_2 ∈ range nh, hO k i_2 * ∑ i_3 ∈ range nh, hO l i_3 * (1 / ‖z.1 - z.2‖ * ((hg i_1) z.1 * (hg i) z.1 * ((hg i_2) z.2 * (hg i_3) z.2))) = 1 / ‖z.1 - z.2‖ * ((mo14 i) z.1 * (mo14 j) z.1 * ((mo14 k) z.2 * (mo14 l) z.2))
    refine (sum4 _ _ _ _ _ _ _ _ (hg · z.1) (hg · z.1) (hg · z.2) (hg · z.2) (1/‖z.1-z.2‖) _ fun _ _ _ _ => by ring).trans ?_
    --> ⊢ (∑ i_1 ∈ range nh, hO i i_1 * (hg i_1) z.1) * ((∑ i ∈ range nh, hO j i * (hg i) z.1) * ((∑ i ∈ range nh, hO k i * (hg i) z.2) * ((∑ i ∈ range nh, hO l i * (hg i) z.2) * (1 / ‖z.1 - z.2‖)))) = …
    simp only [← lc_ap, mo14]; ring) (by simp only [S4, mul_sum])
lemma hf2 (F : Facts) : ∑ i ∈ range 14, ∑ j ∈ range 14, (4 * eri (mo14 i) (mo14 i) (mo14 j) (mo14 j) - 2 * eri (mo14 i) (mo14 j) (mo14 j) (mo14 i)) =
    ∑ x ∈ range (tri nh), ∑ y ∈ range (x+1), (if x = y then 1 else 2) * ((if ta x = tb x then 1 else 2) * ((if ta y = tb y then 1 else 2) * hF (ta x) (tb x) (ta y) (tb y))) := by
  have ds (a b) : Dm a b = Dm b a := by simp only [Dm, mul_comm]
  have s (a b c d) : hF a b c d = hF c d a b := by rw [hF, hF, hG_s, ds c b, ds d a, ds c a, ds d b]; /-> ⊢ (4 * Dm a b * Dm c d - Dm a d * Dm b c - Dm a c * Dm b d) * hG c d a b = (4 * Dm c d * Dm a b - Dm b c * Dm a d - Dm a c * Dm b d) * hG c d a b -/ ring
  have t (a b c d) : hF a b c d = hF a b d c := by rw [hF, hF, hG_t, ds d c]; /-> ⊢ (4 * Dm a b * Dm c d - Dm a d * Dm b c - Dm a c * Dm b d) * hG a b d c = (4 * Dm a b * Dm c d - Dm a c * Dm b d - Dm a d * Dm b c) * hG a b d c -/ ring
  trans S4 nh hF
  --> ⊢ … = S4 nh hF
  · have : S4 nh (fun a b c d => Dm a c * Dm b d * hG a b c d) = S4 nh (fun a b c d => Dm a d * Dm b c * hG a b c d) := by rw [s34]; congr 1; funext a b c d; /-> a b c d : ℕ  ⊢ Dm a d * Dm b c * hG a b d c = Dm a d * Dm b c * hG a b c d -/ rw [hG_t]
    unfold S4 at this ⊢; conv_rhs => simp only [hF, sub_mul, sum_sub_distrib]; rw [this]
    --> this : ∑ p ∈ range nh, ∑ q ∈ range nh, ∑ r ∈ range nh, ∑ s ∈ range nh, (fun a b c d => Dm a c * Dm b d * hG a b c d) p q r s = ∑ p ∈ range nh, ∑ q ∈ range nh, ∑ r ∈ range nh, ∑ s ∈ range nh, (fun a b c d => Dm a d * Dm b c * hG a b c d) p q r s
    --> ⊢ … = ∑ x ∈ range nh, ∑ x_1 ∈ range nh, ∑ x_2 ∈ range nh, ∑ x_3 ∈ range nh, 4 * Dm x x_1 * Dm x_2 x_3 * hG x x_1 x_2 x_3 - ∑ x ∈ range nh, ∑ x_1 ∈ range nh, ∑ x_2 ∈ range nh, ∑ x_3 ∈ range nh, Dm x x_3 * Dm x_1 x_2 * hG x x_1 x_2 x_3 - ∑ p ∈ range nh, ∑ q ∈ range nh, ∑ r ∈ range nh, ∑ s ∈ range nh, (fun a b c d => Dm a d * Dm b c * hG a b c d) p q r s
    simp only [eri, (moG ..).2, S4, mul_sum, ← sum_sub_distrib, sum_comm (s := range 14) (t := range nh)]
    --> ⊢ ∑ x ∈ range nh, ∑ x_1 ∈ range nh, ∑ x_2 ∈ range nh, ∑ y ∈ range nh, ∑ x_3 ∈ range 14, ∑ x_4 ∈ range 14, (4 * (hO x_3 x * (hO x_3 x_1 * (hO x_4 x_2 * (hO x_4 y * hG x x_1 x_2 y)))) - 2 * (hO x_3 x * (hO x_4 x_1 * (hO x_4 x_2 * (hO x_3 y * hG x x_1 x_2 y))))) = ∑ x ∈ range nh, ∑ x_1 ∈ range nh, ∑ x_2 ∈ range nh, ∑ x_3 ∈ range nh, (… - … - Dm x x_3 * Dm x_1 x_2 * hG x x_1 x_2 x_3)
    congr! 4; simp only [mul_assoc (4:ℝ), Dm, sum_mul_sum]; simp only [sum_mul, mul_sum, ← sum_sub_distrib]; congr! 2; ring
  --> ⊢ S4 nh hF = …
  rw [← symsum _ _ fun x y => by rw [s]; ring, S4, triF F F.f_tri.2.2 _ fun a b => by congr! 2; /-> a b x✝¹ : ℕ;  a✝¹ : x✝¹ ∈ range nh;  x✝ : ℕ;  a✝ : x✝ ∈ range nh  ⊢ hF a b x✝¹ x✝ = hF b a x✝¹ x✝ -/ rw [s, t, s]]
  --> ⊢ ∑ k ∈ range (tri nh), (if ta k = tb k then 1 else 2) * ∑ r ∈ range nh, ∑ s ∈ range nh, hF (ta k) (tb k) r s = ∑ i ∈ range (tri nh), ∑ j ∈ range (tri nh), (if ta i = tb i then 1 else 2) * ((if ta j = tb j then 1 else 2) * hF (ta i) (tb i) (ta j) (tb j))
  refine sum_congr rfl fun x _ => ?_
  --> x : ℕ;  x✝ : x ∈ range (tri nh)
  --> ⊢ (if ta x = tb x then 1 else 2) * ∑ r ∈ range nh, ∑ s ∈ range nh, hF (ta x) (tb x) r s = ∑ j ∈ range (tri nh), (if ta x = tb x then 1 else 2) * ((if ta j = tb j then 1 else 2) * hF (ta x) (tb x) (ta j) (tb j))
  rw [triF F F.f_tri.2.2 _ (t _ _), mul_sum]
lemma potN (c : ℝ) : Pot fun x => c - vN x := fun n f h =>
  (((hi h.i).mul c).sub (HI.sum (range 6) fun A _ => (hi (h.coul (continuous_const (y := RR A)))).mul (Zs A))).cg (fun x => by simp only [vN, sub_mul, sum_mul, mul_assoc]) rfl |>.1
theorem upper (F : Facts) : ∃ g : Cf 28 → ℝ, TF g ∧ Pauli 14 g ∧ ∫ x, ham (fun x => (enn - (-352.561))/28 - vN x) g x < 0 := by
  obtain ⟨c, hc⟩ : ∃ c, (enn - (-352.561))/28 = c := ⟨_, rfl⟩
  rw [hc]
  --> ⊢ ∃ g, TF g ∧ Pauli 14 g ∧ ∫ (x : Cf 28), ham (fun x => c - vN x) g x < 0
  have v (i j) := (((hip (mo14 i) (mo14 j)).mul c).sub (moV i j)).cg (fun x => (sub_mul ..).symm) rfl
  --> v : ∀ (i j : ℕ), HI (fun x => (c - vN x) * ((mo14 i) x * (mo14 j) x)) (c * (ip (mo14 i)) (mo14 j) - ∑ a ∈ range nh, hO i a * ∑ b ∈ range nh, hO j b * ∑ A ∈ range 6, Zs A * hV a b A)
  have o (i j) (a : i < 14) (b : j < 14) : ip (mo14 i) (mo14 j) = if i = j then 1 else 0 := by simpa using ortho F ⟨i,a⟩ ⟨j,b⟩
  obtain ⟨f, N, a, b, p, d, e, h⟩ := slater (n := 26) 14 (fun i => mo14 (i.val % 14)) (fun a b h => by
    --> a b : Fin (26 + 2);  h : ↑a < 14 ↔ ↑b < 14
    --> ⊢ (ip (mo14 (↑a % 14))) (mo14 (↑b % 14)) = if a = b then 1 else 0
    rw [o _ _ (by omega) (by omega)]; exact if_congr (by omega) rfl rfl) (fun x => c - vN x) (fun _ _ => (v _ _).1) fun _ _ _ _ => (moG ..).1
  --> f : Cf (26 + 2) → ℝ;  N : ℝ;  a : ContDiff ℝ (↑⊤) f;  b : Pauli 14 f;  p : 0 < N
  --> d : HI (fun x => f x * f x) N;  e : ∀ (i : Fin (26 + 2)), Integrable (ki i f) volume
  --> h : HI (ham (fun x => c - vN x) f) (N * (∑ a, ((ip (mo14 (↑a % 14))) (T (mo14 (↑a % 14))) + ∫ (x : Space), (c - vN x) * ((mo14 (↑a % 14)) x * (mo14 (↑a % 14)) x)) + 1 / 2 * off fun a b => eri (mo14 (↑a % 14)) (mo14 (↑a % 14)) (mo14 (↑b % 14)) (mo14 (↑b % 14)) - if ↑a < 14 ↔ ↑b < 14 then eri (mo14 (↑a % 14)) (mo14 (↑b % 14)) (mo14 (↑b % 14)) (mo14 (↑a % 14)) else 0))
  refine cutoff a b d.1 e h (mul_neg_of_pos_of_neg p ?_) fun g t => hamI (potN c) t
  --> ⊢ (∑ a, ((ip (mo14 (↑a % 14))) (T (mo14 (↑a % 14))) + ∫ (x : Space), (c - vN x) * ((mo14 (↑a % 14)) x * (mo14 (↑a % 14)) x)) + 1 / 2 * off fun a b => eri (mo14 (↑a % 14)) (mo14 (↑a % 14)) (mo14 (↑b % 14)) (mo14 (↑b % 14)) - if ↑a < 14 ↔ ↑b < 14 then eri (mo14 (↑a % 14)) (mo14 (↑b % 14)) (mo14 (↑b % 14)) (mo14 (↑a % 14)) else 0) < 0
  clear a b d e h
  have s (g : ℕ → Prop → ℝ) : ∑ i : Fin (26+2), g (i.val % 14) (i.val < 14) = ∑ i ∈ range 14, (g i True + g i False) := by
    rw [← sum_range fun i => g (i%14) (i<14), sum_range_add _ 14 14, ← sum_add_distrib]
    --> ⊢ ∑ x ∈ range 14, (g (x % 14) (x < 14) + g ((14 + x) % 14) (14 + x < 14)) = …
    exact sum_congr rfl fun i h => by simp [mem_range.1 h, Nat.mod_eq_of_lt (mem_range.1 h)]
  have u := F.f_up
  --> u : enn + 2 * ∑ a ∈ range nh, ∑ b ∈ range nh, Dm a b * (hovT a b 0 0 0 - ∑ A ∈ range 6, Zs A * hV a b A) + (∑ x ∈ range (tri nh), ∑ y ∈ range (x + 1), (if x = y then 1 else 2) * ((if ta x = tb x then 1 else 2) * ((if ta y = tb y then 1 else 2) * hF (ta x) (tb x) (ta y) (tb y)))) / 2 < -352.561
  rw [← hf2 F] at u
  --> u : … + (∑ i ∈ range 14, ∑ j ∈ range 14, (4 * eri (mo14 i) (mo14 i) (mo14 j) (mo14 j) - 2 * eri (mo14 i) (mo14 j) (mo14 j) (mo14 i))) / 2 < -352.561
  have e1 := s fun i _ => ip (mo14 i) (T (mo14 i)) + ∫ x, (c - vN x) * (mo14 i x * mo14 i x)
  --> e1 : ∑ i, ((ip (mo14 (↑i % 14))) (T (mo14 (↑i % 14))) + ∫ (x : Space), (c - vN x) * ((mo14 (↑i % 14)) x * (mo14 (↑i % 14)) x)) = ∑ i ∈ range 14, (((ip (mo14 i)) (T (mo14 i)) + ∫ (x : Space), (c - vN x) * ((mo14 i) x * (mo14 i) x)) + ((ip (mo14 i)) (T (mo14 i)) + ∫ (x : Space), (c - vN x) * ((mo14 i) x * (mo14 i) x)))
  have e2 : ∑ i ∈ range 14, (ip (mo14 i) (T (mo14 i)) + ∫ x, (c - vN x) * (mo14 i x * mo14 i x)) = ∑ i ∈ range 14, c + ∑ a ∈ range nh, ∑ b ∈ range nh, Dm a b * (hovT a b 0 0 0 - ∑ A ∈ range 6, Zs A * hV a b A) := by
    simp only [Dm, sum_mul, sum_comm (s := range nh) (t := range 14)]; rw [← sum_add_distrib]; refine sum_congr rfl fun i h => ?_
    --> i : ℕ;  h : i ∈ range 14
    --> ⊢ (ip (mo14 i)) (T (mo14 i)) + … = c + ∑ x ∈ range nh, ∑ x_1 ∈ range nh, hO i x * hO i x_1 * (hovT x x_1 0 0 0 - ∑ A ∈ range 6, Zs A * hV x x_1 A)
    rw [(v i i).2, o i i (mem_range.1 h) (mem_range.1 h), if_pos rfl]
    --> ⊢ (ip (mo14 i)) (T (mo14 i)) + (c * 1 - ∑ a ∈ range nh, hO i a * ∑ b ∈ range nh, hO i b * ∑ A ∈ range 6, Zs A * hV a b A) = …
    simp only [mul_assoc, mul_sub, sum_sub_distrib, ← mul_sum, hT_eq, ← lcr, ← lcl, ← lcmap, mo14]; /-> ⊢ (ip (lc nh (hO i) hg)) (T (lc nh (hO i) hg)) + … = c + ((ip (lc nh (hO i) hg)) (T (lc nh (hO i) hg)) - ∑ x ∈ range nh, hO i x * ∑ i_1 ∈ range nh, hO i i_1 * ∑ A ∈ range 6, Zs A * hV x i_1 A) -/ ring
  have e3 (J K : ℕ → ℕ → ℝ) (z : ∀ i, J i i = K i i) : off (fun a b : Fin (26+2) => J (a.val%14) (b.val%14) - if (a.val < 14 ↔ b.val < 14) then K (a.val%14) (b.val%14) else 0) = ∑ i ∈ range 14, ∑ j ∈ range 14, (4 * J i j - 2 * K i j) := by
    let G (i P j R) := J i j - @ite _ (P ↔ R) (Classical.dec _) (K i j) 0
    rw [off_eq]; simp only [z, if_true, sub_self, sum_const_zero, sub_zero]
    --> ⊢ ∑ i, ∑ j, (J (↑i % 14) (↑j % 14) - if ↑i < 14 ↔ ↑j < 14 then K (↑i % 14) (↑j % 14) else 0) = …
    refine Eq.trans (by simp only [G]; congr!) ((s fun i P => ∑ b : Fin (26+2), G i P (b.val%14) (b.val<14)).trans (sum_congr rfl fun i _ => ?_))
    --> i : ℕ;  x✝ : i ∈ range 14
    --> ⊢ ∑ b, G i True (↑b % 14) (↑b < 14) + ∑ b, G i False (↑b % 14) (↑b < 14) = …
    rw [s, s, ← sum_add_distrib]; congr! 1; simp [G]; /-> a✝ : x✝ ∈ range 14  ⊢ J i x✝ - K i x✝ + J i x✝ + (J i x✝ + (J i x✝ - K i x✝)) = 4 * J i x✝ - 2 * K i x✝ -/ ring
  rw [e1, sum_add_distrib, e2, e3 (fun i j => eri (mo14 i) (mo14 i) (mo14 j) (mo14 j)) (fun i j => eri (mo14 i) (mo14 j) (mo14 j) (mo14 i)) fun _ => rfl, sum_const, card_range, nsmul_eq_mul]
  --> ⊢ ↑14 * c + ∑ a ∈ range nh, ∑ b ∈ range nh, Dm a b * (hovT a b 0 0 0 - ∑ A ∈ range 6, Zs A * hV a b A) + (↑14 * c + ∑ a ∈ range nh, ∑ b ∈ range nh, Dm a b * (hovT a b 0 0 0 - ∑ A ∈ range 6, Zs A * hV a b A)) + 1 / 2 * ∑ i ∈ range 14, ∑ j ∈ range 14, (4 * eri (mo14 i) (mo14 i) (mo14 j) (mo14 j) - 2 * eri (mo14 i) (mo14 j) (mo14 j) (mo14 i)) < 0
  linear_combination u - 28 * hc
end Q
end
noncomputable section
open MeasureTheory Finset Real Numerics
namespace Q
lemma vH_c : Continuous vH := by unfold vH Wk; /-> ⊢ Continuous fun x => ∑ i ∈ range nq, qq i * ∑ k ∈ range nw, wc k (qu i) * rexp (-wg k (qu i) * d2 x (RR (qA i))) -/ fun_prop
lemma oneb2 (F : Facts) (f : SS) : 0 ≤ ip f (T f) + (∫ x, (kap + 0.00006 - vN x + vH x) * (f x * f x)) + S2 n0 fun i j => O1 i j * (ip (Ph i) f * ip (Ph j) f) := by
  have a := onebody F f
  --> a : 0 ≤ Numerics.tau * (ip f) (AO f) + kp * (ip f) f - (ip f) (U1 f) - (ip f) (U2 f) + qf n0 Os fun n => (ip (Ph n)) f
  choose v b c using fun A => hardy f (RR A)
  --> v : ℕ → ℝ;  b : ∀ (A : ℕ), HI (fun x => 1 / d2 x (RR A) * (f x * f x)) (v A)
  --> c : ∀ (A : ℕ), v A ≤ 8 * (ip f) (T f)
  choose u d _ using fun A => coulI f (RR A)
  --> u : ℕ → ℝ;  d : ∀ (A : ℕ), HI (fun x => 1 / ‖x - RR A‖ * (f x * f x)) (u A)
  --> a✝ : ∀ (A : ℕ), u A ≤ 8 * (ip f) (T f) + (ip f) f
  have I : Integrable fun x => (kap + 0.00006 - vN x + vH x) * (f x * f x) := (((((hip f f).mul (kap + 0.00006)).sub (HI.sum (range 6) fun A _ => (d A).mul (Zs A))).add
    (HI.sum (range nq) fun i _ => (HI.sum (range nw) fun k _ => (gHI f f (wg_p k (qu_p i)) (RR (qA i))).mul (wc k (qu i))).mul (qq i))).cg (fun x => by
      --> x : Space
      --> ⊢ (kap + 6e-5) * (f x * f x) - ∑ i ∈ range 6, Zs i * (1 / ‖x - RR i‖ * (f x * f x)) + ∑ i ∈ range nq, qq i * ∑ i_1 ∈ range nw, wc i_1 (qu i) * (f x * (rexp (-wg i_1 (qu i) * d2 x (RR (qA i))) * f x)) = …
      simp only [vN, vH, Wk, add_mul, sub_mul, sum_mul, mul_assoc, mul_left_comm (f x) (exp _)]) rfl).1
  have l := ((((hip f f).mul kap).sub (hip f (U1 f))).sub (hip f (U2 f))).lea ((hi I).add (HI.sum (range 6) fun A _ => (b A).mul |dl A|)) ((ae_all_iff.2 fun A => ae_ne (RR A)).mono fun x h => by
    --> x : Space;  h : ∀ (i : ℕ), 0 < d2 x (RR i)
    --> ⊢ kap * (f x * f x) - f x * (U1 f) x - f x * (U2 f) x ≤ … + ∑ i ∈ range 6, |dl i| * (1 / d2 x (RR i) * (f x * f x))
    simp only [U1, U2, ml_eq, ← mul_assoc |_|, ← sum_mul]; /-> ⊢ kap * (f x * f x) - f x * ((Us 0 n1) x * f x) - f x * ((Us n1 (nU - n1)) x * f x) ≤ … + (∑ i ∈ range 6, |dl i| * (1 / d2 x (RR i))) * (f x * f x) -/ linarith [mul_le_mul_of_nonneg_right (potle F h) (mul_self_nonneg (f x))])
  --> l : kap * (ip f) f - (ip f) (U1 f) - (ip f) (U2 f) ≤ (∫ (x : Space), (kap + 6e-5 - vN x + vH x) * (f x * f x)) + ∑ i ∈ range 6, |dl i| * v i
  have m := sum_le_sum (s := range 6) fun A _ => mul_le_mul_of_nonneg_left (c A) (abs_nonneg (dl A))
  --> m : ∑ i ∈ range 6, |dl i| * v i ≤ ∑ i ∈ range 6, |dl i| * (8 * (ip f) (T f))
  rw [← sum_mul] at m
  --> m : ∑ i ∈ range 6, |dl i| * v i ≤ (∑ i ∈ range 6, |dl i|) * (8 * (ip f) (T f))
  have e : qf n0 Os (fun n => ip (Ph n) f) = S2 n0 fun i j => O1 i j * (ip (Ph i) f * ip (Ph j) f) := by
    unfold Os; rw [qf_div, qf_add, ← add_self_div_two (S2 _ _)]; unfold qf S2; congr 2
    --> ⊢ ∑ i ∈ range n0, ∑ j ∈ range n0, (fun n => (ip (Ph n)) f) i * O1 i j * (fun n => (ip (Ph n)) f) j = ∑ i ∈ range n0, ∑ j ∈ range n0, (fun i j => …) i j
    · congr! 2; /-> x✝¹ : ℕ;  a✝¹ : x✝¹ ∈ range n0;  x✝ : ℕ;  a✝ : x✝ ∈ range n0  ⊢ (fun n => (ip (Ph n)) f) x✝¹ * O1 x✝¹ x✝ * (fun n => (ip (Ph n)) f) x✝ = … x✝¹ x✝ -/ ring
    --> ⊢ ∑ i ∈ range n0, ∑ j ∈ range n0, (fun n => (ip (Ph n)) f) i * (fun a b => O1 b a) i j * (fun n => (ip (Ph n)) f) j = ∑ i ∈ range n0, ∑ j ∈ range n0, (fun i j => …) i j
    · rw [sum_comm]; congr! 2; /-> x✝¹ : ℕ;  a✝¹ : x✝¹ ∈ range n0;  x✝ : ℕ;  a✝ : x✝ ∈ range n0  ⊢ (fun n => (ip (Ph n)) f) x✝ * (fun a b => O1 b a) x✝ x✝¹ * (fun n => (ip (Ph n)) f) x✝¹ = … x✝¹ x✝ -/ ring
  rw [e, AO_eq, kp, Numerics.tau] at a; /-> a : 0 ≤ (1 - 8 * ∑ A ∈ range 6, |dl A|) * ((ip f) (T f) + dk2 * (ip f) f) + (kap - (1 - 8 * ∑ A ∈ range 6, |dl A|) * dk2) * (ip f) f - (ip f) (U1 f) - (ip f) (U2 f) + S2 n0 fun i j => O1 i j * ((ip (Ph i)) f * (ip (Ph j)) f) -/ linarith only [a, l, m]
theorem lowerW (F : Facts) (P : WF 28) : 0 ≤ ∑ s, ∫ x, ham (fun x => (enn - (-359.733))/28 - vN x) (P.f s) x := by
  have pw : Pot fun x => kap + 0.00006 - vN x + vH x := fun n f h => (((hi (potN (kap + 0.00006) n f h)).add (hi (h.im (vH_c.comp (continuous_apply 0))))).cg (fun x => (add_mul ..).symm) rfl).1
  refine le_trans ?_ (WF.red (n := 26) P (potN _) pw (V := VV) (continuous_finset_sum _ fun A _ => OO_c A) (E := enn - (-359.733) - Jq/2 - 14 * Wk 0 0 - 0.00378 - 28 * (kap + 0.00006)) fun x h => ?_)
  swap
  --> x : Cf (26 + 2);  h : ∀ (i j : Fin (26 + 2)), i ≠ j → x i ≠ x j
  --> ⊢ (enn - -359.733 - Jq / 2 - 14 * Wk 0 0 - 378e-5 - 28 * (kap + 6e-5) + ∑ i, (kap + 6e-5 - vN (x i) + vH (x i)) + 1 / 2 * off fun i j => VV (x i, x j)) ≤ ∑ i, ((enn - -359.733) / 28 - vN (x i)) + 1 / 2 * off fun i j => 1 / ‖x i - x j‖
  · have a := onsager F x
    --> a : ∑ i, vH (x i) - Jq / 2 - 14 * Wk 0 0 ≤ 1 / 2 * off fun i j => Wk 0 (d2 (x i) (x j))
    have b : off (fun i j => VV (x i, x j) + Wk 0 (d2 (x i) (x j)) - 0.00001) ≤ off fun i j => 1/‖x i - x j‖ := sum_le_sum fun i _ => sum_le_sum fun j k => pairle F (h i j (ne_of_mem_erase k).symm)
    simp only [off, sum_add_distrib, sum_sub_distrib, sum_const, card_erase_of_mem (mem_univ _), card_univ, Fintype.card_fin, nsmul_eq_mul] at a b ⊢
    --> a : ∑ i, vH (x i) - Jq / 2 - 14 * Wk 0 0 ≤ 1 / 2 * ∑ x_1, ∑ x_2 ∈ univ.erase x_1, Wk 0 (d2 (x x_1) (x x_2))
    --> b : ∑ x_1, ∑ x_2 ∈ univ.erase x_1, VV (x x_1, x x_2) + ∑ x_1, ∑ x_2 ∈ univ.erase x_1, Wk 0 (d2 (x x_1) (x x_2)) - ↑(26 + 2) * (↑(26 + 2 - 1) * 1e-5) ≤ ∑ x_1, ∑ x_2 ∈ univ.erase x_1, 1 / ‖x x_1 - x x_2‖
    --> ⊢ … + (↑(26 + 2) * kap + ↑(26 + 2) * 6e-5 - ∑ x_1, vN (x x_1) + ∑ x_1, vH (x x_1)) + 1 / 2 * ∑ x_1, ∑ x_2 ∈ univ.erase x_1, VV (x x_1, x x_2) ≤ ↑(26 + 2) * ((enn - -359.733) / 28) - ∑ x_1, vN (x x_1) + 1 / 2 * ∑ x_1, ∑ x_2 ∈ univ.erase x_1, 1 / ‖x x_1 - x x_2‖
    push_cast at b ⊢; /-> b : … - 28 * (27 * 1e-5) ≤ …  ⊢ … + (28 * kap + 28 * 6e-5 - ∑ x_1, vN (x x_1) + ∑ x_1, vH (x x_1)) + … ≤ 28 * ((enn - -359.733) / 28) - ∑ x_1, vN (x x_1) + … -/ linarith
  --> ⊢ 0 ≤ (enn - -359.733 - Jq / 2 - 14 * Wk 0 0 - 378e-5 - 28 * (kap + 6e-5)) * (↑(26 + 2).factorial * (fp P.v) P.v) + (↑26 + 2) * ∑ s, ((∫ (x : Cf (26 + 2)), ki 0 (P.f s) x) + ∫ (x : Cf (26 + 2)), (kap + 6e-5 - vN (x 0) + vH (x 0)) * (P.f s x * P.f s x)) + 1 / 2 * ((↑26 + 2) * ((↑26 + 1) * P.pair VV))
  have a := WF.one (n := 27) P (v := fun x => kap + 0.00006 - vN x + vH x) (fun s => pw _ _ (P.t s)) (oneb2 F)
  --> a : 0 ≤ ∑ s, ((∫ (x : Cf (27 + 1)), ki 0 (P.f s) x) + ∫ (x : Cf (27 + 1)), (kap + 6e-5 - vN (x 0) + vH (x 0)) * (P.f s x * P.f s x)) + ↑(Nat.factorial 27) * S2 n0 fun i j => O1 i j * gam P.v (Ph i) (Ph j)
  have b : P.pair VV = ∑ A ∈ range 3, WF.pair (n := 26) P fun z => 1/OO A z := by
    simp only [WF.pair, VV, sum_mul]; rw [sum_comm]
    --> ⊢ ∑ x, ∫ (x_1 : Cf (26 + 2)), ∑ i ∈ range 3, 1 / OO i (x_1 0, x_1 1) * (P.f x x_1 * P.f x x_1) = ∑ y, ∑ x ∈ range 3, ∫ (x_1 : Cf (26 + 2)), 1 / OO x (x_1 0, x_1 1) * (P.f y x_1 * P.f y x_1)
    exact sum_congr rfl fun s _ => integral_finset_sum _ fun A _ => (P.t s).im ((OO_c A).comp (f := fun x : Cf 28 => (x 0, x 1)) (by fun_prop))
  have c : S2 n0 (fun a b => Nm a b * gam P.v (Ph a) (Ph b)) ≤ 2 * fp P.v P.v * trN := by
    have e (G : ℕ → ℕ → ℝ) : S2 n0 (fun a b => Nm a b * G a b) = ∑ r ∈ range nr, qf n0 G (Nd r) + ∑ r ∈ range n0, qf n0 G fun a => if a = r then ndg a else 0 := by
      simp only [S2, Nm, add_mul, sum_add_distrib]; congr 1
      --> ⊢ ∑ x ∈ range n0, ∑ x_1 ∈ range n0, (∑ r ∈ range nr, Nd r x * Nd r x_1) * G x x_1 = ∑ r ∈ range nr, qf n0 G (Nd r)
      · simp only [qf, sum_mul, sum_comm (s := range n0) (t := range nr)]; congr! 3; /-> x✝² : ℕ;  a✝² : x✝² ∈ range nr;  x✝¹ : ℕ;  a✝¹ : x✝¹ ∈ range n0;  x✝ : ℕ;  a✝ : x✝ ∈ range n0  ⊢ Nd x✝² x✝¹ * Nd x✝² x✝ * G x✝¹ x✝ = Nd x✝² x✝¹ * G x✝¹ x✝ * Nd x✝² x✝ -/ ring
      --> ⊢ ∑ x ∈ range n0, ∑ x_1 ∈ range n0, (if x = x_1 then ndg x ^ 2 else 0) * G x x_1 = …
      · exact sum_congr rfl fun r h => by simp [qf, mem_range.1 h]; /-> r : ℕ;  h : r ∈ range n0  ⊢ ndg r ^ 2 * G r r = ndg r * G r r * ndg r -/ ring
    rw [show trN = S2 n0 (fun a b => Nm a b * Sm a b) from rfl]; simp only [Sm_eq]
    --> ⊢ … ≤ 2 * (fp P.v) P.v * S2 n0 fun a b => Nm a b * (ip (Ph a)) (Ph b)
    rw [e, e, mul_add, mul_sum, mul_sum]; /-> ⊢ (∑ r ∈ range nr, qf n0 (fun a b => gam P.v (Ph a) (Ph b)) (Nd r) + ∑ r ∈ range n0, qf n0 (fun a b => gam P.v (Ph a) (Ph b)) fun a => if a = r then ndg a else 0) ≤ ∑ i ∈ range nr, 2 * (fp P.v) P.v * qf n0 (fun a b => (ip (Ph a)) (Ph b)) (Nd i) + ∑ i ∈ range n0, 2 * (fp P.v) P.v * qf n0 (fun a b => (ip (Ph a)) (Ph b)) fun a => if a = i then ndg a else 0 -/ gcongr <;> exact (gam_lc ..).trans_eq (by ring)
  have d : S2 n0 (fun a b => O1 a b * gam P.v (Ph a) (Ph b)) = -(S2 n0 (fun a b => Oa_0 a b * gam P.v (Ph a) (Ph b)) + S2 n0 (fun a b => Oa_1 a b * gam P.v (Ph a) (Ph b)) + S2 n0 (fun a b => Oa_2 a b * gam P.v (Ph a) (Ph b))) + S2 n0 (fun a b => Nm a b * gam P.v (Ph a) (Ph b)) := by simp only [S2, O1, add_mul, neg_mul, sum_neg_distrib, sum_add_distrib]
  have s0 := site_0 F (n := 26) P; have s1 := site_1 F (n := 26) P; have s2 := site_2 F (n := 26) P
  --> s0 : 0 ≤ ((P.pair fun z => 1 / OO 0 z) / ↑(Nat.factorial 26) / 2 + S2 n0 fun a b => Oa_0 a b * gam P.v (Ph a) (Ph b)) + zb_0 * (fp P.v) P.v
  --> s1 : 0 ≤ ((P.pair fun z => 1 / OO 1 z) / ↑(Nat.factorial 26) / 2 + S2 n0 fun a b => Oa_1 a b * gam P.v (Ph a) (Ph b)) + zb_1 * (fp P.v) P.v
  --> s2 : 0 ≤ ((P.pair fun z => 1 / OO 2 z) / ↑(Nat.factorial 26) / 2 + S2 n0 fun a b => Oa_2 a b * gam P.v (Ph a) (Ph b)) + zb_2 * (fp P.v) P.v
  have l := mul_le_mul_of_nonneg_right F.f_low (fpB.nn P.v)
  --> l : -359.733 * (fp P.v) P.v ≤ (enn - Jq / 2 - 14 * Wk 0 0 - 378e-5 - 28 * (kap + 6e-5) - 2 * trN - zb_0 - zb_1 - zb_2) * (fp P.v) P.v
  rw [d] at a; rw [b]; simp only [sum_range_succ, sum_range_zero]
  --> a : 0 ≤ … + ↑(Nat.factorial 27) * (-(((S2 n0 fun a b => Oa_0 a b * gam P.v (Ph a) (Ph b)) + S2 n0 fun a b => Oa_1 a b * gam P.v (Ph a) (Ph b)) + S2 n0 fun a b => Oa_2 a b * gam P.v (Ph a) (Ph b)) + S2 n0 fun a b => Nm a b * gam P.v (Ph a) (Ph b))
  --> ⊢ 0 ≤ … + 1 / 2 * ((↑26 + 2) * ((↑26 + 1) * (((0 + P.pair fun z => 1 / OO 0 z) + P.pair fun z => 1 / OO 1 z) + P.pair fun z => 1 / OO 2 z)))
  have f6 : ((26).factorial : ℝ) = 403291461126605635584000000 := by norm_num [Nat.factorial]
  have f7 : ((27).factorial : ℝ) = 27*403291461126605635584000000 := by norm_num [Nat.factorial]
  have f8 : ((26+2).factorial : ℝ) = 28*27*403291461126605635584000000 := by norm_num [Nat.factorial]
  rw [f6] at s0 s1 s2; rw [f7] at a; rw [f8]
  --> a : 0 ≤ … + 27 * 403291461126605635584000000 * …
  --> s0 : 0 ≤ ((P.pair fun z => 1 / OO 0 z) / 403291461126605635584000000 / 2 + …) + zb_0 * (fp P.v) P.v
  --> s1 : 0 ≤ ((P.pair fun z => 1 / OO 1 z) / 403291461126605635584000000 / 2 + …) + zb_1 * (fp P.v) P.v
  --> s2 : 0 ≤ ((P.pair fun z => 1 / OO 2 z) / 403291461126605635584000000 / 2 + …) + zb_2 * (fp P.v) P.v
  --> ⊢ 0 ≤ … * (28 * 27 * 403291461126605635584000000 * (fp P.v) P.v) + … + …
  have k {a b c d e f g h i j k l m n : ℝ} (h1 : 0 ≤ a + 27*403291461126605635584000000 * (-(b+c+d)+e)) (h2 : e ≤ 2*f*g) (s0 : 0 ≤ h/403291461126605635584000000/2 + b + k*f)
      (s1 : 0 ≤ i/403291461126605635584000000/2 + c + l*f) (s2 : 0 ≤ j/403291461126605635584000000/2 + d + m*f) (p : 0 ≤ f) (q : 2*g+k+l+m ≤ n) :
      0 ≤ n * (28*27*403291461126605635584000000*f) + ((26:ℕ)+2)*a + 1/2*(((26:ℕ)+2)*(((26:ℕ)+1)*(0+h+i+j))) := by
    push_cast; /-> ⊢ 0 ≤ … + (26 + 2) * a + 1 / 2 * ((26 + 2) * ((26 + 1) * (0 + h + i + j))) -/ linarith only [h1, h2, s0, s1, s2, mul_le_mul_of_nonneg_right q p]
  exact k a c s0 s1 s2 (fpB.nn _) (by linarith only [F.f_low])
lemma nuc_eq : nuclei = [(Zs 0, RR 0), (Zs 1, RR 1), (Zs 2, RR 2), (Zs 3, RR 3), (Zs 4, RR 4), (Zs 5, RR 5)] := by
  have e (A) : RR A = !₂[Rx A, Ry A, Rz A] := by ext i; /-> i : Fin 3  ⊢ (RR A).ofLp i = !₂[Rx A, Ry A, Rz A].ofLp i -/ fin_cases i <;> rfl
  simp only [e]; /-> ⊢ nuclei = [(Zs 0, !₂[Rx 0, Ry 0, Rz 0]), (Zs 1, !₂[Rx 1, Ry 1, Rz 1]), (Zs 2, !₂[Rx 2, Ry 2, Rz 2]), (Zs 3, !₂[Rx 3, Ry 3, Rz 3]), (Zs 4, !₂[Rx 4, Ry 4, Rz 4]), (Zs 5, !₂[Rx 5, Ry 5, Rz 5])] -/ rfl
lemma ham_eq (b : ℝ) (f : Cf 28 → ℝ) (x) : ham (fun x => (enn - b)/28 - vN x) f x + b * (f x * f x) = kinetic (molecule 28 14 nuclei).mass f x + (molecule 28 14 nuclei).potential x * f x^2 := by
  have n : nuclearRepulsion nuclei = enn := by simp [nuc_eq, nuclearRepulsion, enn, sum_range_succ, DD_eq, d2_sqrt]; ring
  have v (y : Space) : (nuclei.map fun n => n.1 / ‖y - n.2‖).sum = vN y := by simp [nuc_eq, vN, sum_range_succ]; /-> ⊢ Zs 0 / ‖y - RR 0‖ + (Zs 1 / ‖y - RR 1‖ + (Zs 2 / ‖y - RR 2‖ + (Zs 3 / ‖y - RR 3‖ + (Zs 4 / ‖y - RR 4‖ + Zs 5 / ‖y - RR 5‖)))) = Zs 0 * ‖y - RR 0‖⁻¹ + Zs 1 * ‖y - RR 1‖⁻¹ + Zs 2 * ‖y - RR 2‖⁻¹ + Zs 3 * ‖y - RR 3‖⁻¹ + Zs 4 * ‖y - RR 4‖⁻¹ + Zs 5 * ‖y - RR 5‖⁻¹ -/ ring
  have k : kinetic (fun _ => 1) f x = ∑ i, ki i f x := by simp only [kinetic, ki, mul_sum, pd, ee]; congr! 2; /-> x✝¹ : Fin 28;  a✝¹ : x✝¹ ∈ univ;  x✝ : Fin 3;  a✝ : x✝ ∈ univ  ⊢ (fderiv ℝ f x) (Pi.single x✝¹ (EuclideanSpace.single x✝ 1)) ^ 2 / (2 * 1) = 1 / 2 * ((fderiv ℝ f x) (Pi.single x✝¹ (EuclideanSpace.single x✝ 1)) * (fderiv ℝ f x) (Pi.single x✝¹ (EuclideanSpace.single x✝ 1))) -/ ring
  --> k : kinetic (fun x => 1) f x = ∑ i, ki i f x
  simp only [molecule, k, n, coulomb, v, ham, sum_sub_distrib, sum_const, card_univ, Fintype.card_fin, nsmul_eq_mul]
  --> ⊢ ∑ i, ki i f x + (↑28 * ((enn - b) / 28) - ∑ x_1, vN (x x_1) + 1 / 2 * off fun i j => 1 / ‖x i - x j‖) * (f x * f x) + b * (f x * f x) = ∑ i, ki i f x + (∑ x_1, ∑ j < x_1, 1 / ‖x x_1 - x j‖ - ∑ x_1, vN (x x_1) + enn) * f x ^ 2
  rw [off_Iio _ fun i j => by rw [norm_sub_rev]]; push_cast; /-> ⊢ ∑ i, ki i f x + (28 * ((enn - b) / 28) - ∑ x_1, vN (x x_1) + …) * (f x * f x) + b * (f x * f x) = ∑ i, ki i f x + ((1 / 2 * off fun i j => 1 / ‖x i - x j‖) - ∑ x_1, vN (x x_1) + enn) * f x ^ 2 -/ ring
lemma en_eq (b : ℝ) {f : Cf 28 → ℝ} (h : (molecule 28 14 nuclei).IsState f) : (molecule 28 14 nuclei).energy f = (∫ x, ham (fun x => (enn - b)/28 - vN x) f x) + b := by
  have t : TF f := ⟨h.1, h.2.1⟩
  exact (((hi (hamI (potN ((enn - b)/28)) t)).add ((hi t.i).mul b)).cg (ham_eq b f) (by simp only [← sq, h.2.2.2, mul_one])).2
theorem final (F : Facts) : Claim (-359.733) ∧ ¬Claim (-352.561) := by
  have l : (-359.733) ∈ lowerBounds ((molecule 28 14 nuclei).energy '' {f | (molecule 28 14 nuclei).IsState f}) := by
    rintro _ ⟨f, h, rfl⟩; rw [en_eq (-359.733) h]; /-> f : (Fin 28 → Space) → ℝ;  h : f ∈ {f | (molecule 28 14 nuclei).IsState f}  ⊢ -359.733 ≤ (∫ (x : Cf 28), ham (fun x => (enn - -359.733) / 28 - vN x) f x) + -359.733 -/ linarith [despin (lowerW F) ⟨h.1, h.2.1⟩ h.2.2.1]
  obtain ⟨g, t, p, e⟩ := upper F
  --> g : Cf 28 → ℝ;  t : TF g;  p : Pauli 14 g
  --> e : ∫ (x : Cf 28), ham (fun x => (enn - -352.561) / 28 - vN x) g x < 0
  have n : 0 < ∫ x, g x * g x := by
    obtain ⟨x, hx⟩ : ∃ x, g x ≠ 0 := by
      by_contra! z; /-> z : ∀ (x : Cf 28), g x = 0  ⊢ False -/ simp [funext z, ham, ki, pd] at e
    exact (t.d.continuous.mul t.d.continuous).integral_pos_of_hasCompactSupport_nonneg_nonzero t.s.mul_left (fun x => mul_self_nonneg (g x)) (x := x) (mul_ne_zero hx hx)
  obtain ⟨c, hc⟩ : ∃ c : ℝ, c * c = (∫ x, g x * g x)⁻¹ := ⟨_, mul_self_sqrt (inv_pos.2 n).le⟩
  have s : (molecule 28 14 nuclei).IsState fun x => c * g x := ⟨(t.perm c 1).d, (t.perm c 1).s, fun i j a b x => by simp only [p i j a b x, mul_neg], by
    --> ⊢ ∫ (x : Fin 28 → Space), (fun x => c * g x) x ^ 2 = 1
    simp only [sq, mul_mul_mul_comm c (g _), integral_const_mul, hc, inv_mul_cancel₀ n.ne']⟩
  refine ⟨le_csInf ⟨_, _, s, rfl⟩ l, fun h => ?_⟩
  --> h : Claim (-352.561)  ⊢ False
  have a := le_trans h (csInf_le ⟨_, l⟩ ⟨_, s, rfl⟩)
  --> a : -352.561 ≤ (molecule 28 14 nuclei).energy fun x => c * g x
  have b (v x) : ham v (fun x => c * g x) x = c * c * ham v g x := ham_perm t c 1 v x
  rw [en_eq (-352.561) s] at a; simp only [b, integral_const_mul, hc] at a
  --> a : -352.561 ≤ ((∫ (x : Cf 28), g x * g x)⁻¹ * ∫ (a : Cf 28), ham (fun x => (enn - -352.561) / 28 - vN x) g a) + -352.561
  linarith [mul_neg_of_pos_of_neg (inv_pos.2 n) e]
end Q
end
theorem main : Facts → Claim (-359.733) ∧ ¬Claim (-352.561) :=
  Q.final
```
